# The equilibrium of CH₆⁺ along a dilation: bounds proved in Lean

## Problem

I want rigorous lower and upper bounds on the t between 0.4 and 2.2 that minimises E(t), where E(t) is the ground-state energy of CH₆⁺ (11 electrons). The nuclei are at t times the positions that the Lean file below lists in bohr. The Hamiltonian is the nonrelativistic Coulomb one, with point nuclei clamped at each geometry, and the energy includes their repulsion.

## Result

The exact value is between 0.538826 and 2.20000000000000000001. The bounds differ by 76% of the upper one.

## The claim in Lean 4

```lean
import Mathlib

open MeasureTheory

abbrev Space := EuclideanSpace ℝ (Fin 3)

/-- `N` quantum particles: their masses, their potential energy, and a condition on their wave function. -/
structure Particles (N : ℕ) where
  mass : Fin N → ℝ
  potential : (Fin N → Space) → ℝ
  Allowed : ((Fin N → Space) → ℝ) → Prop

def Particles.IsState {N : ℕ} (S : Particles N) (ψ : (Fin N → Space) → ℝ) : Prop :=
  ContDiff ℝ (⊤ : ℕ∞) ψ ∧ HasCompactSupport ψ ∧ S.Allowed ψ ∧ ∫ x, ψ x ^ 2 = 1

noncomputable def kinetic {N : ℕ} (mass : Fin N → ℝ) (ψ : (Fin N → Space) → ℝ)
    (x : Fin N → Space) : ℝ :=
  ∑ i, ∑ k, fderiv ℝ ψ x (Pi.single i (EuclideanSpace.single k 1)) ^ 2 / (2 * mass i)

noncomputable def Particles.energy {N : ℕ} (S : Particles N) (ψ : (Fin N → Space) → ℝ) : ℝ :=
  ∫ x, (kinetic S.mass ψ x + S.potential x * ψ x ^ 2)

noncomputable def Particles.groundEnergy {N : ℕ} (S : Particles N) : ℝ :=
  sInf (S.energy '' {ψ | S.IsState ψ})

/-- The Pauli principle for electrons, of which the first `up` have spin up and the rest spin down. -/
def Pauli {N : ℕ} (up : ℕ) (ψ : (Fin N → Space) → ℝ) : Prop :=
  ∀ i j : Fin N, i ≠ j → (i.val < up ↔ j.val < up) → ∀ x, ψ (x ∘ Equiv.swap i j) = -ψ x

/-- The Coulomb energy of electrons at `x`, among nuclei given as (charge, position). -/
noncomputable def coulomb {N : ℕ} (nuclei : List (ℝ × Space)) (x : Fin N → Space) : ℝ :=
  ∑ i, ((∑ j ∈ Finset.Iio i, 1 / ‖x i - x j‖) - (nuclei.map fun n => n.1 / ‖x i - n.2‖).sum)

/-- The Coulomb repulsion of the nuclei, with each pair counted once. -/
noncomputable def nuclearRepulsion : List (ℝ × Space) → ℝ
  | [] => 0
  | n :: rest => (rest.map fun m => n.1 * m.1 / ‖n.2 - m.2‖).sum + nuclearRepulsion rest

/-- `N` electrons, `up` of them with spin up, among fixed nuclei. -/
noncomputable def molecule (N up : ℕ) (nuclei : List (ℝ × Space)) : Particles N where
  mass _ := 1
  potential x := coulomb nuclei x + nuclearRepulsion nuclei
  Allowed := Pauli up

/-- The same particles, with a further condition on their wave function. -/
def Particles.restrict {N : ℕ} (S : Particles N) (P : ((Fin N → Space) → ℝ) → Prop) : Particles N :=
  { S with Allowed := fun ψ => S.Allowed ψ ∧ P ψ }

/-- The same particles, with `V` added to their potential energy. -/
def Particles.perturb {N : ℕ} (S : Particles N) (V : (Fin N → Space) → ℝ) : Particles N :=
  { S with potential := fun x => S.potential x + V x }

/-- The energy levels, by the min-max principle. They are counted from 0, with multiplicity. -/
noncomputable def Particles.level {N : ℕ} (S : Particles N) (k : ℕ) : ℝ :=
  sInf {E | ∃ ψ : Fin (k + 1) → (Fin N → Space) → ℝ, ∀ c : Fin (k + 1) → ℝ, ∑ a, c a ^ 2 = 1 →
    S.IsState (∑ a, c a • ψ a) ∧ S.energy (∑ a, c a • ψ a) ≤ E}

noncomputable def mean {N : ℕ} (f ψ : (Fin N → Space) → ℝ) : ℝ :=
  ∫ x, f x * ψ x ^ 2

/-- The value of `A` in the ground state, or its least value if there are several: the lower limit of
`A ψ` as the energy of `ψ` tends to the lowest. -/
noncomputable def Particles.groundValue {N : ℕ} (S : Particles N) (A : ((Fin N → Space) → ℝ) → ℝ) : ℝ :=
  sSup {a | ∃ ε > 0, ∀ ψ, S.IsState ψ → S.energy ψ ≤ S.groundEnergy + ε → a ≤ A ψ}

/-- The nuclei, with their positions multiplied by `t`. -/
noncomputable def dilated (t : ℝ) (nuclei : List (ℝ × Space)) : List (ℝ × Space) :=
  nuclei.map fun n => (n.1, t • n.2)

/-- The point of `D` where `f` is lowest, or the least such point if there are several: the lower limit
of `t` as `f t` tends to its infimum. -/
noncomputable def minimiser (f : ℝ → ℝ) (D : Set ℝ) : ℝ :=
  sSup {a | ∃ ε > 0, ∀ t ∈ D, f t ≤ sInf (f '' D) + ε → a ≤ t}

noncomputable def nuclei : List (ℝ × Space) :=
  [(6, !₂[-0.001, -0.004, 0.935]), (1, !₂[0.937, -1.843, 1.149]), (1, !₂[1.123, 1.704, 1.276]),
   (1, !₂[-2.052, 0.1, 1.221]), (1, !₂[-0.01, -0.74, -3.847]), (1, !₂[-0.006, 0.021, -1.594]),
   (1, !₂[0.013, 0.779, -3.816])]

noncomputable def curve (t : ℝ) : ℝ :=
  (molecule 11 6 (dilated t nuclei)).groundEnergy

noncomputable def quantity : ℝ :=
  minimiser curve (Set.Icc 0.4 2.2)

def Claim (bound : ℝ) : Prop :=
  bound ≤ quantity
```

## Numerical facts

These assertions were checked in ball arithmetic. The proof assumes them, as the proposition `Facts` about exact real numbers, with their definitions in the namespace `Numerics`. A body of `...` stands for an array in the certificate.

```python
bits = 100
def RR(a: Nat, k: Nat) -> Real:
    return ((-0.001 if k == 0 else -0.004 if k == 1 else 0.935) if a == 0 else (0.937 if k == 0 else -1.843 if k == 1 else 1.149) if a == 1 else (1.123 if k == 0 else 1.704 if k == 1 else 1.276) if a == 2 else (-2.052 if k == 0 else 0.1 if k == 1 else 1.221) if a == 3 else (-0.01 if k == 0 else -0.74 if k == 1 else -3.847) if a == 4 else (-0.006 if k == 0 else 0.021 if k == 1 else -1.594) if a == 5 else (0.013 if k == 0 else 0.779 if k == 1 else -3.816))
def ZZ(a: Nat) -> Real:
    return 6 if a == 0 else 1
VN = sum(ZZ(a) * ZZ(b) / sqrt(sum((RR(b, k) - RR(a, k)) ** 2 for k in range(3))) for a in range(7) for b in range(a))
PI = pi
def p32(x: Real) -> Real:
    return x * sqrt(x)
def I0(x: Real, y: Real, z: Real, p: Real, c: Real) -> Real:
    return p32(PI / p) * exp((x * x + y * y + z * z) / p - c)
def lin(a: Real, x: Real, y: Real, z: Real, t: Nat) -> Real:
    return a * x if t == 0 else a * y if t == 1 else a * z if t == 2 else a if t == 3 else a * (x ** 2 + y ** 2 + z ** 2)
def m1(p: Real, b: Real, q: Real, c: Real) -> Real:
    return 2 * q - 4 * ((c - q * b / p) ** 2 + q ** 2 / (2 * p))
def m2(p: Real, b: Real, q: Real, c: Real, r: Real, d: Real) -> Real:
    return 8 * q ** 2 * r ** 2 / p ** 2 + 32 * q * r / p * (c - q * b / p) * (d - r * b / p)
def g1(p: Real, b: Real, x: Real) -> Real:
    return exp(2 * b * x - p * x ** 2)
def ca(p: Real, b: Real, l: Real, h: Real) -> Real:
    return exp(b ** 2 / p) * sqrt(pi) / (2 * sqrt(p)) * (erf(sqrt(p) * (h - b / p)) - erf(sqrt(p) * (l - b / p))) / (h - l)
def cb(p: Real, b: Real, q: Real, c: Real, x: Real) -> Real:
    return 2 * q / p * (q * x + q * b / p - 2 * c) * g1(p, b, x)
def cl(p: Real, b: Real, q: Real, c: Real, l: Real, h: Real) -> Real:
    return m1(p, b, q, c) * ca(p, b, l, h) + (cb(p, b, q, c, h) - cb(p, b, q, c, l)) / (h - l)
def gk(b: Real, v: Real, d: Real) -> Real:
    q = 1 / (1 + b * v)
    return p32(q) * exp(-(b * q * d))
def Vr(t: Real, o: Real, s: Real) -> Real:
    q = sqrt(s + o ** 2)
    return 1 / q + o ** 2 / (2 * q ** 3) + (1 - sqrt(s) / q) ** 2 / (2 * t)
NG = 1000000
@table(NG+1)
def sg(i: Nat) -> Real:
    return (0.000001 * (exp(0.000025 * i) - 1)) ** 2
def dlo(l: Real, h: Real, c: Real) -> Real:
    return max(0, max(l - c, c - h)) ** 2
def dhi(l: Real, h: Real, c: Real) -> Real:
    return max(h - c, c - l) ** 2
def tri(i: Nat, j: Nat) -> Real:
    return 0 if i < j else 1 if i == j else 2
def dl(i: Nat, j: Nat) -> Real:
    return 1 if i == j else 0
def alu(i: Nat) -> Real: ...
def ceu(i: Nat, j: Nat) -> Real: ...
assert all(0 < alu(i) for i in range(54))
@table(54, 5)
def gpu(i: Nat, t: Nat) -> Real:
    return lin(alu(i), ceu(i, 0), ceu(i, 1), ceu(i, 2), t)
@table(54, 54)
def Su(i: Nat, j: Nat) -> Real:
    return I0(gpu(i, 0) + gpu(j, 0), gpu(i, 1) + gpu(j, 1), gpu(i, 2) + gpu(j, 2), gpu(i, 3) + gpu(j, 3), gpu(i, 4) + gpu(j, 4))
@table(7, 3)
def Ru(a: Nat, k: Nat) -> Real:
    return 1 * RR(a, k)
def Uuz() -> Real: ...
def Uuc(i: Nat) -> Real: ...
def Uub(i: Nat) -> Real: ...
def Uu(s: Real) -> Real:
    return Uuz() + sum(Uuc(j) * exp(-(Uub(j) * s)) for j in range(28))
assert all(0 <= Uuc(j) and 0 <= Uub(j) for j in range(28))
assert all(Vr(0.00003, 0.00003, sg(i)) <= Uu(sg(i + 1)) for i in range(NG)) and Vr(0.00003, 0.00003, sg(NG)) <= Uuz()
def GLz() -> Real: ...
def GLc(i: Nat) -> Real: ...
def GLb(i: Nat) -> Real: ...
def GL(s: Real) -> Real:
    return GLz() + sum(GLc(j) * exp(-(GLb(j) * s)) for j in range(44))
assert all(0 <= GLc(j) and 0 <= GLb(j) for j in range(44))
assert all(GL(sg(i)) <= 1 / sqrt(sg(i + 1) + 0.00000001 ** 2) + 0 for i in range(NG)) and GL(sg(NG)) <= 0
def Du(i: Nat, j: Nat) -> Real: ...
@table(6, 54)
def GS(a: Nat, i: Nat) -> Real:
    return Du(a, i) - sum(sum(Du(a, k) * GS(b, l) * Su(k, l) for k in range(54) for l in range(54)) / sum(GS(b, k) * GS(b, l) * Su(k, l) for k in range(54) for l in range(54)) * GS(b, i) for b in range(a))
@table(6)
def GN(a: Nat) -> Real:
    return sum(GS(a, k) * GS(a, l) * Su(k, l) for k in range(54) for l in range(54))
assert all(0 < GN(a) for a in range(6))
@table(6, 54)
def Cu(a: Nat, i: Nat) -> Real:
    return GS(a, i) / sqrt(GN(a))
@table(54, 54)
def pvu(i: Nat, j: Nat) -> Real:
    return 1 / (gpu(i, 3) + gpu(j, 3))
@table(54, 54, 3)
def pcu(i: Nat, j: Nat, k: Nat) -> Real:
    return (gpu(i, k) + gpu(j, k)) / (gpu(i, 3) + gpu(j, 3))
def eku(v: Real, d: Real) -> Real:
    return Uuz() + sum(Uuc(k) * gk(Uub(k), v, d) for k in range(28))
def eru(i: Nat, j: Nat, k: Nat, l: Nat) -> Real:
    return Su(i, j) * Su(k, l) * eku(pvu(i, j) + pvu(k, l), sum((pcu(i, j, t) - pcu(k, l, t)) ** 2 for t in range(3)))
def pku(i: Nat, j: Nat) -> Nat:
    return max(i, j) * (max(i, j) + 1) // 2 + min(i, j)
def pau(i: Nat) -> Nat: ...
def pbu(i: Nat) -> Nat: ...
assert all(pau(pku(i, j)) == max(i, j) and pbu(pku(i, j)) == min(i, j) for i in range(54) for j in range(54))
@table(1485, 1485)
def e0u(I: Nat, J: Nat) -> Real:
    return 0 if I < J else eru(pau(I), pbu(I), pau(J), pbu(J))
@table(1485, 54, 6)
def e1u(I: Nat, k: Nat, d: Nat) -> Real:
    return sum(Cu(d, l) * e0u(max(I, pku(k, l)), min(I, pku(k, l))) for l in range(54))
@table(6, 6, 1485)
def e2u(c: Nat, d: Nat, I: Nat) -> Real:
    return 0 if c < d else sum(Cu(c, k) * e1u(I, k, d) for k in range(54))
@table(6, 6, 6, 54)
def e3u(c: Nat, d: Nat, b: Nat, i: Nat) -> Real:
    return sum(Cu(b, j) * e2u(max(c, d), min(c, d), pku(i, j)) for j in range(54))
@table(6, 6, 6, 6)
def e4u(a: Nat, b: Nat, c: Nat, d: Nat) -> Real:
    return sum(Cu(a, i) * e3u(c, d, b, i) for i in range(54))
@table(7, 44, 5)
def npu(a: Nat, j: Nat, t: Nat) -> Real:
    return lin(GLb(j), Ru(a, 0), Ru(a, 1), Ru(a, 2), t)
@table(54, 54)
def Tu(i: Nat, j: Nat) -> Real:
    return Su(i, j) * sum(m1(gpu(i, 3) + gpu(j, 3), gpu(i, k) + gpu(j, k), gpu(i, 3), gpu(i, k)) for k in range(3))
@table(54, 54)
def Vu(i: Nat, j: Nat) -> Real:
    return sum(ZZ(a) * (GLz() * Su(i, j) + sum(GLc(k) * I0(npu(a, k, 0) + (gpu(i, 0) + gpu(j, 0)), npu(a, k, 1) + (gpu(i, 1) + gpu(j, 1)), npu(a, k, 2) + (gpu(i, 2) + gpu(j, 2)), npu(a, k, 3) + (gpu(i, 3) + gpu(j, 3)), npu(a, k, 4) + (gpu(i, 4) + gpu(j, 4))) for k in range(44))) for a in range(7))
def htu(a: Nat) -> Real:
    return sum(Cu(a, i) * Cu(a, j) * Tu(i, j) for i in range(54) for j in range(54))
def hvu(a: Nat) -> Real:
    return sum(Cu(a, i) * Cu(a, j) * Vu(i, j) for i in range(54) for j in range(54))
assert show(0.500075 * sum(htu(a % 6) for a in range(11)) - sum(hvu(a % 6) for a in range(11)) + sum(e4u(a % 6, a % 6, b % 6, b % 6) - (e4u(a % 6, b % 6, a % 6, b % 6) if a // 6 == b // 6 else 0) for a in range(11) for b in range(11)) / 2 + VN) <= -40.8782
def alA(i: Nat) -> Real: ...
def ceA(i: Nat, j: Nat) -> Real: ...
assert all(0 < alA(i) for i in range(190))
@table(190, 5)
def gpA(i: Nat, t: Nat) -> Real:
    return lin(alA(i), ceA(i, 0), ceA(i, 1), ceA(i, 2), t)
@table(190, 190)
def SA(i: Nat, j: Nat) -> Real:
    return I0(gpA(i, 0) + gpA(j, 0), gpA(i, 1) + gpA(j, 1), gpA(i, 2) + gpA(j, 2), gpA(i, 3) + gpA(j, 3), gpA(i, 4) + gpA(j, 4))
@table(7, 3)
def RA(a: Nat, k: Nat) -> Real:
    return 0.4 * RR(a, k)
def UAz() -> Real: ...
def UAc(i: Nat) -> Real: ...
def UAb(i: Nat) -> Real: ...
def UA(s: Real) -> Real:
    return UAz() + sum(UAc(j) * exp(-(UAb(j) * s)) for j in range(10))
def GAz() -> Real: ...
def GAc(i: Nat) -> Real: ...
def GAb(i: Nat) -> Real: ...
def GA(s: Real) -> Real:
    return GAz() + sum(GAc(j) * exp(-(GAb(j) * s)) for j in range(22))
assert all(0 <= GAc(j) and 0 <= GAb(j) for j in range(22))
assert all(Vr(0.0001, 0.0001, sg(i)) <= GA(sg(i + 1)) for i in range(NG)) and Vr(0.0001, 0.0001, sg(NG)) <= GAz()
assert all(GA(sg(i)) <= 1.02 / sqrt(sg(i + 1) + 0.00000001 ** 2) + 0.01 for i in range(NG)) and GA(sg(NG)) <= 0.01
def CA(i: Nat, j: Nat) -> Real: ...
def waA(i: Nat) -> Real: ...
def wbA(i: Nat) -> Real: ...
def sqA(i: Nat) -> Real: ...
def sbA(i: Nat) -> Real: ...
def scA(i: Nat, j: Nat) -> Real: ...
def LamA() -> Real: ...
assert all(0 <= UAb(j) for j in range(10))
assert all(0 <= waA(l) and 0 < wbA(l) for l in range(4))
assert all(0 <= sqA(s) and 0 < sbA(s) for s in range(12))
def WA(s: Real) -> Real:
    return sum(waA(l) * exp(-(wbA(l) * s)) for l in range(4))
def UlA(i: Nat) -> Real:
    return UAz() + sum(min(UAc(j) * exp(-(UAb(j) * sg(i))), UAc(j) * exp(-(UAb(j) * sg(i + 1)))) for j in range(10))
UtA = UAz() + sum(min(UAc(j) * exp(-(UAb(j) * sg(NG))), 0) for j in range(10))
assert all(0 < UlA(i) and WA(sg(i)) + 1 / UlA(i) <= 1 / sqrt(sg(i + 1)) + 0.00054 for i in range(NG)) and 0 < UtA and WA(sg(NG)) + 1 / UtA <= 0.00054
@table(12)
def svA(s: Nat) -> Real:
    return waA(s // 3) / p32(PI / (2 * wbA(s // 3) + 2 * wbA(s // 3))) * sqA(s) * p32(PI / (2 * wbA(s // 3) + sbA(s)))
@table(12)
def seA(s: Nat) -> Real:
    return 2 * wbA(s // 3) * sbA(s) / (2 * wbA(s // 3) + sbA(s))
def soA(l: Nat) -> Real:
    return waA(l) / p32(PI / (2 * wbA(l) + 2 * wbA(l))) * sum(sqA(l * 3 + i) * sqA(l * 3 + j) * (p32(PI / (sbA(l * 3 + i) + sbA(l * 3 + j))) * exp(-(sbA(l * 3 + i) * sbA(l * 3 + j) / (sbA(l * 3 + i) + sbA(l * 3 + j)) * sum((scA(l * 3 + i, k) - scA(l * 3 + j, k)) ** 2 for k in range(3))))) for i in range(3) for j in range(3))
def z1A(i: Nat) -> Real: ...
def z2A(i: Nat) -> Real: ...
def z4A(i: Nat) -> Real: ...
def Z1A(i: Nat, j: Nat) -> Real:
    return z1A(max(i, j) * (max(i, j) + 1) // 2 + min(i, j))
def Z2A(i: Nat, j: Nat) -> Real:
    return z2A(max(i, j) * (max(i, j) + 1) // 2 + min(i, j))
def Z4A(i: Nat, j: Nat) -> Real:
    return z4A(max(i, j) * (max(i, j) + 1) // 2 + min(i, j))
assert psd(400 + 1, lambda i, j: Z1A(i, j)) and psd(400, lambda i, j: Z2A(i, j)) and psd(20, lambda i, j: Z4A(i, j))
assert -40.5962 <= show(11 * LamA() - sum(11 * waA(l) + soA(l) for l in range(4)) / 2 - 55 * 0.00054 - (Z1A(400, 400) + 2 * sum(Z4A(i, i) for i in range(20))) + VN / 0.4)
@table(20, 20)
def KA(j: Nat, l: Nat) -> Real:
    return sum(Z1A(i * 20 + j, i * 20 + l) + 3 * Z2A(i * 20 + j, i * 20 + l) for i in range(20)) + 2 * Z1A(j * 20 + l, 400) - Z4A(j, l)
def BA(a: Nat, b: Nat, c: Nat, d: Nat) -> Real:
    return Z1A(c * 20 + a, b * 20 + d) - Z2A(c * 20 + a, b * 20 + d) - 2 * Z2A(d * 20 + a, b * 20 + c)
assert psd(20, lambda a, b: dl(a, b) - sum(CA(a, i) * CA(b, j) * SA(i, j) for i in range(52) for j in range(52)))
@table(52, 52)
def pvA(i: Nat, j: Nat) -> Real:
    return 1 / (gpA(i, 3) + gpA(j, 3))
@table(52, 52, 3)
def pcA(i: Nat, j: Nat, k: Nat) -> Real:
    return (gpA(i, k) + gpA(j, k)) / (gpA(i, 3) + gpA(j, 3))
def ekA(v: Real, d: Real) -> Real:
    return UAz() + sum(UAc(k) * gk(UAb(k), v, d) for k in range(10))
def erA(i: Nat, j: Nat, k: Nat, l: Nat) -> Real:
    return SA(i, j) * SA(k, l) * ekA(pvA(i, j) + pvA(k, l), sum((pcA(i, j, t) - pcA(k, l, t)) ** 2 for t in range(3)))
def pkA(i: Nat, j: Nat) -> Nat:
    return max(i, j) * (max(i, j) + 1) // 2 + min(i, j)
def paA(i: Nat) -> Nat: ...
def pbA(i: Nat) -> Nat: ...
assert all(paA(pkA(i, j)) == max(i, j) and pbA(pkA(i, j)) == min(i, j) for i in range(52) for j in range(52))
@table(1378, 1378)
def e0A(I: Nat, J: Nat) -> Real:
    return 0 if I < J else erA(paA(I), pbA(I), paA(J), pbA(J))
@table(1378, 52, 20)
def e1A(I: Nat, k: Nat, d: Nat) -> Real:
    return sum(CA(d, l) * e0A(max(I, pkA(k, l)), min(I, pkA(k, l))) for l in range(52))
@table(20, 20, 1378)
def e2A(c: Nat, d: Nat, I: Nat) -> Real:
    return 0 if c < d else sum(CA(c, k) * e1A(I, k, d) for k in range(52))
@table(20, 20, 20, 52)
def e3A(c: Nat, d: Nat, b: Nat, i: Nat) -> Real:
    return sum(CA(b, j) * e2A(max(c, d), min(c, d), pkA(i, j)) for j in range(52))
@table(20, 20, 20, 20)
def e4A(a: Nat, b: Nat, c: Nat, d: Nat) -> Real:
    return sum(CA(a, i) * e3A(c, d, b, i) for i in range(52))
@table(400, 400)
def UmA(I: Nat, J: Nat) -> Real:
    return e4A(I // 20, J // 20, I % 20, J % 20)
@table(400, 400)
def RmA(I: Nat, J: Nat) -> Real:
    return BA(I // 20, I % 20, J // 20, J % 20) + BA(I % 20, I // 20, J % 20, J // 20)
@table(400, 400)
def RUA(J: Nat, I: Nat) -> Real:
    return sum(RmA(I, k) * UmA(J, k) for k in range(400))
assert psd(400, lambda i, j: UmA(i, j) - 0.001 * dl(i, j))
assert psd(400, lambda i, j: UmA(i, j) - sum(UmA(i, k) * RUA(j, k) for k in range(400)))
@table(167)
def vcA(j: Nat) -> Real:
    return -LamA() - 12 * GAz() if j < 1 else svA(j - 1) if j - 1 < 12 else -(ZZ((j - 1 - 12) // 22) * GAc((j - 1 - 12) % 22))
@table(167, 5)
def vpA(j: Nat, t: Nat) -> Real:
    return 0 if j < 1 else lin(seA(j - 1), scA(j - 1, 0), scA(j - 1, 1), scA(j - 1, 2), t) if j - 1 < 12 else lin(GAb((j - 1 - 12) % 22), RA((j - 1 - 12) // 22, 0), RA((j - 1 - 12) // 22, 1), RA((j - 1 - 12) // 22, 2), t)
def o0A() -> Real: ...
def o1A() -> Real: ...
def taA(i: Nat) -> Real: ...
def roA(i: Nat) -> Real: ...
def gxA(i: Nat, j: Nat) -> Real: ...
def VcA(i: Nat) -> Real: ...
def ggA(i: Nat, j: Nat) -> Real: ...
def XA(i: Nat, j: Nat) -> Real: ...
def laA(i: Nat, j: Nat) -> Real: ...
def LzA(i: Nat, j: Nat) -> Real: ...
def LyA(i: Nat, j: Nat) -> Real: ...
assert 0 < o1A() and o1A() < o0A() and all(0 < taA(a) and 0.00000001 <= roA(a) and all(abs(RA(a, k)) <= 3 for k in range(3)) for a in range(7))
assert all(0 <= svA(s) and 0 <= seA(s) for s in range(12))
kaA = (1 - 12 * 0.0001) / 2
k0A = kaA - 1.02 * sum(ZZ(a) * taA(a) for a in range(7)) / 2
def omA(s: Real) -> Real:
    return o0A() - o1A() * exp(-(0.004 * s))
def nbA(a: Real, b: Real, c: Real, d: Real, e: Real, f: Real) -> Real:
    return LamA() + sum(ZZ(j) * (1.02 * Vr(taA(j), roA(j), dlo(a, b, RA(j, 0)) + dlo(c, d, RA(j, 1)) + dlo(e, f, RA(j, 2))) + 0.01) for j in range(7)) - sum(svA(i) * exp(-(seA(i) * (dhi(a, b, scA(i, 0)) + dhi(c, d, scA(i, 1)) + dhi(e, f, scA(i, 2))))) for i in range(12))
def dbA(a: Real, b: Real, c: Real, d: Real, e: Real, f: Real) -> Real:
    return 1 / omA(dlo(a, b, RA(0, 0)) + dlo(c, d, RA(0, 1)) + dlo(e, f, RA(0, 2)))
def spA(a: Real, b: Real, j: Nat) -> Real:
    return a + (b - a) * j / 2
def bbA(n: Nat, w: Real, v: Real, a: Real, b: Real, c: Real, d: Real, e: Real, f: Real) -> Nat:
    return 1 if n == 0 else 0 if nbA(a, b, c, d, e, f) + w * dbA(a, b, c, d, e, f) < v else sum(bbA(n - 1, w, v, spA(a, b, j % 2), spA(a, b, j % 2 + 1), spA(c, d, j // 2 % 2), spA(c, d, j // 2 % 2 + 1), spA(e, f, j // 4), spA(e, f, j // 4 + 1)) for j in range(8))
def nsA(k: Nat) -> Nat:
    return 18 if k == 2 else 16
def dgA(c: Nat, k: Nat) -> Nat:
    return c // 288 if k == 0 else c // 18 % 16 if k == 1 else c % 18
def nxA(k: Nat, c: Nat) -> Nat:
    return (c + (288 if k == 0 else 18 if k == 1 else 1)) % 4608
assert all(gxA(k, i) < gxA(k, j) for k in range(3) for j in range(nsA(k) + 1) for i in range(j))
def loA(c: Nat, k: Nat) -> Real:
    return gxA(k, dgA(c, k))
def hiA(c: Nat, k: Nat) -> Real:
    return gxA(k, dgA(c, k) + 1)
@table(4608)
def volA(c: Nat) -> Real:
    return prod(hiA(c, k) - loA(c, k) for k in range(3))
@table(4608)
def dcA(c: Nat) -> Real:
    return dbA(loA(c, 0), hiA(c, 0), loA(c, 1), hiA(c, 1), loA(c, 2), hiA(c, 2))
@table(4608, 3)
def tauA(c: Nat, k: Nat) -> Real:
    return k0A - max(VcA(c) + dcA(c), 0) * ((hiA(c, k) - loA(c, k)) / 3.14) ** 2
assert 0 <= k0A and all(0 < tauA(c, k) for c in range(4608) for k in range(3))
assert all(ggA(k, c) == 0 or (0 <= ggA(k, c) and all(dgA(nxA(k, c), l) == dgA(c, l) + (1 if l == k else 0) for l in range(3)) and ggA(k, c) * ((hiA(c, k) - loA(c, k)) ** 2 / (volA(c) * tauA(c, k)) + (hiA(nxA(k, c), k) - loA(nxA(k, c), k)) ** 2 / (volA(nxA(k, c)) * tauA(nxA(k, c), k))) <= 2) for c in range(4608) for k in range(3))
assert all(bbA(13, 0, VcA(c), loA(c, 0), hiA(c, 0), loA(c, 1), hiA(c, 1), loA(c, 2), hiA(c, 2)) == 0 for c in range(4608))
def olA(s: Nat, k: Nat, l: Nat) -> Real:
    return gxA(k, nsA(k)) if s == 1 and l == k else -64
def ohA(s: Nat, k: Nat, l: Nat) -> Real:
    return gxA(k, 0) if s == 0 and l == k else 64
assert all(bbA(17, 1, 0, olA(s, k, 0), ohA(s, k, 0), olA(s, k, 1), ohA(s, k, 1), olA(s, k, 2), ohA(s, k, 2)) == 0 for s in range(2) for k in range(3))
assert LamA() + sum(ZZ(j) * (1.02 * Vr(taA(j), roA(j), 3721) + 0.01) for j in range(7)) + 1 / omA(3721) <= 0
@table(5)
def opA(t: Nat) -> Real:
    return lin(0.004, RA(0, 0), RA(0, 1), RA(0, 2), t)
@table(2, 190, 5)
def wpA(o: Nat, i: Nat, t: Nat) -> Real:
    return o * opA(t) + gpA(i, t)
@table(167, 167, 5)
def vvA(j: Nat, k: Nat, t: Nat) -> Real:
    return vpA(j, t) + vpA(k, t)
@table(167, 167)
def ccA(j: Nat, k: Nat) -> Real:
    return tri(j, k) * (vcA(j) * vcA(k))
def IVA(x: Real, y: Real, z: Real, p: Real, c: Real) -> Real:
    return sum(vcA(j) * I0(x + vpA(j, 0), y + vpA(j, 1), z + vpA(j, 2), p + vpA(j, 3), c + vpA(j, 4)) for j in range(167))
def csA(j: Nat) -> Nat:
    return j if j < 13 else 13 + (j - 13) % 22
@table(167, 167)
def c2A(j: Nat, k: Nat) -> Real:
    return ccA(j, k) * exp(-vvA(j, k, 4))
@table(167, 167)
def n2A(j: Nat, k: Nat) -> Real:
    return vvA(j, k, 0) ** 2 + vvA(j, k, 1) ** 2 + vvA(j, k, 2) ** 2
def IVVA(x: Real, y: Real, z: Real, p: Real, c: Real) -> Real:
    @table(35, 35)
    def ii(j: Nat, k: Nat) -> Real:
        return 1 / (p + (vpA(j, 3) + vpA(k, 3)))
    @table(35, 35)
    def pf(j: Nat, k: Nat) -> Real:
        return p32(PI * ii(j, k))
    @table(167)
    def ss(j: Nat) -> Real:
        return (x * x + y * y + z * z) / 2 + 2 * (x * vpA(j, 0) + y * vpA(j, 1) + z * vpA(j, 2))
    return exp(-c) * sum(c2A(j, k) * pf(csA(j), csA(k)) * exp((ss(j) + ss(k) + n2A(j, k)) * ii(csA(j), csA(k))) for j in range(167) for k in range(j+1))
@table(2, 190, 190, 5)
def qpA(o: Nat, i: Nat, j: Nat, t: Nat) -> Real:
    return wpA(o, i, t) + gpA(j, t)
@table(2, 190, 190)
def SWA(o: Nat, i: Nat, j: Nat) -> Real:
    return I0(qpA(o, i, j, 0), qpA(o, i, j, 1), qpA(o, i, j, 2), qpA(o, i, j, 3), qpA(o, i, j, 4))
def mlA(o: Nat, i: Nat, j: Nat) -> Real:
    return sum(m1(qpA(o, i, j, 3), qpA(o, i, j, k), gpA(i, 3), gpA(i, k)) for k in range(3))
@table(2, 190, 190)
def AWA(o: Nat, i: Nat, j: Nat) -> Real:
    return kaA * (SWA(o, i, j) * mlA(o, i, j)) + IVA(qpA(o, i, j, 0), qpA(o, i, j, 1), qpA(o, i, j, 2), qpA(o, i, j, 3), qpA(o, i, j, 4))
@table(2, 190, 190)
def TVA(o: Nat, i: Nat, j: Nat) -> Real:
    return sum(vcA(v) * (I0(qpA(o, i, j, 0) + vpA(v, 0), qpA(o, i, j, 1) + vpA(v, 1), qpA(o, i, j, 2) + vpA(v, 2), qpA(o, i, j, 3) + vpA(v, 3), qpA(o, i, j, 4) + vpA(v, 4)) * sum(m1(qpA(o, i, j, 3) + vpA(v, 3), qpA(o, i, j, k) + vpA(v, k), gpA(i, 3), gpA(i, k)) for k in range(3))) for v in range(167))
@table(2, 190, 190)
def VVA(o: Nat, i: Nat, j: Nat) -> Real:
    return 0 if i < j else IVVA(qpA(o, i, j, 0), qpA(o, i, j, 1), qpA(o, i, j, 2), qpA(o, i, j, 3), qpA(o, i, j, 4))
@table(2, 190, 190)
def RWA(o: Nat, i: Nat, j: Nat) -> Real:
    return kaA ** 2 * (SWA(o, i, j) * (mlA(o, i, j) * mlA(o, j, i) + sum(m2(qpA(o, i, j, 3), qpA(o, i, j, k), gpA(i, 3), gpA(i, k), gpA(j, 3), gpA(j, k)) for k in range(3)))) + kaA * (TVA(o, i, j) + TVA(o, j, i)) + VVA(o, max(i, j), min(i, j))
@table(2, 190, 3, 18, 167)
def f1A(o: Nat, i: Nat, k: Nat, d: Nat, v: Nat) -> Real:
    return ca(wpA(o, i, 3) + vpA(v, 3), wpA(o, i, k) + vpA(v, k), gxA(k, d), gxA(k, d + 1))
@table(2, 190, 167)
def f0A(o: Nat, i: Nat, v: Nat) -> Real:
    return vcA(v) * exp(-(wpA(o, i, 4) + vpA(v, 4)))
@table(2, 190, 3, 18)
def f2A(o: Nat, i: Nat, k: Nat, d: Nat) -> Real:
    return ca(wpA(o, i, 3), wpA(o, i, k), gxA(k, d), gxA(k, d + 1))
@table(2, 190, 3, 18)
def f3A(o: Nat, i: Nat, k: Nat, d: Nat) -> Real:
    return cl(wpA(o, i, 3), wpA(o, i, k), gpA(i, 3), gpA(i, k), gxA(k, d), gxA(k, d + 1))
@table(2, 4608, 190)
def cgA(o: Nat, c: Nat, i: Nat) -> Real:
    return exp(-wpA(o, i, 4)) * prod(f2A(o, i, k, dgA(c, k)) for k in range(3))
@table(2, 4608, 190)
def crA(o: Nat, c: Nat, i: Nat) -> Real:
    return kaA * (exp(-wpA(o, i, 4)) * sum(prod(f3A(o, i, k, dgA(c, k)) if k == l else f2A(o, i, k, dgA(c, k)) for k in range(3)) for l in range(3))) + sum(f0A(o, i, v) * (f1A(o, i, 0, dgA(c, 0), v) * f1A(o, i, 1, dgA(c, 1), v) * f1A(o, i, 2, dgA(c, 2), v)) for v in range(167))
@table(4608)
def ovA(c: Nat) -> Real:
    return o0A() - o1A() * (exp(-opA(4)) * prod(ca(opA(3), opA(k), loA(c, k), hiA(c, k)) for k in range(3)))
@table(111, 52)
def YA(k: Nat, i: Nat) -> Real:
    return sum(laA(k, a) * CA(a, i) for a in range(20))
@table(111, 4608)
def phA(k: Nat, c: Nat) -> Real:
    return sum(XA(k, i) * cgA(0, c, i) for i in range(190))
@table(2, 111, 4608)
def rbA(o: Nat, k: Nat, c: Nat) -> Real:
    return sum(XA(k, i) * crA(o, c, i) for i in range(190)) + sum(YA(k, i) * cgA(o, c, i) for i in range(52))
@table(111, 4608)
def rwA(k: Nat, c: Nat) -> Real:
    return o0A() * rbA(0, k, c) - o1A() * rbA(1, k, c)
@table(2, 111, 190)
def haA(o: Nat, k: Nat, j: Nat) -> Real:
    return sum(XA(k, i) * RWA(o, i, j) for i in range(190)) + sum(YA(k, i) * AWA(o, j, i) for i in range(52))
@table(2, 111, 190)
def hgA(o: Nat, k: Nat, j: Nat) -> Real:
    return sum(XA(k, i) * AWA(o, i, j) for i in range(190)) + sum(YA(k, i) * SWA(o, i, j) for i in range(52))
def rrA(o: Nat, k: Nat, l: Nat) -> Real:
    return sum(XA(l, j) * haA(o, k, j) for j in range(190)) + sum(YA(l, j) * hgA(o, k, j) for j in range(52))
@table(111, 190)
def hsA(k: Nat, j: Nat) -> Real:
    return hgA(0, k, j) + sum(YA(k, i) * SWA(0, i, j) for i in range(52))
@table(111, 111)
def CCA(k: Nat, l: Nat) -> Real:
    return sum(XA(l, j) * hsA(k, j) for j in range(190)) - (o0A() * rrA(0, k, l) - o1A() * rrA(1, k, l)) + sum(volA(c) / ovA(c) * (rwA(k, c) * rwA(l, c)) for c in range(4608))
@table(4608)
def diA(j: Nat) -> Real:
    return sum(ggA(k, c) if nxA(k, c) == j else 0 for k in range(3) for c in range(4608)) + sum(ggA(k, j) for k in range(3)) - volA(j) * VcA(j)
def LaA(i: Nat, j: Nat) -> Real:
    return (diA(i) if i == j else 0) - 2 * sum(ggA(k, i) if nxA(k, i) == j else 0 for k in range(3))
@table(4739, 111)
def PnA(i: Nat, k: Nat) -> Real:
    return LzA(k, i) if i < 4608 else sum(LzA(k, c) * phA(i - 4608, c) for c in range(4608)) - dl(k, i - 4608) if i - 4608 < 111 else LyA(k, i - 4608 - 111)
def QA(i: Nat, j: Nat) -> Real:
    return (LaA(i, j) if j < 4608 else 2 * volA(i) * rbA(0, j - 4608, i) if j - 4608 < 111 else 0) if i < 4608 else (0 if j < 4608 else CCA(i - 4608, j - 4608) if j - 4608 < 111 else -2 * laA(i - 4608, j - 4608 - 111)) if i - 4608 < 111 else (0 if j < 4608 else 0 if j - 4608 < 111 else -KA(i - 4608 - 111, j - 4608 - 111))
assert psd(4739, lambda i, j: QA(i, j) + (0 if i < j else 4 * tri(i, j) * sum(PnA(i, k) * PnA(j, k) for k in range(111))))
def alB(i: Nat) -> Real: ...
def ceB(i: Nat, j: Nat) -> Real: ...
assert all(0 < alB(i) for i in range(270))
@table(270, 5)
def gpB(i: Nat, t: Nat) -> Real:
    return lin(alB(i), ceB(i, 0), ceB(i, 1), ceB(i, 2), t)
@table(270, 270)
def SB(i: Nat, j: Nat) -> Real:
    return I0(gpB(i, 0) + gpB(j, 0), gpB(i, 1) + gpB(j, 1), gpB(i, 2) + gpB(j, 2), gpB(i, 3) + gpB(j, 3), gpB(i, 4) + gpB(j, 4))
@table(7, 3)
def RB(a: Nat, k: Nat) -> Real:
    return 0.48 * RR(a, k)
def UBz() -> Real: ...
def UBc(i: Nat) -> Real: ...
def UBb(i: Nat) -> Real: ...
def UB(s: Real) -> Real:
    return UBz() + sum(UBc(j) * exp(-(UBb(j) * s)) for j in range(10))
def GBz() -> Real: ...
def GBc(i: Nat) -> Real: ...
def GBb(i: Nat) -> Real: ...
def GB(s: Real) -> Real:
    return GBz() + sum(GBc(j) * exp(-(GBb(j) * s)) for j in range(22))
assert all(0 <= GBc(j) and 0 <= GBb(j) for j in range(22))
assert all(Vr(0.0001, 0.0001, sg(i)) <= GB(sg(i + 1)) for i in range(NG)) and Vr(0.0001, 0.0001, sg(NG)) <= GBz()
assert all(GB(sg(i)) <= 1.02 / sqrt(sg(i + 1) + 0.00000001 ** 2) + 0.01 for i in range(NG)) and GB(sg(NG)) <= 0.01
def CB(i: Nat, j: Nat) -> Real: ...
def waB(i: Nat) -> Real: ...
def wbB(i: Nat) -> Real: ...
def sqB(i: Nat) -> Real: ...
def sbB(i: Nat) -> Real: ...
def scB(i: Nat, j: Nat) -> Real: ...
def LamB() -> Real: ...
assert all(0 <= UBb(j) for j in range(10))
assert all(0 <= waB(l) and 0 < wbB(l) for l in range(4))
assert all(0 <= sqB(s) and 0 < sbB(s) for s in range(12))
def WB(s: Real) -> Real:
    return sum(waB(l) * exp(-(wbB(l) * s)) for l in range(4))
def UlB(i: Nat) -> Real:
    return UBz() + sum(min(UBc(j) * exp(-(UBb(j) * sg(i))), UBc(j) * exp(-(UBb(j) * sg(i + 1)))) for j in range(10))
UtB = UBz() + sum(min(UBc(j) * exp(-(UBb(j) * sg(NG))), 0) for j in range(10))
assert all(0 < UlB(i) and WB(sg(i)) + 1 / UlB(i) <= 1 / sqrt(sg(i + 1)) + 0.00054 for i in range(NG)) and 0 < UtB and WB(sg(NG)) + 1 / UtB <= 0.00054
@table(12)
def svB(s: Nat) -> Real:
    return waB(s // 3) / p32(PI / (2 * wbB(s // 3) + 2 * wbB(s // 3))) * sqB(s) * p32(PI / (2 * wbB(s // 3) + sbB(s)))
@table(12)
def seB(s: Nat) -> Real:
    return 2 * wbB(s // 3) * sbB(s) / (2 * wbB(s // 3) + sbB(s))
def soB(l: Nat) -> Real:
    return waB(l) / p32(PI / (2 * wbB(l) + 2 * wbB(l))) * sum(sqB(l * 3 + i) * sqB(l * 3 + j) * (p32(PI / (sbB(l * 3 + i) + sbB(l * 3 + j))) * exp(-(sbB(l * 3 + i) * sbB(l * 3 + j) / (sbB(l * 3 + i) + sbB(l * 3 + j)) * sum((scB(l * 3 + i, k) - scB(l * 3 + j, k)) ** 2 for k in range(3))))) for i in range(3) for j in range(3))
def z1B(i: Nat) -> Real: ...
def z2B(i: Nat) -> Real: ...
def z4B(i: Nat) -> Real: ...
def Z1B(i: Nat, j: Nat) -> Real:
    return z1B(max(i, j) * (max(i, j) + 1) // 2 + min(i, j))
def Z2B(i: Nat, j: Nat) -> Real:
    return z2B(max(i, j) * (max(i, j) + 1) // 2 + min(i, j))
def Z4B(i: Nat, j: Nat) -> Real:
    return z4B(max(i, j) * (max(i, j) + 1) // 2 + min(i, j))
assert psd(1444 + 1, lambda i, j: Z1B(i, j)) and psd(1444, lambda i, j: Z2B(i, j)) and psd(38, lambda i, j: Z4B(i, j))
assert -40.2642 <= show(11 * LamB() - sum(11 * waB(l) + soB(l) for l in range(4)) / 2 - 55 * 0.00054 - (Z1B(1444, 1444) + 2 * sum(Z4B(i, i) for i in range(38))) + VN / 0.48)
@table(38, 38)
def KB(j: Nat, l: Nat) -> Real:
    return sum(Z1B(i * 38 + j, i * 38 + l) + 3 * Z2B(i * 38 + j, i * 38 + l) for i in range(38)) + 2 * Z1B(j * 38 + l, 1444) - Z4B(j, l)
def BB(a: Nat, b: Nat, c: Nat, d: Nat) -> Real:
    return Z1B(c * 38 + a, b * 38 + d) - Z2B(c * 38 + a, b * 38 + d) - 2 * Z2B(d * 38 + a, b * 38 + c)
assert psd(38, lambda a, b: dl(a, b) - sum(CB(a, i) * CB(b, j) * SB(i, j) for i in range(102) for j in range(102)))
@table(102, 102)
def pvB(i: Nat, j: Nat) -> Real:
    return 1 / (gpB(i, 3) + gpB(j, 3))
@table(102, 102, 3)
def pcB(i: Nat, j: Nat, k: Nat) -> Real:
    return (gpB(i, k) + gpB(j, k)) / (gpB(i, 3) + gpB(j, 3))
def ekB(v: Real, d: Real) -> Real:
    return UBz() + sum(UBc(k) * gk(UBb(k), v, d) for k in range(10))
def erB(i: Nat, j: Nat, k: Nat, l: Nat) -> Real:
    return SB(i, j) * SB(k, l) * ekB(pvB(i, j) + pvB(k, l), sum((pcB(i, j, t) - pcB(k, l, t)) ** 2 for t in range(3)))
def pkB(i: Nat, j: Nat) -> Nat:
    return max(i, j) * (max(i, j) + 1) // 2 + min(i, j)
def paB(i: Nat) -> Nat: ...
def pbB(i: Nat) -> Nat: ...
assert all(paB(pkB(i, j)) == max(i, j) and pbB(pkB(i, j)) == min(i, j) for i in range(102) for j in range(102))
@table(5253, 5253)
def e0B(I: Nat, J: Nat) -> Real:
    return 0 if I < J else erB(paB(I), pbB(I), paB(J), pbB(J))
@table(5253, 102, 38)
def e1B(I: Nat, k: Nat, d: Nat) -> Real:
    return sum(CB(d, l) * e0B(max(I, pkB(k, l)), min(I, pkB(k, l))) for l in range(102))
@table(38, 38, 5253)
def e2B(c: Nat, d: Nat, I: Nat) -> Real:
    return 0 if c < d else sum(CB(c, k) * e1B(I, k, d) for k in range(102))
@table(38, 38, 38, 102)
def e3B(c: Nat, d: Nat, b: Nat, i: Nat) -> Real:
    return sum(CB(b, j) * e2B(max(c, d), min(c, d), pkB(i, j)) for j in range(102))
@table(38, 38, 38, 38)
def e4B(a: Nat, b: Nat, c: Nat, d: Nat) -> Real:
    return sum(CB(a, i) * e3B(c, d, b, i) for i in range(102))
@table(1444, 1444)
def UmB(I: Nat, J: Nat) -> Real:
    return e4B(I // 38, J // 38, I % 38, J % 38)
@table(1444, 1444)
def RmB(I: Nat, J: Nat) -> Real:
    return BB(I // 38, I % 38, J // 38, J % 38) + BB(I % 38, I // 38, J % 38, J // 38)
@table(1444, 1444)
def RUB(J: Nat, I: Nat) -> Real:
    return sum(RmB(I, k) * UmB(J, k) for k in range(1444))
assert psd(1444, lambda i, j: UmB(i, j) - 0.001 * dl(i, j))
assert psd(1444, lambda i, j: UmB(i, j) - sum(UmB(i, k) * RUB(j, k) for k in range(1444)))
@table(167)
def vcB(j: Nat) -> Real:
    return -LamB() - 12 * GBz() if j < 1 else svB(j - 1) if j - 1 < 12 else -(ZZ((j - 1 - 12) // 22) * GBc((j - 1 - 12) % 22))
@table(167, 5)
def vpB(j: Nat, t: Nat) -> Real:
    return 0 if j < 1 else lin(seB(j - 1), scB(j - 1, 0), scB(j - 1, 1), scB(j - 1, 2), t) if j - 1 < 12 else lin(GBb((j - 1 - 12) % 22), RB((j - 1 - 12) // 22, 0), RB((j - 1 - 12) // 22, 1), RB((j - 1 - 12) // 22, 2), t)
def o0B() -> Real: ...
def o1B() -> Real: ...
def taB(i: Nat) -> Real: ...
def roB(i: Nat) -> Real: ...
def gxB(i: Nat, j: Nat) -> Real: ...
def VcB(i: Nat) -> Real: ...
def ggB(i: Nat, j: Nat) -> Real: ...
def XB(i: Nat, j: Nat) -> Real: ...
def laB(i: Nat, j: Nat) -> Real: ...
def LzB(i: Nat, j: Nat) -> Real: ...
def LyB(i: Nat, j: Nat) -> Real: ...
assert 0 < o1B() and o1B() < o0B() and all(0 < taB(a) and 0.00000001 <= roB(a) and all(abs(RB(a, k)) <= 3 for k in range(3)) for a in range(7))
assert all(0 <= svB(s) and 0 <= seB(s) for s in range(12))
kaB = (1 - 12 * 0.0001) / 2
k0B = kaB - 1.02 * sum(ZZ(a) * taB(a) for a in range(7)) / 2
def omB(s: Real) -> Real:
    return o0B() - o1B() * exp(-(0.004 * s))
def nbB(a: Real, b: Real, c: Real, d: Real, e: Real, f: Real) -> Real:
    return LamB() + sum(ZZ(j) * (1.02 * Vr(taB(j), roB(j), dlo(a, b, RB(j, 0)) + dlo(c, d, RB(j, 1)) + dlo(e, f, RB(j, 2))) + 0.01) for j in range(7)) - sum(svB(i) * exp(-(seB(i) * (dhi(a, b, scB(i, 0)) + dhi(c, d, scB(i, 1)) + dhi(e, f, scB(i, 2))))) for i in range(12))
def dbB(a: Real, b: Real, c: Real, d: Real, e: Real, f: Real) -> Real:
    return 1 / omB(dlo(a, b, RB(0, 0)) + dlo(c, d, RB(0, 1)) + dlo(e, f, RB(0, 2)))
def spB(a: Real, b: Real, j: Nat) -> Real:
    return a + (b - a) * j / 2
def bbB(n: Nat, w: Real, v: Real, a: Real, b: Real, c: Real, d: Real, e: Real, f: Real) -> Nat:
    return 1 if n == 0 else 0 if nbB(a, b, c, d, e, f) + w * dbB(a, b, c, d, e, f) < v else sum(bbB(n - 1, w, v, spB(a, b, j % 2), spB(a, b, j % 2 + 1), spB(c, d, j // 2 % 2), spB(c, d, j // 2 % 2 + 1), spB(e, f, j // 4), spB(e, f, j // 4 + 1)) for j in range(8))
def nsB(k: Nat) -> Nat:
    return 22 if k == 2 else 18
def dgB(c: Nat, k: Nat) -> Nat:
    return c // 396 if k == 0 else c // 22 % 18 if k == 1 else c % 22
def nxB(k: Nat, c: Nat) -> Nat:
    return (c + (396 if k == 0 else 22 if k == 1 else 1)) % 7128
assert all(gxB(k, i) < gxB(k, j) for k in range(3) for j in range(nsB(k) + 1) for i in range(j))
def loB(c: Nat, k: Nat) -> Real:
    return gxB(k, dgB(c, k))
def hiB(c: Nat, k: Nat) -> Real:
    return gxB(k, dgB(c, k) + 1)
@table(7128)
def volB(c: Nat) -> Real:
    return prod(hiB(c, k) - loB(c, k) for k in range(3))
@table(7128)
def dcB(c: Nat) -> Real:
    return dbB(loB(c, 0), hiB(c, 0), loB(c, 1), hiB(c, 1), loB(c, 2), hiB(c, 2))
@table(7128, 3)
def tauB(c: Nat, k: Nat) -> Real:
    return k0B - max(VcB(c) + dcB(c), 0) * ((hiB(c, k) - loB(c, k)) / 3.14) ** 2
assert 0 <= k0B and all(0 < tauB(c, k) for c in range(7128) for k in range(3))
assert all(ggB(k, c) == 0 or (0 <= ggB(k, c) and all(dgB(nxB(k, c), l) == dgB(c, l) + (1 if l == k else 0) for l in range(3)) and ggB(k, c) * ((hiB(c, k) - loB(c, k)) ** 2 / (volB(c) * tauB(c, k)) + (hiB(nxB(k, c), k) - loB(nxB(k, c), k)) ** 2 / (volB(nxB(k, c)) * tauB(nxB(k, c), k))) <= 2) for c in range(7128) for k in range(3))
assert all(bbB(13, 0, VcB(c), loB(c, 0), hiB(c, 0), loB(c, 1), hiB(c, 1), loB(c, 2), hiB(c, 2)) == 0 for c in range(7128))
def olB(s: Nat, k: Nat, l: Nat) -> Real:
    return gxB(k, nsB(k)) if s == 1 and l == k else -64
def ohB(s: Nat, k: Nat, l: Nat) -> Real:
    return gxB(k, 0) if s == 0 and l == k else 64
assert all(bbB(17, 1, 0, olB(s, k, 0), ohB(s, k, 0), olB(s, k, 1), ohB(s, k, 1), olB(s, k, 2), ohB(s, k, 2)) == 0 for s in range(2) for k in range(3))
assert LamB() + sum(ZZ(j) * (1.02 * Vr(taB(j), roB(j), 3721) + 0.01) for j in range(7)) + 1 / omB(3721) <= 0
@table(5)
def opB(t: Nat) -> Real:
    return lin(0.004, RB(0, 0), RB(0, 1), RB(0, 2), t)
@table(2, 270, 5)
def wpB(o: Nat, i: Nat, t: Nat) -> Real:
    return o * opB(t) + gpB(i, t)
@table(167, 167, 5)
def vvB(j: Nat, k: Nat, t: Nat) -> Real:
    return vpB(j, t) + vpB(k, t)
@table(167, 167)
def ccB(j: Nat, k: Nat) -> Real:
    return tri(j, k) * (vcB(j) * vcB(k))
def IVB(x: Real, y: Real, z: Real, p: Real, c: Real) -> Real:
    return sum(vcB(j) * I0(x + vpB(j, 0), y + vpB(j, 1), z + vpB(j, 2), p + vpB(j, 3), c + vpB(j, 4)) for j in range(167))
def csB(j: Nat) -> Nat:
    return j if j < 13 else 13 + (j - 13) % 22
@table(167, 167)
def c2B(j: Nat, k: Nat) -> Real:
    return ccB(j, k) * exp(-vvB(j, k, 4))
@table(167, 167)
def n2B(j: Nat, k: Nat) -> Real:
    return vvB(j, k, 0) ** 2 + vvB(j, k, 1) ** 2 + vvB(j, k, 2) ** 2
def IVVB(x: Real, y: Real, z: Real, p: Real, c: Real) -> Real:
    @table(35, 35)
    def ii(j: Nat, k: Nat) -> Real:
        return 1 / (p + (vpB(j, 3) + vpB(k, 3)))
    @table(35, 35)
    def pf(j: Nat, k: Nat) -> Real:
        return p32(PI * ii(j, k))
    @table(167)
    def ss(j: Nat) -> Real:
        return (x * x + y * y + z * z) / 2 + 2 * (x * vpB(j, 0) + y * vpB(j, 1) + z * vpB(j, 2))
    return exp(-c) * sum(c2B(j, k) * pf(csB(j), csB(k)) * exp((ss(j) + ss(k) + n2B(j, k)) * ii(csB(j), csB(k))) for j in range(167) for k in range(j+1))
@table(2, 270, 270, 5)
def qpB(o: Nat, i: Nat, j: Nat, t: Nat) -> Real:
    return wpB(o, i, t) + gpB(j, t)
@table(2, 270, 270)
def SWB(o: Nat, i: Nat, j: Nat) -> Real:
    return I0(qpB(o, i, j, 0), qpB(o, i, j, 1), qpB(o, i, j, 2), qpB(o, i, j, 3), qpB(o, i, j, 4))
def mlB(o: Nat, i: Nat, j: Nat) -> Real:
    return sum(m1(qpB(o, i, j, 3), qpB(o, i, j, k), gpB(i, 3), gpB(i, k)) for k in range(3))
@table(2, 270, 270)
def AWB(o: Nat, i: Nat, j: Nat) -> Real:
    return kaB * (SWB(o, i, j) * mlB(o, i, j)) + IVB(qpB(o, i, j, 0), qpB(o, i, j, 1), qpB(o, i, j, 2), qpB(o, i, j, 3), qpB(o, i, j, 4))
@table(2, 270, 270)
def TVB(o: Nat, i: Nat, j: Nat) -> Real:
    return sum(vcB(v) * (I0(qpB(o, i, j, 0) + vpB(v, 0), qpB(o, i, j, 1) + vpB(v, 1), qpB(o, i, j, 2) + vpB(v, 2), qpB(o, i, j, 3) + vpB(v, 3), qpB(o, i, j, 4) + vpB(v, 4)) * sum(m1(qpB(o, i, j, 3) + vpB(v, 3), qpB(o, i, j, k) + vpB(v, k), gpB(i, 3), gpB(i, k)) for k in range(3))) for v in range(167))
@table(2, 270, 270)
def VVB(o: Nat, i: Nat, j: Nat) -> Real:
    return 0 if i < j else IVVB(qpB(o, i, j, 0), qpB(o, i, j, 1), qpB(o, i, j, 2), qpB(o, i, j, 3), qpB(o, i, j, 4))
@table(2, 270, 270)
def RWB(o: Nat, i: Nat, j: Nat) -> Real:
    return kaB ** 2 * (SWB(o, i, j) * (mlB(o, i, j) * mlB(o, j, i) + sum(m2(qpB(o, i, j, 3), qpB(o, i, j, k), gpB(i, 3), gpB(i, k), gpB(j, 3), gpB(j, k)) for k in range(3)))) + kaB * (TVB(o, i, j) + TVB(o, j, i)) + VVB(o, max(i, j), min(i, j))
@table(2, 270, 3, 22, 167)
def f1B(o: Nat, i: Nat, k: Nat, d: Nat, v: Nat) -> Real:
    return ca(wpB(o, i, 3) + vpB(v, 3), wpB(o, i, k) + vpB(v, k), gxB(k, d), gxB(k, d + 1))
@table(2, 270, 167)
def f0B(o: Nat, i: Nat, v: Nat) -> Real:
    return vcB(v) * exp(-(wpB(o, i, 4) + vpB(v, 4)))
@table(2, 270, 3, 22)
def f2B(o: Nat, i: Nat, k: Nat, d: Nat) -> Real:
    return ca(wpB(o, i, 3), wpB(o, i, k), gxB(k, d), gxB(k, d + 1))
@table(2, 270, 3, 22)
def f3B(o: Nat, i: Nat, k: Nat, d: Nat) -> Real:
    return cl(wpB(o, i, 3), wpB(o, i, k), gpB(i, 3), gpB(i, k), gxB(k, d), gxB(k, d + 1))
@table(2, 7128, 270)
def cgB(o: Nat, c: Nat, i: Nat) -> Real:
    return exp(-wpB(o, i, 4)) * prod(f2B(o, i, k, dgB(c, k)) for k in range(3))
@table(2, 7128, 270)
def crB(o: Nat, c: Nat, i: Nat) -> Real:
    return kaB * (exp(-wpB(o, i, 4)) * sum(prod(f3B(o, i, k, dgB(c, k)) if k == l else f2B(o, i, k, dgB(c, k)) for k in range(3)) for l in range(3))) + sum(f0B(o, i, v) * (f1B(o, i, 0, dgB(c, 0), v) * f1B(o, i, 1, dgB(c, 1), v) * f1B(o, i, 2, dgB(c, 2), v)) for v in range(167))
@table(7128)
def ovB(c: Nat) -> Real:
    return o0B() - o1B() * (exp(-opB(4)) * prod(ca(opB(3), opB(k), loB(c, k), hiB(c, k)) for k in range(3)))
@table(171, 102)
def YB(k: Nat, i: Nat) -> Real:
    return sum(laB(k, a) * CB(a, i) for a in range(38))
@table(171, 7128)
def phB(k: Nat, c: Nat) -> Real:
    return sum(XB(k, i) * cgB(0, c, i) for i in range(270))
@table(2, 171, 7128)
def rbB(o: Nat, k: Nat, c: Nat) -> Real:
    return sum(XB(k, i) * crB(o, c, i) for i in range(270)) + sum(YB(k, i) * cgB(o, c, i) for i in range(102))
@table(171, 7128)
def rwB(k: Nat, c: Nat) -> Real:
    return o0B() * rbB(0, k, c) - o1B() * rbB(1, k, c)
@table(2, 171, 270)
def haB(o: Nat, k: Nat, j: Nat) -> Real:
    return sum(XB(k, i) * RWB(o, i, j) for i in range(270)) + sum(YB(k, i) * AWB(o, j, i) for i in range(102))
@table(2, 171, 270)
def hgB(o: Nat, k: Nat, j: Nat) -> Real:
    return sum(XB(k, i) * AWB(o, i, j) for i in range(270)) + sum(YB(k, i) * SWB(o, i, j) for i in range(102))
def rrB(o: Nat, k: Nat, l: Nat) -> Real:
    return sum(XB(l, j) * haB(o, k, j) for j in range(270)) + sum(YB(l, j) * hgB(o, k, j) for j in range(102))
@table(171, 270)
def hsB(k: Nat, j: Nat) -> Real:
    return hgB(0, k, j) + sum(YB(k, i) * SWB(0, i, j) for i in range(102))
@table(171, 171)
def CCB(k: Nat, l: Nat) -> Real:
    return sum(XB(l, j) * hsB(k, j) for j in range(270)) - (o0B() * rrB(0, k, l) - o1B() * rrB(1, k, l)) + sum(volB(c) / ovB(c) * (rwB(k, c) * rwB(l, c)) for c in range(7128))
@table(7128)
def diB(j: Nat) -> Real:
    return sum(ggB(k, c) if nxB(k, c) == j else 0 for k in range(3) for c in range(7128)) + sum(ggB(k, j) for k in range(3)) - volB(j) * VcB(j)
def LaB(i: Nat, j: Nat) -> Real:
    return (diB(i) if i == j else 0) - 2 * sum(ggB(k, i) if nxB(k, i) == j else 0 for k in range(3))
@table(7337, 171)
def PnB(i: Nat, k: Nat) -> Real:
    return LzB(k, i) if i < 7128 else sum(LzB(k, c) * phB(i - 7128, c) for c in range(7128)) - dl(k, i - 7128) if i - 7128 < 171 else LyB(k, i - 7128 - 171)
def QB(i: Nat, j: Nat) -> Real:
    return (LaB(i, j) if j < 7128 else 2 * volB(i) * rbB(0, j - 7128, i) if j - 7128 < 171 else 0) if i < 7128 else (0 if j < 7128 else CCB(i - 7128, j - 7128) if j - 7128 < 171 else -2 * laB(i - 7128, j - 7128 - 171)) if i - 7128 < 171 else (0 if j < 7128 else 0 if j - 7128 < 171 else -KB(i - 7128 - 171, j - 7128 - 171))
assert psd(7337, lambda i, j: QB(i, j) + (0 if i < j else 4 * tri(i, j) * sum(PnB(i, k) * PnB(j, k) for k in range(171))))
```

The certificate's arrays, by value or by size: alu: 54; ceu: 54 × 3; pau: 1485; pbu: 1485; Du: 6 × 54; Uuz = 0.03462776070087439; Uuc: 28; Uub: 28; GLz = -1e-07; GLc: 44; GLb: 44; alA: 190; ceA: 190 × 3; paA: 1378; pbA: 1378; UAz = 13631.384278409148; UAc: 10; UAb = [0.003, 0.013, 0.03, 0.065, 0.16, 0.5, 2.0, 9.0, 50.0, 400.0]; GAz = 0.006546870256957111; GAc: 22; GAb: 22; CA: 20 × 52; waA = [0.06, 0.17, 0.2, 0.04]; wbA = [0.002, 0.02, 0.07, 0.25]; sqA: 12; sbA: 12; scA: 12 × 3; LamA = -1.6409661314844561; o0A = 69.6154563450742; o1A = 69.60045634507419; taA = [0.021, 0.023, 0.023, 0.023, 0.028, 0.023, 0.028]; roA = [0.07, 0.16, 0.16, 0.16, 0.17, 0.16, 0.17]; gxA: 3 × 19; VcA: 4608; ggA: 3 × 4608; XA: 111 × 190; laA: 111 × 20; LzA: 111 × 4608; LyA: 111 × 20; z1A: 80601; z2A: 80200; z4A: 210; alB: 270; ceB: 270 × 3; paB: 5253; pbB: 5253; UBz = 1878.7501000000002; UBc: 10; UBb = [0.003, 0.013, 0.03, 0.065, 0.16, 0.5, 2.0, 9.0, 50.0, 400.0]; GBz = 0.006546870256957111; GBc: 22; GBb: 22; CB: 38 × 102; waB = [0.052, 0.18, 0.165, 0.011]; wbB = [0.002, 0.02, 0.07, 0.25]; sqB: 12; sbB: 12; scB: 12 × 3; LamB = -0.9212194186769769; o0B = 57.57713873282273; o1B = 57.56313873282273; taB = [0.025, 0.02, 0.02, 0.02, 0.027, 0.02, 0.027]; roB = [0.09, 0.16, 0.16, 0.16, 0.17, 0.16, 0.17]; gxB: 3 × 23; VcB: 7128; ggB: 3 × 7128; XB: 171 × 270; laB: 171 × 38; LzB: 171 × 7128; LyB: 171 × 38; z1B: 1044735; z2B: 1043290; z4B: 741.

The calls to `show` printed:

```text
[-40.87821780799925806198769 +/- 2.09e-7]
[-40.59606709679599660469861 +/- 3.20e-24]
[-40.26414542663769596243795 +/- 1.90e-24]
```

## Proof

Comments that start with `-->` or `/->` are Lean's own output: what is new in the first goal and its hypotheses before the next tactic, apart from very long entries. In them, … is a subterm that hasn't changed since that goal or hypothesis was last shown.

```lean
open MeasureTheory Numerics Finset
noncomputable section
section
variable {E : Type*} [TopologicalSpace E] {f g : E → ℝ}
@[fun_prop] def BC (f : E → ℝ) : Prop := Continuous f ∧ ∃ C, ∀ x, |f x| ≤ C
@[fun_prop] lemma BC.const (c : ℝ) : BC (fun _ : E => c) := ⟨continuous_const, _, fun _ => le_rfl⟩
@[fun_prop] lemma BC.add (a : BC f) (b : BC g) : BC (fun x => f x + g x) := …  -- left out, as it's much like another proof
@[fun_prop] lemma BC.mul (a : BC f) (b : BC g) : BC (fun x => f x * g x) := …  -- left out, as it's much like another proof
@[fun_prop] lemma BC.neg (a : BC f) : BC (fun x => -f x) := by simpa using (BC.const (-1)).mul a
@[fun_prop] lemma BC.sub (a : BC f) (b : BC g) : BC (fun x => f x - g x) := a.add b.neg
@[fun_prop] lemma BC.div (a : BC f) (c : ℝ) : BC (fun x => f x / c) := by simpa [div_eq_mul_inv] using a.mul (BC.const c⁻¹)
@[fun_prop] lemma BC.sum {ι : Type*} (s : Finset ι) {f : ι → E → ℝ} (a : ∀ i ∈ s, BC (f i)) : BC (fun x => ∑ i ∈ s, f i x) := by
  simpa [Finset.sum_fn] using Finset.sum_induction f BC (fun _ _ => BC.add) (BC.const 0) a
lemma BC.prod {ι : Type*} (s : Finset ι) {f : ι → E → ℝ} (a : ∀ i ∈ s, BC (f i)) : BC (fun x => ∏ i ∈ s, f i x) := by
  simpa [Finset.prod_fn] using Finset.prod_induction f BC (fun _ _ => BC.mul) (BC.const 1) a
@[fun_prop] lemma BC.pow (a : BC f) (n : ℕ) : BC (fun x => f x ^ n) := by simpa using BC.prod (range n) fun _ _ => a
lemma BC.cmp {F : Type*} [TopologicalSpace F] (a : BC f) {h : F → E} (c : Continuous h) : BC fun x => f (h x) :=
  ⟨a.1.comp c, a.2.imp fun _ k _ => k _⟩
@[fun_prop] lemma BC.cont (a : BC f) : Continuous f := a.1
variable [MeasureSpace E] [OpensMeasurableSpace E]
@[fun_prop] def BI (f : E → ℝ) : Prop := BC f ∧ Integrable f
@[fun_prop] lemma BI.bc (a : BI f) : BC f := a.1
@[fun_prop] lemma BI.cont (a : BI f) : Continuous f := a.1.1
lemma BI.int (a : BI f) : Integrable f := a.2
@[fun_prop] lemma BI.add (a : BI f) (b : BI g) : BI (fun x => f x + g x) := ⟨a.1.add b.1, a.2.add b.2⟩
@[fun_prop] lemma BI.sub (a : BI f) (b : BI g) : BI (fun x => f x - g x) := ⟨a.1.sub b.1, a.2.sub b.2⟩
@[fun_prop] lemma BI.mul (a : BC f) (b : BI g) : BI (fun x => f x * g x) :=
  ⟨a.mul b.1, b.2.bdd_mul a.1.aestronglyMeasurable (.of_forall a.2.choose_spec)⟩
@[fun_prop] lemma BI.mul' (a : BI f) (b : BC g) : BI (fun x => f x * g x) := by simpa [mul_comm] using BI.mul b a
@[fun_prop] lemma BI.sq (a : BI f) : BI (fun x => f x ^ 2) := by simpa [pow_two] using BI.mul a.1 a
@[fun_prop] lemma BI.sum {ι : Type*} (s : Finset ι) {f : ι → E → ℝ} (a : ∀ i ∈ s, BI (f i)) : BI (fun x => ∑ i ∈ s, f i x) :=
  ⟨BC.sum s fun i h => (a i h).1, integrable_finset_sum s fun i h => (a i h).2⟩
lemma BI.cg (a : BI f) (h : ∀ x, g x = f x) : BI g := funext h ▸ a
lemma BI.cs [IsFiniteMeasureOnCompacts (volume : Measure E)] (a : Continuous f) (b : HasCompactSupport f) : BI f :=
  ⟨⟨a, a.bounded_above_of_compact_support b⟩, a.integrable_of_hasCompactSupport b⟩
lemma iadd (a : BI f) (b : BI g) : ∫ x, (f x + g x) = (∫ x, f x) + ∫ x, g x := integral_add a.2 b.2
lemma isub (a : BI f) (b : BI g) : ∫ x, (f x - g x) = (∫ x, f x) - ∫ x, g x := integral_sub a.2 b.2
lemma isum {ι : Type*} (s : Finset ι) {f : ι → E → ℝ} (a : ∀ i, BI (f i)) : ∫ x, ∑ i ∈ s, f i x = ∑ i ∈ s, ∫ x, f i x :=
  integral_finset_sum s fun i _ => (a i).2
lemma imono (h : ∀ x, f x ≤ g x) (a : BI f) (b : BI g) : ∫ x, f x ≤ ∫ x, g x := integral_mono a.2 b.2 h
end
lemma icg {E : Type*} [MeasurableSpace E] {μ : Measure E} {f g : E → ℝ} (h : ∀ x, f x = g x) : ∫ x, f x ∂μ = ∫ x, g x ∂μ := by simp [h]
lemma scg {ι : Type*} {s : Finset ι} {f g : ι → ℝ} (h : ∀ x, f x = g x) : ∑ x ∈ s, f x = ∑ x ∈ s, g x := by simp [h]
macro "fp" : tactic => `(tactic| (intros; fun_prop))
macro "ilin" l:(Lean.Parser.Tactic.location)? : tactic => `(tactic| simp (disch := fp) only [iadd, isub, isum, integral_const_mul] $(l)?)
macro "scg" : tactic => `(tactic| repeat (refine scg fun _ => ?_))
macro "sring" : tactic => `(tactic| (simp only [mul_sum, sum_mul, sum_div, ← sum_add_distrib, ← sum_sub_distrib, ← sum_neg_distrib] <;> scg <;> ring))
lemma BI.pi {ι E : Type*} [Fintype ι] [TopologicalSpace E] [MeasureSpace E] [SigmaFinite (volume : Measure E)] {f : ι → E → ℝ} (a : ∀ i, BI (f i)) :
    BI fun x : ι → E => ∏ i, f i (x i) :=
  ⟨BC.prod _ fun i _ => (a i).1.cmp (continuous_apply i), Integrable.fintype_prod fun i => (a i).2⟩

lemma Vr_anti {t o a b : ℝ} (ht : 0 < t) (ho : 0 < o) (ha : 0 ≤ a) (h : a ≤ b) : Vr t o b ≤ Vr t o a := by
  have hb := ha.trans h
  --> hb : 0 ≤ b
  have h1 : √a / √(a+o^2) ≤ √b / √(b+o^2) := by
    rw [← Real.sqrt_div ha, ← Real.sqrt_div hb]; apply Real.sqrt_le_sqrt
    --> ⊢ a / (a + o ^ 2) ≤ b / (b + o ^ 2)
    rw [div_le_div_iff₀ (by positivity) (by positivity)]; /-> ⊢ a * (b + o ^ 2) ≤ b * (a + o ^ 2) -/ nlinarith [sq_nonneg o]
  have h2 : 0 ≤ 1 - √b / √(b+o^2) := by
    rw [sub_nonneg, div_le_one (by positivity)]; apply Real.sqrt_le_sqrt; /-> ⊢ b ≤ b + o ^ 2 -/ nlinarith
  simp only [Vr]; refine add_le_add (by gcongr) ?_; /-> ⊢ (1 - √b / √(b + o ^ 2)) ^ 2 / (2 * t) ≤ (1 - √a / √(a + o ^ 2)) ^ 2 / (2 * t) -/ gcongr (1 - ?_)^2 / _
lemma bcVr {E : Type*} [TopologicalSpace E] {s : E → ℝ} (c : Continuous s) (h : ∀ x, 0 ≤ s x) {t o : ℝ} (ht : 0 < t) (ho : 0 < o) : BC fun x => Vr t o (s x) := by
  refine ⟨by simp only [Vr]; fun_prop (disch := intro x; have := h x; positivity), Vr t o 0, fun x => ?_⟩
  --> x : E  ⊢ |(fun x => Vr t o (s x)) x| ≤ Vr t o 0
  rw [abs_of_nonneg (by simp only [Vr]; positivity)]; /-> ⊢ (fun x => Vr t o (s x)) x ≤ Vr t o 0 -/ exact Vr_anti ht ho le_rfl (h x)
lemma bcq {E : Type*} [TopologicalSpace E] {s : E → ℝ} (c : Continuous s) (h : ∀ x, 0 ≤ s x) {o : ℝ} (ho : 0 < o) : BC fun x => 1 / √(s x + o^2) := by
  refine ⟨by fun_prop (disch := intro x; have := h x; positivity), 1/√(0+o^2), fun x => ?_⟩
  --> x : E  ⊢ |(fun x => 1 / √(s x + o ^ 2)) x| ≤ 1 / √(0 + o ^ 2)
  rw [abs_of_nonneg (by positivity)]; dsimp only; gcongr; /-> ⊢ 0 ≤ s x -/ exact h x
section
variable {E : Type*} [NormedAddCommGroup E] [NormedSpace ℝ E] {v : E} {f g f' g' : E → ℝ}
def HD (v : E) (f f' : E → ℝ) : Prop := ∀ x, HasDerivAt (fun t : ℝ => f (x + t • v)) (f' x) 0
lemma HD.cg (a : HD v f f') (h : ∀ x, f' x = g' x) : HD v f g' := funext h ▸ a
lemma HD.mul (a : HD v f f') (b : HD v g g') : HD v (fun x => f x * g x) (fun x => f' x * g x + f x * g' x) :=
  fun x => ((a x).mul (b x)).congr_deriv (by simp)
lemma HD.sum {ι : Type*} (s : Finset ι) (c : ι → ℝ) {f f' : ι → E → ℝ} (a : ∀ i, HD v (f i) (f' i)) :
    HD v (fun x => ∑ i ∈ s, c i * f i x) (fun x => ∑ i ∈ s, c i * f' i x) :=
  fun x => HasDerivAt.fun_sum fun i _ => (a i x).const_mul _
lemma HD.fd (a : Differentiable ℝ f) : HD v f (fun x => fderiv ℝ f x v) := fun x => (a x).hasFDerivAt.hasLineDerivAt v
variable [MeasureSpace E] [BorelSpace E] [FiniteDimensional ℝ E] [(volume : Measure E).IsAddHaarMeasure]
lemma ibp (a : HD v f f') (b : HD v g g') (h1 : BC f) (h2 : BC f') (h3 : BI g) (h4 : BI g') : ∫ x, (f' x * g x + f x * g' x) = 0 := by
  have := integral_bilinear_hasLineDerivAt_right_eq_neg_left_of_integrable (μ := volume) (B := ContinuousLinearMap.mul ℝ ℝ) (f := f) (f' := f') (g := g) (g' := g') (v := v)
    (BI.mul h2 h3).2 (BI.mul h1 h4).2 (BI.mul h1 h3).2 (fun x _ => a x) (fun x _ => b x)
  --> this : ∫ (x : E), ((ContinuousLinearMap.mul ℝ ℝ) (f x)) (g' x) = -∫ (x : E), ((ContinuousLinearMap.mul ℝ ℝ) (f' x)) (g x)
  simp at this; ilin; /-> this : ∫ (x : E), f x * g' x = -∫ (x : E), f' x * g x  ⊢ (∫ (x : E), f' x * g x) + ∫ (x : E), f x * g' x = 0 -/ linarith
def Ok (e : Fin 3 → E) (u : E → ℝ) (d : Fin 3 → E → ℝ) : Prop := BI u ∧ (∀ k, BI (d k)) ∧ ∀ k, HD (e k) u (d k)
lemma hardy {e : Fin 3 → E} {u d} (ok : Ok e u d) (y : Fin 3 → E → ℝ) (yc : ∀ k, Continuous (y k))
    (hy : ∀ k l x (t : ℝ), y l (x + t • e k) = y l x + t * if l = k then 1 else 0) {t o ε : ℝ} (ht : 0 < t) (he : 0 < ε) (ho : ε ≤ o) :
    ∫ x, 1 / √(∑ k, y k x ^ 2 + ε^2) * u x ^ 2 ≤ t/2 * (∑ k, ∫ x, d k x ^ 2) + ∫ x, Vr t o (∑ k, y k x ^ 2) * u x ^ 2 := by
  obtain ⟨hu, hd, hD⟩ := ok
  --> hu : BI u;  hd : ∀ (k : Fin 3), BI (d k);  hD : ∀ (k : Fin 3), HD (e k) u (d k)
  have o0 := he.trans_le ho
  --> o0 : 0 < o
  have key (o : ℝ) (ho : 0 < o) : ∃ F : E → ℝ, BI F ∧ ∫ x, F x = 0 ∧ ∀ x, F x =
      (1 / √(∑ k, y k x ^ 2 + o^2) + o^2 / (2 * √(∑ k, y k x ^ 2 + o^2)^3)) * u x ^ 2 + 1 / √(∑ k, y k x ^ 2 + o^2) * u x * ∑ k, y k x * d k x := by
    obtain ⟨q, hq⟩ : ∃ q : E → ℝ, q = fun x => √(∑ k, y k x ^ 2 + o^2) := ⟨_, rfl⟩
    have q0 x : 0 < q x := by rw [hq]; /-> ⊢ 0 < (fun x => √(∑ k, y k x ^ 2 + o ^ 2)) x -/ positivity
    have q2 x : q x ^ 2 = ∑ k, y k x ^ 2 + o^2 := by rw [hq]; /-> ⊢ (fun x => √(∑ k, y k x ^ 2 + o ^ 2)) x ^ 2 = ∑ k, y k x ^ 2 + o ^ 2 -/ exact Real.sq_sqrt (by positivity)
    have hq' x : √(∑ k, y k x ^ 2 + o^2) = q x := by rw [hq]
    have b1 : BC fun x => 1 / q x := by rw [hq]; /-> ⊢ BC fun x => 1 / (fun x => √(∑ k, y k x ^ 2 + o ^ 2)) x -/ exact bcq (by fp) (fun x => by positivity) ho
    have b2 k : BC fun x => y k x / q x := ⟨(yc k).div (by rw [hq]; fp) fun x => (q0 x).ne', 1, fun x => by
      --> k : Fin 3;  x : E  ⊢ |(fun x => y k x / q x) x| ≤ 1
      rw [abs_div, abs_of_pos (q0 x), div_le_one (q0 x), hq]; apply Real.abs_le_sqrt
      --> ⊢ y k x ^ 2 ≤ ∑ k, y k x ^ 2 + o ^ 2
      exact le_add_of_le_of_nonneg (single_le_sum (f := fun k => y k x ^ 2) (fun _ _ => sq_nonneg _) (mem_univ k)) (sq_nonneg _)⟩
    have b3 k := b1.mul ((BC.const 1).sub ((b2 k).pow 2))
    --> b3 : ∀ (k : Fin 3), BC fun x => 1 / q x * (1 - (y k x / q x) ^ 2)
    have D k : HD (e k) (fun x => y k x / q x) (fun x => 1 / q x * (1 - (y k x / q x)^2)) := fun x => by
      --> k : Fin 3;  x : E
      --> ⊢ HasDerivAt (fun t => (fun x => y k x / q x) (x + t • e k)) ((fun x => 1 / q x * (1 - (y k x / q x) ^ 2)) x) 0
      have a l := (hasDerivAt_mul_const (x := (0:ℝ)) (if l = k then (1:ℝ) else 0)).const_add (y l x)
      --> a : ∀ (l : Fin 3), HasDerivAt (fun x_1 => y l x + x_1 * if l = k then 1 else 0) (if l = k then 1 else 0) 0
      have b := (a k).fun_div (((HasDerivAt.fun_sum (u := univ) fun l _ => (a l).fun_pow 2).add_const (o^2)).sqrt (by positivity)) (by positivity)
      simp only [← hq', hy, if_true] at b ⊢
      --> b : HasDerivAt (fun y_1 => (y k x + y_1 * 1) / √(∑ i, (y i x + y_1 * if i = k then 1 else 0) ^ 2 + o ^ 2)) ((1 * √(∑ i, (y i x + 0 * if i = k then 1 else 0) ^ 2 + o ^ 2) - (y k x + 0 * 1) * ((∑ i, ↑2 * (y i x + 0 * if i = k then 1 else 0) ^ (2 - 1) * if i = k then 1 else 0) / (2 * √(∑ i, (y i x + 0 * if i = k then 1 else 0) ^ 2 + o ^ 2)))) / √(∑ i, (y i x + 0 * if i = k then 1 else 0) ^ 2 + o ^ 2) ^ 2) 0
      --> ⊢ HasDerivAt (fun t => (y k x + t * 1) / √(∑ x_1, (y x_1 x + t * if x_1 = k then 1 else 0) ^ 2 + o ^ 2)) (1 / √(∑ k, y k x ^ 2 + o ^ 2) * (1 - (y k x / √(∑ k, y k x ^ 2 + o ^ 2)) ^ 2)) 0
      refine b.congr_deriv ?_
      --> ⊢ (1 * √(∑ i, (y i x + 0 * if i = k then 1 else 0) ^ 2 + o ^ 2) - (y k x + 0 * 1) * ((∑ i, ↑2 * (y i x + 0 * if i = k then 1 else 0) ^ (2 - 1) * if i = k then 1 else 0) / (2 * √(∑ i, (y i x + 0 * if i = k then 1 else 0) ^ 2 + o ^ 2)))) / √(∑ i, (y i x + 0 * if i = k then 1 else 0) ^ 2 + o ^ 2) ^ 2 = 1 / √(∑ k, y k x ^ 2 + o ^ 2) * …
      have := q0 x
      --> this : 0 < q x
      simp [hq']; /-> ⊢ (q x - y k x * (2 * y k x / (2 * q x))) / q x ^ 2 = (q x)⁻¹ * (1 - (y k x / q x) ^ 2) -/ field_simp
    have b4 k : BI fun x => d k x * u x + u x * d k x := by fp
    have b5 k := (BI.mul (b3 k) (BI.mul hu.1 hu)).add (BI.mul (b2 k) (b4 k))
    --> b5 : ∀ (k : Fin 3), BI fun x => 1 / q x * (1 - (y k x / q x) ^ 2) * (u x * u x) + y k x / q x * (d k x * u x + u x * d k x)
    refine ⟨_, BI.mul (BC.const (1/2)) (BI.sum univ fun k _ => b5 k), ?_, fun x => ?_⟩
    --> ⊢ ∫ (x : E), 1 / 2 * ∑ i, (1 / q x * (1 - (y i x / q x) ^ 2) * (u x * u x) + y i x / q x * (d i x * u x + u x * d i x)) = 0
    · rw [integral_const_mul, isum _ b5, sum_eq_zero fun k _ => ibp (D k) ((hD k).mul (hD k)) (b2 k) (b3 k) (BI.mul hu.1 hu) (b4 k), mul_zero]
    --> x : E
    --> ⊢ 1 / 2 * ∑ i, (1 / q x * (1 - (y i x / q x) ^ 2) * (u x * u x) + y i x / q x * (d i x * u x + u x * d i x)) = …
    · have := q0 x
      --> this : 0 < q x
      rw [hq', show o^2 = q x^2 - ∑ k, y k x ^ 2 by linarith [q2 x]]; simp only [Fin.sum_univ_three]; field_simp; /-> ⊢ u x * ((q x ^ 2 - y 0 x ^ 2) * u x + q x ^ 2 * y 0 x * d 0 x * (1 + 1) + (u x * (q x ^ 2 - y 1 x ^ 2) + q x ^ 2 * (1 + 1) * y 1 x * d 1 x) + (u x * (q x ^ 2 - y 2 x ^ 2) + q x ^ 2 * (1 + 1) * y 2 x * d 2 x)) = u x * (u x * (2 * q x ^ 2 + (q x ^ 2 - (y 0 x ^ 2 + y 1 x ^ 2 + y 2 x ^ 2))) + 2 * q x ^ 2 * (y 0 x * d 0 x + y 1 x * d 1 x + y 2 x * d 2 x)) -/ ring
  obtain ⟨F, F1, F2, F3⟩ := key ε he
  --> F : E → ℝ;  F1 : BI F;  F2 : ∫ (x : E), F x = 0
  --> F3 : ∀ (x : E), F x = (1 / √(∑ k, y k x ^ 2 + ε ^ 2) + ε ^ 2 / (2 * √(∑ k, y k x ^ 2 + ε ^ 2) ^ 3)) * u x ^ 2 + 1 / √(∑ k, y k x ^ 2 + ε ^ 2) * u x * ∑ k, y k x * d k x
  obtain ⟨G, G1, G2, G3⟩ := key o o0
  --> G : E → ℝ;  G1 : BI G;  G2 : ∫ (x : E), G x = 0
  --> G3 : ∀ (x : E), G x = (1 / √(∑ k, y k x ^ 2 + o ^ 2) + o ^ 2 / (2 * √(∑ k, y k x ^ 2 + o ^ 2) ^ 3)) * u x ^ 2 + 1 / √(∑ k, y k x ^ 2 + o ^ 2) * u x * ∑ k, y k x * d k x
  have v := BI.mul (bcVr (s := fun x => ∑ k, y k x ^ 2) (by fp) (fun x => by positivity) ht o0) hu.sq
  --> v : BI fun x => Vr t o (∑ k, y k x ^ 2) * u x ^ 2
  have w := BI.mul (bcq (s := fun x => ∑ k, y k x ^ 2) (by fp) (fun x => by positivity) he) hu.sq
  --> w : BI fun x => 1 / √(∑ k, y k x ^ 2 + ε ^ 2) * u x ^ 2
  have z : BI fun x => t/2 * ∑ k, d k x ^ 2 + (F x - G x) := by fp
  refine (imono (fun x => ?_) w (z.add v)).trans (by rw [iadd z v]; ilin; /-> ⊢ (t / 2 * ∑ i, ∫ (x : E), d i x ^ 2) + ((∫ (x : E), F x) - ∫ (x : E), G x) + … ≤ (t / 2 * ∑ i, ∫ (x : E), d i x ^ 2) + ∫ (x : E), Vr t o (∑ k, y k x ^ 2) * u x ^ 2 -/ simp [F2, G2])
  --> x : E  ⊢ … ≤ t / 2 * ∑ k, d k x ^ 2 + (F x - G x) + Vr t o (∑ k, y k x ^ 2) * u x ^ 2
  rw [F3, G3]; simp only [Vr]
  set s := ∑ k, y k x ^ 2 with hs
  --> ⊢ 1 / √(s + ε ^ 2) * u x ^ 2 ≤ t / 2 * ∑ k, d k x ^ 2 + ((1 / √(s + ε ^ 2) + ε ^ 2 / (2 * √(s + ε ^ 2) ^ 3)) * u x ^ 2 + 1 / √(s + ε ^ 2) * u x * ∑ k, y k x * d k x - ((1 / √(s + o ^ 2) + o ^ 2 / (2 * √(s + o ^ 2) ^ 3)) * u x ^ 2 + 1 / √(s + o ^ 2) * u x * ∑ k, y k x * d k x)) + (1 / √(s + o ^ 2) + o ^ 2 / (2 * √(s + o ^ 2) ^ 3) + (1 - √s / √(s + o ^ 2)) ^ 2 / (2 * t)) * u x ^ 2
  have s0 : 0 ≤ s := by positivity
  set a := 1 / √(s+ε^2) with ha
  --> ⊢ a * u x ^ 2 ≤ t / 2 * ∑ k, d k x ^ 2 + ((a + ε ^ 2 / (2 * √(s + ε ^ 2) ^ 3)) * u x ^ 2 + a * u x * ∑ k, y k x * d k x - …) + …
  set b := 1 / √(s+o^2) with hb
  --> ⊢ a * u x ^ 2 ≤ t / 2 * ∑ k, d k x ^ 2 + (… - ((b + o ^ 2 / (2 * √(s + o ^ 2) ^ 3)) * u x ^ 2 + b * u x * ∑ k, y k x * d k x)) + (b + o ^ 2 / (2 * √(s + o ^ 2) ^ 3) + …) * u x ^ 2
  have h1 : 0 ≤ a - b := by rw [sub_nonneg, ha, hb]; /-> ⊢ 1 / √(s + o ^ 2) ≤ 1 / √(s + ε ^ 2) -/ gcongr
  have h2 : √s * a ≤ 1 := by rw [ha, mul_one_div, div_le_one (by positivity)]; apply Real.sqrt_le_sqrt; /-> ⊢ s ≤ s + ε ^ 2 -/ nlinarith
  have h3 : (√s * (a-b))^2 / (2*t) * u x^2 ≤ (1 - √s / √(s+o^2))^2 / (2*t) * u x^2 := by
    gcongr; rw [← mul_one_div]; /-> ⊢ √s * (a - b) ≤ 1 - √s * (1 / √(s + o ^ 2)) -/ linarith
  rw [mul_pow, Real.sq_sqrt s0] at h3
  --> h3 : s * (a - b) ^ 2 / (2 * t) * u x ^ 2 ≤ (1 - √s / √(s + o ^ 2)) ^ 2 / (2 * t) * u x ^ 2
  have h4 : 0 ≤ s * (a-b)^2 / (2*t) * u x^2 + t/2 * ∑ k, d k x ^ 2 + (a-b) * u x * ∑ k, y k x * d k x := by
    have : 0 ≤ (∑ k, (t * d k x + (a-b) * u x * y k x)^2) / (2*t) := by positivity
    refine this.trans_eq ?_
    --> ⊢ (∑ k, (t * d k x + (a - b) * u x * y k x) ^ 2) / (2 * t) = …
    clear_value a b; rw [hs]; simp only [Fin.sum_univ_three]; field_simp; /-> ⊢ (t * d 0 x + (a - b) * u x * y 0 x) ^ 2 + (t * d 1 x + (a - b) * u x * y 1 x) ^ 2 + (t * d 2 x + (a - b) * u x * y 2 x) ^ 2 = (a - b) ^ 2 * u x ^ 2 * (y 0 x ^ 2 + y 1 x ^ 2 + y 2 x ^ 2) + t ^ 2 * (d 0 x ^ 2 + d 1 x ^ 2 + d 2 x ^ 2) + t * (a - b) * u x * 2 * (d 0 x * y 0 x + d 1 x * y 1 x + d 2 x * y 2 x) -/ ring
  have h5 : 0 ≤ ε^2 / (2 * √(s+ε^2)^3) * u x^2 := by positivity
  linarith
lemma hardy2 {e : Fin 3 → E} {u d} (ok : Ok e u d) (y : E → Space) (yc : Continuous y)
    (hy : ∀ k x (t : ℝ), y (x + t • e k) = y x + t • EuclideanSpace.single k 1) {t : ℝ} (ht : 0 < t) :
    Integrable (fun x => 1 / ‖y x‖ * u x ^ 2) ∧
    ∫ x, 1 / ‖y x‖ * u x ^ 2 ≤ t/2 * (∑ k, ∫ x, d k x ^ 2) + ∫ x, Vr t t (‖y x‖^2) * u x ^ 2 := by
  set B := t/2 * (∑ k, ∫ x, d k x ^ 2) + ∫ x, Vr t t (‖y x‖^2) * u x ^ 2 with hB
  --> ⊢ Integrable (fun x => 1 / ‖y x‖ * u x ^ 2) volume ∧ ∫ (x : E), 1 / ‖y x‖ * u x ^ 2 ≤ B
  have hu := ok.1
  --> hu : BI u
  have uc := hu.cont
  --> uc : Continuous u
  let f (n : ℕ) x := 1 / √(‖y x‖^2 + (t * (1/(n+1)))^2) * u x^2
  have fi n : BI (f n) := BI.mul (bcq (by fp) (fun x => by positivity) (by positivity)) hu.sq
  have f0 n x : 0 ≤ f n x := by positivity
  have fb n : ∫ x, f n x ≤ B := by
    simp only [f, hB, EuclideanSpace.real_norm_sq_eq]
    --> ⊢ ∫ (x : E), 1 / √(∑ x_1, (y x).ofLp x_1 ^ 2 + (t * (1 / (↑n + 1))) ^ 2) * u x ^ 2 ≤ (t / 2 * ∑ k, ∫ (x : E), d k x ^ 2) + ∫ (x : E), Vr t t (∑ x_1, (y x).ofLp x_1 ^ 2) * u x ^ 2
    exact hardy ok (fun k x => y x k) (by fp) (by intros; simp [hy]) ht (by positivity) (mul_le_of_le_one_right ht.le (by rw [div_le_one (by positivity)]; /-> ⊢ 1 ≤ ↑n + 1 -/ simp))
  have : ∫⁻ x, ENNReal.ofReal (1 / ‖y x‖ * u x ^ 2) ≤ ENNReal.ofReal B := by
    refine le_trans (lintegral_mono fun x => ?_) ((lintegral_liminf_le (u := Filter.atTop) fun n => (fi n).cont.measurable.ennreal_ofReal).trans ?_)
    --> x : E
    --> ⊢ ENNReal.ofReal (1 / ‖y x‖ * u x ^ 2) ≤ Filter.liminf (fun i => ENNReal.ofReal (f i x)) Filter.atTop
    · by_cases h : ‖y x‖ = 0
      --> h : ‖y x‖ = 0
      · simp [h]
      --> h : ¬‖y x‖ = 0
      refine (ENNReal.tendsto_ofReal ?_).liminf_eq.ge
      --> ⊢ Filter.Tendsto (fun i => f i x) Filter.atTop (nhds (1 / ‖y x‖ * u x ^ 2))
      have := (tendsto_const_nhds (x := (1:ℝ)).div ((((tendsto_one_div_add_atTop_nhds_zero_nat (𝕜 := ℝ)).const_mul t).pow 2).const_add (‖y x‖^2)).sqrt (by simpa using h)).mul_const (u x^2)
      --> this : Filter.Tendsto (fun x_1 => ((fun x => 1) / fun x_2 => √(‖y x‖ ^ 2 + (t * (1 / (↑x_2 + 1))) ^ 2)) x_1 * u x ^ 2) Filter.atTop (nhds (1 / √(‖y x‖ ^ 2 + (t * 0) ^ 2) * u x ^ 2))
      simpa [f] using this
    --> ⊢ Filter.liminf (fun i => ∫⁻ (a : E), ENNReal.ofReal (f i a)) Filter.atTop ≤ ENNReal.ofReal B
    · refine Filter.liminf_le_of_frequently_le' (.of_forall fun n => ?_)
      --> n : ℕ  ⊢ ∫⁻ (a : E), ENNReal.ofReal (f n a) ≤ ENNReal.ofReal B
      rw [← ofReal_integral_eq_lintegral_ofReal (fi n).2 (.of_forall (f0 n))]; /-> ⊢ ENNReal.ofReal (∫ (x : E), f n x) ≤ ENNReal.ofReal B -/ exact ENNReal.ofReal_le_ofReal (fb n)
  have p : 0 ≤ᵐ[volume] fun x => 1 / ‖y x‖ * u x ^ 2 := .of_forall fun x => by dsimp; /-> x : E  ⊢ 0 ≤ 1 / ‖y x‖ * u x ^ 2 -/ positivity
  have m : AEStronglyMeasurable (fun x => 1 / ‖y x‖ * u x ^ 2) := ((measurable_const.div yc.norm.measurable).mul (uc.pow 2).measurable).aestronglyMeasurable
  refine ⟨⟨m, (hasFiniteIntegral_iff_ofReal p).2 (this.trans_lt ENNReal.ofReal_lt_top)⟩, ?_⟩
  --> ⊢ ∫ (x : E), 1 / ‖y x‖ * u x ^ 2 ≤ B
  rw [integral_eq_lintegral_of_nonneg_ae p m]
  --> ⊢ (∫⁻ (a : E), ENNReal.ofReal (1 / ‖y a‖ * u a ^ 2)).toReal ≤ B
  exact ENNReal.toReal_le_of_le_ofReal ((integral_nonneg (f0 0)).trans (fb 0)) this
end
def ee (k : Fin 3) : Space := EuclideanSpace.single k 1
lemma ispace (f : Space → ℝ) : ∫ x, f x = ∫ x : Fin 3 → ℝ, f (WithLp.toLp 2 x) :=
  ((PiLp.volume_preserving_toLp (Fin 3)).integral_comp (MeasurableEquiv.toLp 2 _).measurableEmbedding f).symm
lemma g1e {p : ℝ} (h : 0 < p) (b x : ℝ) : g1 p b x = Real.exp (b^2/p) * Real.exp (-p * (x-b/p)^2) := by
  rw [g1, ← Real.exp_add]; congr 1; field_simp; /-> ⊢ x * p * (2 * b - x * p) = b ^ 2 + -(x * p - b) ^ 2 -/ ring
@[fun_prop] lemma g1c (p b : ℝ) : Continuous (g1 p b) := by unfold g1; /-> ⊢ Continuous fun x => Real.exp (2 * b * x - p * x ^ 2) -/ fp
lemma g1d (p b x : ℝ) : HasDerivAt (g1 p b) (2*(b-p*x) * g1 p b x) x :=
  (((hasDerivAt_id' x).const_mul (2*b)).fun_sub ((hasDerivAt_pow 2 x).const_mul p)).exp.congr_deriv (by simp [g1]; /-> ⊢ Real.exp (2 * b * x - p * x ^ 2) * (2 * b - p * (2 * x)) = 2 * (b - p * x) * Real.exp (2 * b * x - p * x ^ 2) -/ ring)
lemma g1b {p : ℝ} (h : 0 < p) (b : ℝ) (n : ℕ) : BI fun x => (x-b/p)^n * g1 p b x := by
  have : BI fun x : ℝ => x^n * Real.exp (-p*x^2) := by
    refine ⟨⟨by fp, n.factorial * Real.exp (1/(4*p)), fun x => ?_⟩, by simpa using integrable_rpow_mul_exp_neg_mul_sq h (s := n) (by linarith [n.cast_nonneg (α := ℝ)])⟩
    --> x : ℝ  ⊢ |(fun x => x ^ n * Real.exp (-p * x ^ 2)) x| ≤ ↑n.factorial * Real.exp (1 / (4 * p))
    have := Real.pow_div_factorial_le_exp _ (abs_nonneg x) n
    --> this : |x| ^ n / ↑n.factorial ≤ Real.exp |x|
    rw [div_le_iff₀' (by positivity)] at this
    --> this : |x| ^ n ≤ ↑n.factorial * Real.exp |x|
    rw [abs_mul, abs_pow, Real.abs_exp]; grw [this]; rw [mul_assoc, ← Real.exp_add]; gcongr
    --> ⊢ |x| + -p * x ^ 2 ≤ 1 / (4 * p)
    rw [le_div_iff₀ (by positivity), ← sq_abs x]; /-> ⊢ (|x| + -p * |x| ^ 2) * (4 * p) ≤ 1 -/ nlinarith [sq_nonneg (2*p* |x|-1)]
  exact (BI.mul (BC.const (Real.exp (b^2/p))) ⟨this.1.cmp (continuous_sub_right (b/p)), this.2.comp_sub_right (b/p)⟩).cg fun x => by rw [g1e h]; /-> x : ℝ  ⊢ (x - b / p) ^ n * (Real.exp (b ^ 2 / p) * Real.exp (-p * (x - b / p) ^ 2)) = Real.exp (b ^ 2 / p) * ((x - b / p) ^ n * Real.exp (-p * (x - b / p) ^ 2)) -/ ring
def Mo (p b : ℝ) (f : ℝ → ℝ) (m : ℝ) : Prop := BI (fun x => f x * g1 p b x) ∧ ∫ x, f x * g1 p b x = m * (Real.exp (b^2/p) * √(Real.pi/p))
lemma mo4 {p b m : ℝ} {f} (h : 0 < p) (a0 a1 a2 a3 a4 : ℝ) (hf : ∀ x, f x = a0 + a1*(x-b/p) + a2*(x-b/p)^2 + a3*(x-b/p)^3 + a4*(x-b/p)^4)
    (hm : m = a0 + a2/(2*p) + 3*a4/(4*p^2)) : Mo p b f m := by
  obtain ⟨F, hF⟩ : ∃ F : ℕ → ℝ → ℝ, F = fun n x => (x-b/p)^n * g1 p b x := ⟨_, rfl⟩
  have B n : BI (F n) := hF ▸ g1b h b n
  have r (n : ℕ) : ∫ x, F (n+1) x = n / (2*p) * ∫ x, F (n-1) x := by
    have := integral_eq_zero_of_hasDerivAt_of_integrable (f := F n) (f' := fun x => n * F (n-1) x - 2*p * F (n+1) x) (fun x => by
      --> x : ℝ  ⊢ HasDerivAt (F n) (↑n * F (n - 1) x - 2 * p * F (n + 1) x) x
      rw [hF]; exact ((((hasDerivAt_id' x).sub_const (b/p)).fun_pow n).fun_mul (g1d p b x)).congr_deriv (by simp only [pow_succ]; field_simp; ring)) (BI.int (by fp)) (B n).2
    --> this : ∫ (x : ℝ), ↑n * F (n - 1) x - 2 * p * F (n + 1) x = 0
    ilin at this; field_simp; /-> this : (↑n * ∫ (a : ℝ), F (n - 1) a) - 2 * p * ∫ (a : ℝ), F (n + 1) a = 0  ⊢ (∫ (x : ℝ), F (n + 1) x) * 2 * p = ↑n * ∫ (x : ℝ), F (n - 1) x -/ linarith
  have z : ∫ x, F 0 x = Real.exp (b^2/p) * √(Real.pi/p) := by
    simp only [hF, pow_zero, one_mul, g1e h, integral_const_mul]
    --> ⊢ Real.exp (b ^ 2 / p) * ∫ (a : ℝ), Real.exp (-p * (a - b / p) ^ 2) = Real.exp (b ^ 2 / p) * √(Real.pi / p)
    rw [integral_sub_right_eq_self (fun x => Real.exp (-p*x^2)), integral_gaussian]
  have e x : f x * g1 p b x = a0 * F 0 x + a1 * F 1 x + a2 * F 2 x + a3 * F 3 x + a4 * F 4 x := by simp only [hf, hF]; /-> ⊢ (a0 + a1 * (x - b / p) + a2 * (x - b / p) ^ 2 + a3 * (x - b / p) ^ 3 + a4 * (x - b / p) ^ 4) * g1 p b x = a0 * ((x - b / p) ^ 0 * g1 p b x) + a1 * ((x - b / p) ^ 1 * g1 p b x) + a2 * ((x - b / p) ^ 2 * g1 p b x) + a3 * ((x - b / p) ^ 3 * g1 p b x) + a4 * ((x - b / p) ^ 4 * g1 p b x) -/ ring
  simp only [Mo, e]; refine ⟨by fp, ?_⟩
  --> ⊢ ∫ (x : ℝ), a0 * F 0 x + a1 * F 1 x + a2 * F 2 x + a3 * F 3 x + a4 * F 4 x = m * (Real.exp (b ^ 2 / p) * √(Real.pi / p))
  ilin; rw [← z, hm]; simp [r]; field_simp; /-> ⊢ (∫ (a : ℝ), F 0 a) * (p * 2 * (a0 * p * 2 + a2) + a4 * 3) * 4 = (∫ (a : ℝ), F 0 a) * 2 * (p * (a0 * p * 2 + a2) * 4 + 2 * a4 * 3) -/ ring
def l1 (q c x : ℝ) := 2*q - 4*(c-q*x)^2
lemma mo0 {p : ℝ} (h : 0 < p) (b) : Mo p b (fun _ => 1) 1 := mo4 h 1 0 0 0 0 (by simp) (by simp)
lemma mo1 {p : ℝ} (h : 0 < p) (b q c) : Mo p b (l1 q c) (m1 p b q c) :=
  mo4 h (l1 q c (b/p)) (8*q*(c-q*b/p)) (-4*q^2) 0 0 (fun x => by unfold l1; ring) (by unfold l1 m1; /-> ⊢ 2 * q - 4 * ((c - q * b / p) ^ 2 + q ^ 2 / (2 * p)) = 2 * q - 4 * (c - q * (b / p)) ^ 2 + -4 * q ^ 2 / (2 * p) + 3 * 0 / (4 * p ^ 2) -/ ring)
lemma mo2 {p : ℝ} (h : 0 < p) (b q c r d) : Mo p b (fun x => l1 q c x * l1 r d x) (m1 p b q c * m1 p b r d + m2 p b q c r d) :=
  let A := l1 q c (b/p); let B := 8*q*(c-q*b/p); let C := -4*q^2
  let D := l1 r d (b/p); let E := 8*r*(d-r*b/p); let F := -4*r^2
  mo4 h (A*D) (A*E+B*D) (A*F+B*E+C*D) (B*F+C*E) (C*F) (fun x => by simp only [A,B,C,D,E,F,l1]; ring) (by simp only [A,B,C,D,E,F,l1,m1,m2]; ring)
def GG (v : ℕ → ℝ) (x : Space) : ℝ := Real.exp (-v 4) * ∏ k : Fin 3, g1 (v 3) (v k) (x k)
def JJ (v : ℕ → ℝ) := I0 (v 0) (v 1) (v 2) (v 3) (v 4)
lemma GGe (v x) : GG v x = Real.exp (2*(v 0*x 0+v 1*x 1+v 2*x 2) - v 3*(x 0^2+x 1^2+x 2^2) - v 4) := by
  simp [GG, Fin.prod_univ_three, g1, ← Real.exp_add]; /-> ⊢ -v 4 + (2 * v 0 * x.ofLp 0 - v 3 * x.ofLp 0 ^ 2 + (2 * v 1 * x.ofLp 1 - v 3 * x.ofLp 1 ^ 2) + (2 * v 2 * x.ofLp 2 - v 3 * x.ofLp 2 ^ 2)) = … - v 4 -/ ring
lemma GGm (v w x) : GG (fun t => v t + w t) x = GG v x * GG w x := by simp only [GGe, ← Real.exp_add]; congr 1; /-> ⊢ 2 * ((v 0 + w 0) * x.ofLp 0 + (v 1 + w 1) * x.ofLp 1 + (v 2 + w 2) * x.ofLp 2) - (v 3 + w 3) * (x.ofLp 0 ^ 2 + x.ofLp 1 ^ 2 + x.ofLp 2 ^ 2) - (v 4 + w 4) = 2 * (v 0 * x.ofLp 0 + v 1 * x.ofLp 1 + v 2 * x.ofLp 2) - v 3 * (x.ofLp 0 ^ 2 + x.ofLp 1 ^ 2 + x.ofLp 2 ^ 2) - v 4 + (2 * (w 0 * x.ofLp 0 + w 1 * x.ofLp 1 + w 2 * x.ofLp 2) - w 3 * (x.ofLp 0 ^ 2 + x.ofLp 1 ^ 2 + x.ofLp 2 ^ 2) - w 4) -/ ring
lemma GG0 (x) : GG (fun _ => 0) x = 1 := by simp [GGe]
@[fun_prop] lemma GGc (v) : Continuous (GG v) := by unfold GG; /-> ⊢ Continuous fun x => Real.exp (-v 4) * ∏ k, g1 (v 3) (v ↑k) (x.ofLp k) -/ fp
lemma mo3 {v : ℕ → ℝ} (h : 0 < v 3) {f : Fin 3 → ℝ → ℝ} {m : Fin 3 → ℝ} (H : ∀ k : Fin 3, Mo (v 3) (v k) (f k) (m k)) :
    BI (fun x : Space => (∏ k, f k (x k)) * GG v x) ∧ ∫ x : Space, (∏ k, f k (x k)) * GG v x = JJ v * ∏ k, m k := by
  have e (x : Space) : (∏ k, f k (x k)) * GG v x = Real.exp (-v 4) * ∏ k : Fin 3, (f k (x k) * g1 (v 3) (v k) (x k)) := by rw [GG, prod_mul_distrib]; /-> ⊢ (∏ k, f k (x.ofLp k)) * (Real.exp (-v 4) * ∏ k, g1 (v 3) (v ↑k) (x.ofLp k)) = Real.exp (-v 4) * ((∏ x_1, f x_1 (x.ofLp x_1)) * ∏ x_1, g1 (v 3) (v ↑x_1) (x.ofLp x_1)) -/ ring
  have b := BI.pi fun k => (H k).1
  --> b : BI fun x => ∏ i, f i (x i) * g1 (v 3) (v ↑i) (x i)
  simp only [e]
  --> ⊢ (BI fun x => Real.exp (-v 4) * ∏ x_1, f x_1 (x.ofLp x_1) * g1 (v 3) (v ↑x_1) (x.ofLp x_1)) ∧ ∫ (x : Space), Real.exp (-v 4) * ∏ x_1, f x_1 (x.ofLp x_1) * g1 (v 3) (v ↑x_1) (x.ofLp x_1) = JJ v * ∏ k, m k
  refine ⟨BI.mul (BC.const _) ⟨b.1.cmp (PiLp.continuous_ofLp 2 _), (PiLp.volume_preserving_ofLp (Fin 3)).integrable_comp_of_integrable b.2⟩, ?_⟩
  --> ⊢ ∫ (x : Space), Real.exp (-v 4) * ∏ x_1, f x_1 (x.ofLp x_1) * g1 (v 3) (v ↑x_1) (x.ofLp x_1) = JJ v * ∏ k, m k
  rw [integral_const_mul, ispace]; dsimp only
  --> ⊢ Real.exp (-v 4) * ∫ (x : Fin 3 → ℝ), ∏ x_1, f x_1 (x x_1) * g1 (v 3) (v ↑x_1) (x x_1) = JJ v * ∏ k, m k
  rw [integral_fintype_prod_volume_eq_prod (fun (k : Fin 3) x => f k x * g1 (v 3) (v k) x)]
  --> ⊢ Real.exp (-v 4) * ∏ i, ∫ (x : ℝ), f i x * g1 (v 3) (v ↑i) x = JJ v * ∏ k, m k
  simp only [(H _).2, Fin.prod_univ_three, JJ, I0, p32, PI, add_div, sub_eq_add_neg, Real.exp_add, ← pow_two]
  --> ⊢ Real.exp (-v 4) * (m 0 * (Real.exp (v ↑0 ^ 2 / v 3) * √(Real.pi / v 3)) * (m 1 * (Real.exp (v ↑1 ^ 2 / v 3) * √(Real.pi / v 3))) * (m 2 * (Real.exp (v ↑2 ^ 2 / v 3) * √(Real.pi / v 3)))) = Real.pi / v 3 * √(Real.pi / v 3) * (Real.exp (v 0 ^ 2 / v 3) * Real.exp (v 1 ^ 2 / v 3) * Real.exp (v 2 ^ 2 / v 3) * Real.exp (-v 4)) * (m 0 * m 1 * m 2)
  have := Real.sq_sqrt (show 0 ≤ Real.pi / v 3 by positivity)
  --> this : √(Real.pi / v 3) ^ 2 = Real.pi / v 3
  generalize √(Real.pi / v 3) = s at *
  --> s : ℝ;  this : s ^ 2 = Real.pi / v 3
  --> ⊢ Real.exp (-v 4) * (m 0 * (Real.exp (v ↑0 ^ 2 / v 3) * s) * (m 1 * (Real.exp (v ↑1 ^ 2 / v 3) * s)) * (m 2 * (Real.exp (v ↑2 ^ 2 / v 3) * s))) = Real.pi / v 3 * s * … * (m 0 * m 1 * m 2)
  rw [← this]; simp; /-> ⊢ Real.exp (-v 4) * (m 0 * (Real.exp (v 0 ^ 2 / v 3) * s) * (m 1 * (Real.exp (v 1 ^ 2 / v 3) * s)) * (m 2 * (Real.exp (v 2 ^ 2 / v 3) * s))) = s ^ 2 * s * … * (m 0 * m 1 * m 2) -/ ring
lemma GGi {v : ℕ → ℝ} (h : 0 < v 3) : BI (GG v) ∧ ∫ x, GG v x = JJ v := by simpa using mo3 h fun k => mo0 h (v k)
lemma moi {p b f m} (h : 0 < p) (c : Prop) [Decidable c] (H : Mo p b f m) : Mo p b (fun x => if c then f x else 1) (if c then m else 1) := by
  split_ifs; /-> h✝ : c  ⊢ Mo p b (fun x => f x) m -/ exacts [H, mo0 h b]
def Lp3 (a : ℕ → ℝ) (x : Space) := ∑ k : Fin 3, l1 (a 3) (a k) (x k)
@[fun_prop] lemma Lp3c (v) : Continuous (Lp3 v) := by unfold Lp3 l1; /-> ⊢ Continuous fun x => ∑ k, (2 * v 3 - 4 * (v ↑k - v 3 * x.ofLp k) ^ 2) -/ fp
lemma GGl1 {v : ℕ → ℝ} (h : 0 < v 3) (q c) (k : Fin 3) : BI (fun x : Space => l1 q c (x k) * GG v x) ∧ ∫ x : Space, l1 q c (x k) * GG v x = JJ v * m1 (v 3) (v k) q c := by
  simpa only [prod_ite_eq', mem_univ, if_true] using mo3 h fun l => moi h (l = k) (mo1 h (v l) q c)
lemma GGl {v : ℕ → ℝ} (h : 0 < v 3) (a) : BI (fun x => Lp3 a x * GG v x) ∧ ∫ x, Lp3 a x * GG v x = JJ v * ∑ k ∈ range 3, m1 (v 3) (v k) (a 3) (a k) := by
  simp only [Lp3, sum_mul, sum_range, mul_sum]
  --> ⊢ (BI fun x => ∑ i, l1 (a 3) (a ↑i) (x.ofLp i) * GG v x) ∧ ∫ (x : Space), ∑ i, l1 (a 3) (a ↑i) (x.ofLp i) * GG v x = ∑ i, JJ v * m1 (v 3) (v ↑i) (a 3) (a ↑i)
  exact ⟨BI.sum _ fun k _ => (GGl1 h _ _ k).1, (isum _ fun k => (GGl1 h _ _ k).1).trans (scg fun k => (GGl1 h _ _ k).2)⟩
lemma GGll {v : ℕ → ℝ} (h : 0 < v 3) (a b) : ∫ x, Lp3 a x * Lp3 b x * GG v x = JJ v *
    ((∑ k ∈ range 3, m1 (v 3) (v k) (a 3) (a k)) * (∑ k ∈ range 3, m1 (v 3) (v k) (b 3) (b k)) + ∑ k ∈ range 3, m2 (v 3) (v k) (a 3) (a k) (b 3) (b k)) := by
  have H (k l : Fin 3) := mo3 h (f := fun j x => (if j = k then l1 (a 3) (a j) x else 1) * (if j = l then l1 (b 3) (b j) x else 1))
    (m := fun j => (if j = k then m1 (v 3) (v j) (a 3) (a j) else 1) * (if j = l then m1 (v 3) (v j) (b 3) (b j) else 1) + if j = k then if j = l then m2 (v 3) (v j) (a 3) (a j) (b 3) (b j) else 0 else 0)
    (fun j => by split_ifs <;> simp [mo0 h, mo1 h, mo2 h])
  simp only [prod_mul_distrib, prod_ite_eq', mem_univ, if_true] at H
  --> H : ∀ (k l : Fin 3), (BI fun x => l1 (a 3) (a ↑k) (x.ofLp k) * l1 (b 3) (b ↑l) (x.ofLp l) * GG v x) ∧ ∫ (x : Space), l1 (a 3) (a ↑k) (x.ofLp k) * l1 (b 3) (b ↑l) (x.ofLp l) * GG v x = JJ v * ∏ k_1, (((if k_1 = k then m1 (v 3) (v ↑k_1) (a 3) (a ↑k_1) else 1) * if k_1 = l then m1 (v 3) (v ↑k_1) (b 3) (b ↑k_1) else 1) + if k_1 = k then if k_1 = l then m2 (v 3) (v ↑k_1) (a 3) (a ↑k_1) (b 3) (b ↑k_1) else 0 else 0)
  simp only [Lp3, sum_mul_sum univ]; simp only [sum_mul univ]
  --> ⊢ ∫ (x : Space), ∑ x_1, ∑ i, l1 (a 3) (a ↑x_1) (x.ofLp x_1) * l1 (b 3) (b ↑i) (x.ofLp i) * GG v x = …
  rw [isum _ fun k => BI.sum _ fun l _ => (H k l).1, scg fun k => isum _ fun l => (H k l).1]
  --> ⊢ ∑ x, ∑ i, ∫ (x_1 : PiLp 2 fun x => ℝ), l1 (a 3) (a ↑x) (x_1.ofLp x) * l1 (b 3) (b ↑i) (x_1.ofLp i) * GG v x_1 = …
  simp only [(H _ _).2]; simp [sum_range, Fin.sum_univ_three, Fin.prod_univ_three]; ring
def dG (v : ℕ → ℝ) (k : Fin 3) (x : Space) := 2*(v k - v 3 * x k) * GG v x
lemma hdx (k l) : HD (ee k) (fun x : Space => x l) (fun _ => if l = k then 1 else 0) := fun x => by
  --> ⊢ HasDerivAt (fun t => (fun x => x.ofLp l) (x + t • ee k)) ((fun x => if l = k then 1 else 0) x) 0
  simpa only [ee, PiLp.add_apply, PiLp.smul_apply, EuclideanSpace.single_apply, smul_eq_mul] using (hasDerivAt_mul_const (x := (0:ℝ)) (if l = k then (1:ℝ) else 0)).const_add (x l)
lemma GGd (v k) : HD (ee k) (GG v) (dG v k) := fun x => by
  --> ⊢ HasDerivAt (fun t => GG v (x + t • ee k)) (dG v k x) 0
  have a (l : Fin 3) := (g1d (v 3) (v l) _).comp 0 (hdx k l x)
  --> a : ∀ (l : Fin 3), HasDerivAt (g1 (v 3) (v ↑l) ∘ fun t => (fun x => x.ofLp l) (x + t • ee k)) (2 * (v ↑l - v 3 * (fun x => x.ofLp l) (x + 0 • ee k)) * g1 (v 3) (v ↑l) ((fun x => x.ofLp l) (x + 0 • ee k)) * (fun x => if l = k then 1 else 0) x) 0
  simp only [dG, GG, Fin.prod_univ_three]
  --> ⊢ HasDerivAt (fun t => Real.exp (-v 4) * (g1 (v 3) (v ↑0) ((x + t • ee k).ofLp 0) * g1 (v 3) (v ↑1) ((x + t • ee k).ofLp 1) * g1 (v 3) (v ↑2) ((x + t • ee k).ofLp 2))) (2 * (v ↑k - v 3 * x.ofLp k) * (Real.exp (-v 4) * (g1 (v 3) (v ↑0) (x.ofLp 0) * g1 (v 3) (v ↑1) (x.ofLp 1) * g1 (v 3) (v ↑2) (x.ofLp 2)))) 0
  refine ((((a 0).mul (a 1)).mul (a 2)).const_mul _).congr_deriv ?_
  fin_cases k <;> simp <;> ring
lemma GGok {v : ℕ → ℝ} (h : 0 < v 3) : Ok ee (GG v) (dG v) := by
  refine ⟨(GGi h).1, fun k => ?_, GGd v⟩
  --> k : Fin 3  ⊢ BI (dG v k)
  exact (mo3 h fun l => moi h (l = k) (mo4 (b := v l) (f := fun x => 2*(v l - v 3*x)) h 0 (-2*v 3) 0 0 0 (fun x => by field_simp; ring) rfl)).1.cg fun x => by simp [dG]
lemma GGlap {v : ℕ → ℝ} (h : 0 < v 3) {u d} (ok : Ok ee u d) : ∑ k, ∫ x, dG v k x * d k x = ∫ x, Lp3 v x * GG v x * u x := by
  have b (k : Fin 3) := (GGl1 h (v 3) (v k) k).1.1
  --> b : ∀ (k : Fin 3), BC fun x => l1 (v 3) (v ↑k) (x.ofLp k) * GG v x
  simp only [Lp3, sum_mul]; rw [isum _ fun k => BI.mul (b k) ok.1]; refine scg fun k => ?_
  --> k : Fin 3
  --> ⊢ ∫ (x : Space), dG v k x * d k x = ∫ (x : Space), l1 (v 3) (v ↑k) (x.ofLp k) * GG v x * u x
  have c := ((GGok h).2.1 k).1
  --> c : BC (dG v k)
  have a : HD (ee k) (fun x : Space => 2*(v k - v 3 * x k)) _ := fun x => (((hdx k k x).const_mul _).const_sub _).const_mul _
  --> a : HD (ee k) (fun x => 2 * (v ↑k - v 3 * x.ofLp k)) fun x => 2 * -(v 3 * (fun x => if k = k then 1 else 0) x)
  have := ibp ((a.mul (GGd v k)).cg (fun x => by simp [dG, l1]; ring)) (ok.2.2 k) c (b k).neg ok.1 (ok.2.1 k)
  --> this : ∫ (x : Space), -(l1 (v 3) (v ↑k) (x.ofLp k) * GG v x) * u x + 2 * (v ↑k - v 3 * x.ofLp k) * GG v x * d k x = 0
  simp only [← dG.eq_1] at this
  --> this : ∫ (x : Space), -(l1 (v 3) (v ↑k) (x.ofLp k) * GG v x) * u x + dG v k x * d k x = 0
  rw [iadd (BI.mul (b k).neg ok.1) (BI.mul c (ok.2.1 k))] at this
  --> this : (∫ (x : Space), -(l1 (v 3) (v ↑k) (x.ofLp k) * GG v x) * u x) + ∫ (x : Space), dG v k x * d k x = 0
  simp only [neg_mul, integral_neg] at this; /-> this : (-∫ (a : Space), l1 (v 3) (v ↑k) (a.ofLp k) * GG v a * u a) + ∫ (x : Space), dG v k x * d k x = 0 -/ linarith
def pt (c : ℕ → ℝ) : Space := WithLp.toLp 2 fun k => c k
lemma nsq (x y : Space) : ‖x-y‖^2 = (x 0-y 0)^2 + (x 1-y 1)^2 + (x 2-y 2)^2 := by simp [EuclideanSpace.real_norm_sq_eq, Fin.sum_univ_three]
lemma ptd (a b) : ‖pt a - pt b‖^2 = ∑ k ∈ range 3, (a k - b k)^2 := by simp [nsq, pt, sum_range_succ]
def ga (a : ℝ) (c x : Space) := Real.exp (-(a * ‖x-c‖^2))
lemma gal (a) (c x : Space) : GG (lin a (c 0) (c 1) (c 2)) x = ga a c x := by simp [GGe, ga, nsq, lin]; /-> ⊢ 2 * (a * c.ofLp 0 * x.ofLp 0 + a * c.ofLp 1 * x.ofLp 1 + a * c.ofLp 2 * x.ofLp 2) - a * (x.ofLp 0 ^ 2 + x.ofLp 1 ^ 2 + x.ofLp 2 ^ 2) - a * (c.ofLp 0 ^ 2 + c.ofLp 1 ^ 2 + c.ofLp 2 ^ 2) = -(a * ((x.ofLp 0 - c.ofLp 0) ^ 2 + (x.ofLp 1 - c.ofLp 1) ^ 2 + (x.ofLp 2 - c.ofLp 2) ^ 2)) -/ ring
lemma gal' (a) (c : ℕ → ℝ) (x) : GG (lin a (c 0) (c 1) (c 2)) x = ga a (pt c) x := gal a (pt c) x
lemma gas (a x y) : ga a x y = ga a y x := by simp [ga, norm_sub_rev]
lemma bce {E : Type*} [TopologicalSpace E] {s : E → ℝ} (c : Continuous s) (h : ∀ x, 0 ≤ s x) {a : ℝ} (ha : 0 ≤ a) : BC fun x => Real.exp (-(a * s x)) :=
  ⟨by fp, 1, fun x => by simpa using mul_nonneg ha (h x)⟩
lemma gabc {a} (h : 0 ≤ a) (c) : BC (ga a c) := bce (by fp) (fun _ => sq_nonneg _) h
lemma gabi {a} (h : 0 < a) (c : Space) : BI (ga a c) := (GGi (v := lin a (c 0) (c 1) (c 2)) h).1.cg fun x => (gal ..).symm
lemma gconv {a b : ℝ} (h : 0 < a + b) (c d) : ∫ x, ga a c x * ga b d x = p32 (PI/(a+b)) * ga (a*b/(a+b)) d c := by
  conv_lhs => simp only [← gal, ← GGm]
  --> ⊢ ∫ (x : Space), GG (fun t => lin a (c.ofLp 0) (c.ofLp 1) (c.ofLp 2) t + lin b (d.ofLp 0) (d.ofLp 1) (d.ofLp 2) t) x = …
  rw [(GGi (by exact h)).2]; simp only [JJ, I0, ga, nsq, lin]; norm_num; left; field_simp; /-> ⊢ (a * c.ofLp 0 + b * d.ofLp 0) ^ 2 + (a * c.ofLp 1 + b * d.ofLp 1) ^ 2 + (a * c.ofLp 2 + b * d.ofLp 2) ^ 2 - (a + b) * (a * (c.ofLp 0 ^ 2 + c.ofLp 1 ^ 2 + c.ofLp 2 ^ 2) + b * (d.ofLp 0 ^ 2 + d.ofLp 1 ^ 2 + d.ofLp 2 ^ 2)) = -(a * b * ((c.ofLp 0 - d.ofLp 0) ^ 2 + (c.ofLp 1 - d.ofLp 1) ^ 2 + (c.ofLp 2 - d.ofLp 2) ^ 2)) -/ ring
lemma p32m {a : ℝ} (h : 0 ≤ a) (b) : p32 (a*b) = p32 a * p32 b := by simp only [p32, Real.sqrt_mul h]; ring
lemma PIp : 0 < PI := Real.pi_pos
lemma p32p {a : ℝ} (h : 0 < a) : 0 < p32 a := by unfold p32; positivity
lemma gsm {v : ℕ → ℝ} (h : 0 < v 3) {b} (hb : 0 ≤ b) (y) : ∫ x, GG v x * ga b y x = JJ v * p32 (1/(1+b*(1/v 3))) * ga (b/(1+b*(1/v 3))) (pt fun k => v k / v 3) y := by
  have e x : GG v x = Real.exp ((v 0*v 0+v 1*v 1+v 2*v 2)/v 3 - v 4) * ga (v 3) (pt fun k => v k / v 3) x := by
    simp [GGe, ga, nsq, pt, ← Real.exp_add]; field_simp; /-> ⊢ v 3 * (2 * (v 0 * x.ofLp 0 + v 1 * x.ofLp 1 + v 2 * x.ofLp 2) - v 3 * (x.ofLp 0 ^ 2 + x.ofLp 1 ^ 2 + x.ofLp 2 ^ 2) - v 4) = v 0 ^ 2 + v 1 ^ 2 + v 2 ^ 2 - v 3 * v 4 + -((x.ofLp 0 * v 3 - v 0) ^ 2 + (x.ofLp 1 * v 3 - v 1) ^ 2 + (x.ofLp 2 * v 3 - v 2) ^ 2) -/ ring
  have := PIp
  --> this : 0 < PI
  simp only [e, mul_assoc, integral_const_mul]
  --> ⊢ Real.exp ((v 0 * v 0 + v 1 * v 1 + v 2 * v 2) / v 3 - v 4) * ∫ (a : Space), ga (v 3) (pt fun k => v k / v 3) a * ga b y a = JJ v * (p32 (1 / (1 + b * (1 / v 3))) * …)
  rw [gconv (by positivity), gas, JJ, I0, show PI/(v 3+b) = PI/v 3 * (1/(1+b*(1/v 3))) by field_simp, p32m (by positivity), show v 3*b/(v 3+b) = b/(1+b*(1/v 3)) by field_simp]; /-> ⊢ … * (p32 (PI / v 3) * p32 (1 / (1 + b * (1 / v 3))) * …) = p32 (PI / v 3) * Real.exp ((v 0 * v 0 + v 1 * v 1 + v 2 * v 2) / v 3 - v 4) * (p32 (1 / (1 + b * (1 / v 3))) * ga (b / (1 + b * (1 / v 3))) (pt fun k => v k / v 3) y) -/ ring
def ER (U : ℝ → ℝ) (f g : Space → ℝ) := ∫ z : Space × Space, U (‖z.1-z.2‖^2) * (f z.1 * g z.2)
def RU (U : ℝ → ℝ) : Prop := BC fun x : Space => U (‖x‖^2)
lemma ERb {U} {f g : Space → ℝ} (h : RU U) (a : BI f) (b : BI g) : BI fun z : Space × Space => U (‖z.1-z.2‖^2) * (f z.1 * g z.2) :=
  BI.mul (BC.cmp h (h := fun z : Space × Space => z.1-z.2) (by fp)) ⟨(a.1.cmp continuous_fst).mul (b.1.cmp continuous_snd), a.2.mul_prod b.2⟩
lemma ERs (U f g) : ER U f g = ER U g f := by
  unfold ER; rw [Measure.volume_eq_prod, ← integral_prod_swap]; /-> ⊢ ∫ (z : Space × Space), U (‖z.swap.1 - z.swap.2‖ ^ 2) * (f z.swap.1 * g z.swap.2) ∂volume.prod volume = ∫ (z : Space × Space), U (‖z.1 - z.2‖ ^ 2) * (g z.1 * f z.2) ∂volume.prod volume -/ exact icg fun z => by simp [norm_sub_rev, mul_comm]
lemma ERl {U f} {ι : Type*} [Fintype ι] {g : ι → Space → ℝ} (h : RU U) (a : BI f) (b : ∀ i, BI (g i)) (c : ι → ℝ) :
    ER U f (fun x => ∑ i, c i * g i x) = ∑ i, c i * ER U f (g i) := by
  simp only [ER, ← integral_const_mul]; rw [← isum _ fun i => BI.mul (BC.const _) (ERb h a (b i))]; /-> ⊢ ∫ (z : Space × Space), U (‖z.1 - z.2‖ ^ 2) * (f z.1 * ∑ i, c i * g i z.2) = ∫ (x : Space × Space), ∑ i, c i * (U (‖x.1 - x.2‖ ^ 2) * (f x.1 * g i x.2)) -/ exact icg fun z => by sring
lemma RUe {b : ℝ} (h : 0 ≤ b) : RU fun s => Real.exp (-(b*s)) := bce (by fp) (fun _ => sq_nonneg _) h
lemma ERg {v w : ℕ → ℝ} (hv : 0 < v 3) (hw : 0 < w 3) {b} (hb : 0 ≤ b) :
    ER (fun s => Real.exp (-(b*s))) (GG v) (GG w) = JJ v * JJ w * gk b (1/v 3+1/w 3) (∑ k ∈ range 3, (v k/v 3 - w k/w 3)^2) := by
  refine (integral_prod _ (ERb (RUe hb) (GGi hv).1 (GGi hw).1).2).trans ?_
  --> ⊢ ∫ (x : Space) (y : Space), Real.exp (-(b * ‖(x, y).1 - (x, y).2‖ ^ 2)) * (GG v (x, y).1 * GG w (x, y).2) = …
  have (x y : Space) : Real.exp (-(b*‖x-y‖^2)) * (GG v x * GG w y) = GG v x * (GG w y * ga b x y) := by rw [gas, ga]; /-> ⊢ Real.exp (-(b * ‖x - y‖ ^ 2)) * (GG v x * GG w y) = GG v x * (GG w y * Real.exp (-(b * ‖x - y‖ ^ 2))) -/ ring
  simp only [this, integral_const_mul, gsm hw hb]
  --> ⊢ ∫ (x : Space), GG v x * (JJ w * p32 (1 / (1 + b * (1 / w 3))) * ga (b / (1 + b * (1 / w 3))) (pt fun k => w k / w 3) x) = …
  simp only [mul_left_comm (GG v _), integral_const_mul]
  --> ⊢ … * ∫ (a : Space), GG v a * ga (b / (1 + b * (1 / w 3))) (pt fun k => w k / w 3) a = …
  rw [gsm hv (by positivity), gas, ga, ptd]; simp only [gk]
  --> ⊢ … * (JJ v * p32 (1 / (1 + b / (1 + b * (1 / w 3)) * (1 / v 3))) * Real.exp (-(b / (1 + b * (1 / w 3)) / (1 + b / (1 + b * (1 / w 3)) * (1 / v 3)) * ∑ k ∈ range 3, (v k / v 3 - w k / w 3) ^ 2))) = JJ v * JJ w * (p32 (1 / (1 + b * (1 / v 3 + 1 / w 3))) * Real.exp (-(b * (1 / (1 + b * (1 / v 3 + 1 / w 3))) * ∑ k ∈ range 3, (v k / v 3 - w k / w 3) ^ 2)))
  rw [show 1/(1+b*(1/v 3+1/w 3)) = 1/(1+b*(1/w 3)) * (1/(1+b/(1+b*(1/w 3))*(1/v 3))) by field_simp; ring, p32m (by positivity)]; /-> ⊢ … = JJ v * JJ w * (p32 (1 / (1 + b * (1 / w 3))) * p32 (1 / (1 + b / (1 + b * (1 / w 3)) * (1 / v 3))) * Real.exp (-(b * (1 / (1 + b * (1 / w 3)) * (1 / (1 + b / (1 + b * (1 / w 3)) * (1 / v 3)))) * …))) -/ ring_nf
def Gs (z : ℝ) (n : ℕ) (c b : ℕ → ℝ) (s : ℝ) := z + ∑ j ∈ range n, c j * Real.exp (-(b j * s))
lemma RUs {z n c b} (h : ∀ j < n, 0 ≤ b j) : RU (Gs z n c b) := (BC.const _).add (BC.sum _ fun j hj => (BC.const _).mul (RUe (h j (mem_range.1 hj))))
lemma ERG {z n c b} (h : ∀ j < n, 0 ≤ b j) {v w : ℕ → ℝ} (hv : 0 < v 3) (hw : 0 < w 3) :
    ER (Gs z n c b) (GG v) (GG w) = JJ v * JJ w * (z + ∑ j ∈ range n, c j * gk (b j) (1/v 3+1/w 3) (∑ k ∈ range 3, (v k/v 3 - w k/w 3)^2)) := by
  have B (j : Fin n) := BI.mul (BC.const (c j)) (ERb (RUe (h j j.2)) (GGi hv).1 (GGi hw).1)
  --> B : ∀ (j : Fin n), BI fun x => c ↑j * (Real.exp (-(b ↑j * ‖x.1 - x.2‖ ^ 2)) * (GG v x.1 * GG w x.2))
  have E (j : Fin n) := ERg hv hw (h j j.2)
  --> E : ∀ (j : Fin n), ER (fun s => Real.exp (-(b ↑j * s))) (GG v) (GG w) = JJ v * JJ w * gk (b ↑j) (1 / v 3 + 1 / w 3) (∑ k ∈ range 3, (v k / v 3 - w k / w 3) ^ 2)
  simp only [ER, Gs, add_mul, sum_mul, mul_assoc, sum_range (n := n)] at E ⊢
  --> E : ∀ (j : Fin n), ∫ (z : Space × Space), Real.exp (-(b ↑j * ‖z.1 - z.2‖ ^ 2)) * (GG v z.1 * GG w z.2) = JJ v * (JJ w * …)
  --> ⊢ ∫ (z_1 : Space × Space), z * (GG v z_1.1 * GG w z_1.2) + ∑ x, c ↑x * (Real.exp (-(b ↑x * ‖z_1.1 - z_1.2‖ ^ 2)) * (GG v z_1.1 * GG w z_1.2)) = JJ v * (JJ w * (z + ∑ i, c ↑i * gk (b ↑i) (1 / v 3 + 1 / w 3) …))
  rw [iadd (ERb (U := fun _ => z) (BC.const z) (GGi hv).1 (GGi hw).1) (BI.sum _ fun j _ => B j), isum _ B]
  --> ⊢ (∫ (x : Space × Space), z * (GG v x.1 * GG w x.2)) + ∑ i, ∫ (x : Space × Space), c ↑i * (Real.exp (-(b ↑i * ‖x.1 - x.2‖ ^ 2)) * (GG v x.1 * GG w x.2)) = …
  simp only [integral_const_mul, E]
  --> ⊢ (z * ∫ (a : Space × Space), GG v a.1 * GG w a.2) + ∑ x, c ↑x * (JJ v * (JJ w * gk (b ↑x) (1 / v 3 + 1 / w 3) …)) = JJ v * (JJ w * (z + ∑ i, c ↑i * gk (b ↑i) (1 / v 3 + 1 / w 3) (∑ k ∈ range 3, (v k / v 3 - w k / w 3) ^ 2)))
  rw [Measure.volume_eq_prod, integral_prod_mul, (GGi hv).2, (GGi hw).2, mul_add, mul_add]; congr 1; ring; /-> ⊢ … = JJ v * (JJ w * …) -/ sring
def comb (n : ℕ) (c : ℕ → ℝ) (f : ℕ → Space → ℝ) (x : Space) := ∑ i : Fin n, c i * f i x
lemma combb {n f} (h : ∀ i < n, BI (f i)) (c) : BI (comb n c f) := BI.sum _ fun i _ => BI.mul (BC.const _) (h i i.2)
lemma combi {n f g} (h : ∀ i < n, BI (f i)) (b : BC g) (c) : ∫ x, comb n c f x * g x = ∑ i : Fin n, c i * ∫ x, f i x * g x := by
  simp only [comb, sum_mul, mul_assoc]; rw [isum _ fun i : Fin n => BI.mul (BC.const _) ((h i i.2).mul' b)]; /-> ⊢ ∑ i, ∫ (x : Space), c ↑i * (f (↑i) x * g x) = ∑ i, c ↑i * ∫ (x : Space), f (↑i) x * g x -/ simp only [integral_const_mul]
lemma combi' {n f g} (h : ∀ i < n, BI (f i)) (b : BC g) (c) : ∫ x, g x * comb n c f x = ∑ i : Fin n, c i * ∫ x, g x * f i x := by
  simpa only [mul_comm (g _)] using combi h b c
lemma comb2 {n f g} (h : ∀ i < n, BI (f i)) (k : ∀ i < n, BI (g i)) (c d) : ∫ x, comb n c f x * comb n d g x = ∑ i : Fin n, ∑ j : Fin n, c i * d j * ∫ x, f i x * g j x := by
  rw [combi h (combb k d).1]; refine scg fun i => ?_; rw [combi' k (h i i.2).1]; /-> i : Fin n  ⊢ c ↑i * ∑ i_1, d ↑i_1 * ∫ (x : Space), f (↑i) x * g (↑i_1) x = … -/ sring
lemma ERc {U f n g} (h : RU U) (a : BI f) (b : ∀ i < n, BI (g i)) (c d) :
    ER U f (fun x => comb n c g x * comb n d g x) = ∑ i : Fin n, c i * ∑ j : Fin n, d j * ER U f (fun x => g i x * g j x) := by
  have := ERl h a (fun i : Fin n × Fin n => BI.mul (b _ i.1.2).1 (b _ i.2.2)) (fun i => c i.1 * d i.2)
  --> this : (ER U f fun x => ∑ i, c ↑i.1 * d ↑i.2 * (g (↑i.1) x * g (↑i.2) x)) = ∑ i, c ↑i.1 * d ↑i.2 * ER U f fun x => g (↑i.1) x * g (↑i.2) x
  simp only [Fintype.sum_prod_type] at this
  --> this : (ER U f fun x => ∑ x_1, ∑ x_2, c ↑x_1 * d ↑x_2 * (g (↑x_1) x * g (↑x_2) x)) = ∑ x, ∑ x_1, c ↑x * d ↑x_1 * ER U f fun x_2 => g (↑x) x_2 * g (↑x_1) x_2
  convert this using 1
  --> ⊢ … = ER U f fun x => ∑ x_1, ∑ x_2, c ↑x_1 * d ↑x_2 * (g (↑x_1) x * g (↑x_2) x)
  · congr 1; ext x; rw [comb, comb, sum_mul_sum]; scg; /-> x : Space;  x✝¹ x✝ : Fin n  ⊢ c ↑x✝¹ * g (↑x✝¹) x * (d ↑x✝ * g (↑x✝) x) = c ↑x✝¹ * d ↑x✝ * (g (↑x✝¹) x * g (↑x✝) x) -/ ring
  --> ⊢ (∑ i, …) = ∑ x, ∑ x_1, c ↑x * d ↑x_1 * ER U f fun x_2 => g (↑x) x_2 * g (↑x_1) x_2
  · sring
lemma combok {n} {f : ℕ → Space → ℝ} {d : ℕ → Fin 3 → Space → ℝ} (h : ∀ i < n, Ok ee (f i) (d i)) (c) : Ok ee (comb n c f) fun k => comb n c (d · k) :=
  ⟨combb (fun i a => (h i a).1) c, fun k => combb (fun i a => (h i a).2.1 k) c, fun k => HD.sum _ _ fun i : Fin n => (h i i.2).2.2 k⟩
lemma Gs_anti {z n c b} (h : ∀ j < n, 0 ≤ c j ∧ 0 ≤ b j) {s t} (l : s ≤ t) : Gs z n c b t ≤ Gs z n c b s := by
  unfold Gs; /-> ⊢ z + ∑ j ∈ range n, c j * Real.exp (-(b j * t)) ≤ z + ∑ j ∈ range n, c j * Real.exp (-(b j * s)) -/ gcongr with j hj <;> simp [h j (mem_range.1 hj)]
lemma Gs_ge {z n c b} (h : ∀ j < n, 0 ≤ c j ∧ 0 ≤ b j) (s) : z ≤ Gs z n c b s :=
  le_add_of_nonneg_right (sum_nonneg fun j hj => mul_nonneg (h j (mem_range.1 hj)).1 (Real.exp_pos _).le)
lemma locate (g : ℕ → ℝ) {s} (h : g 0 ≤ s) (n) : g n ≤ s ∨ ∃ i < n, g i ≤ s ∧ s < g (i+1) := by
  induction n with
  | zero => exact .inl h
  | succ n ih => grind
lemma sg0 (i) : 0 ≤ sg i := sq_nonneg _
lemma sgl {s} (h : 0 ≤ s) : sg NG ≤ s ∨ ∃ i < NG, sg i ≤ s ∧ s < sg (i+1) := locate sg (by simpa [sg] using h) _
lemma rup {z n c b t} (h : ∀ j < n, 0 ≤ c j ∧ 0 ≤ b j) (ht : 0 < t) (H : (∀ i < NG, Vr t t (sg i) ≤ Gs z n c b (sg (i+1))) ∧ Vr t t (sg NG) ≤ z) (s) (hs : 0 ≤ s) : Vr t t s ≤ Gs z n c b s := by
  obtain a | ⟨i, hi, a, l⟩ := sgl hs
  --> a : sg NG ≤ s
  · exact (Vr_anti ht ht (sg0 _) a).trans (H.2.trans (Gs_ge h s))
  --> i : ℕ;  hi : i < NG;  a : sg i ≤ s;  l : s < sg (i + 1)
  · exact (Vr_anti ht ht (sg0 _) a).trans ((H.1 i hi).trans (Gs_anti h l.le))
lemma rlow {z n c b} {k e : ℝ} (h : ∀ j < n, 0 ≤ c j ∧ 0 ≤ b j) (hk : 0 < k) (H : (∀ i < NG, Gs z n c b (sg i) ≤ k / √(sg (i+1) + 0.00000001^2) + e) ∧ Gs z n c b (sg NG) ≤ e) (s) (hs : 0 ≤ s) :
    Gs z n c b s ≤ k / √(s + 0.00000001^2) + e := by
  obtain a | ⟨i, hi, a, l⟩ := sgl hs
  --> a : sg NG ≤ s
  · exact (Gs_anti h a).trans (H.2.trans (le_add_of_nonneg_left (by positivity)))
  --> i : ℕ;  hi : i < NG;  a : sg i ≤ s;  l : s < sg (i + 1)
  · exact (Gs_anti h a).trans ((H.1 i hi).trans (by gcongr))
lemma onsager {a b : ℝ} (ha : 0 ≤ a) (hb : 0 < b) (q e : Fin 3 → ℝ) (he : ∀ i, 0 < e i) (c : Fin 3 → Space) (x : Fin 11 → Space) :
    2 * ∑ p, ∑ i, a / p32 (PI/(2*b+2*b)) * q i * p32 (PI/(2*b+e i)) * ga (2*b*e i/(2*b+e i)) (c i) (x p)
      - a / p32 (PI/(2*b+2*b)) * ∑ i, ∑ j, q i * q j * (p32 (PI/(e i+e j)) * ga (e i*e j/(e i+e j)) (c j) (c i)) ≤ ∑ p, ∑ r, a * ga b (x r) (x p) := by
  have b2 : 0 < 2*b := by positivity
  have B1 p := gabi b2 (x p)
  --> B1 : ∀ (p : Fin 11), BI (ga (2 * b) (x p))
  have B2 i := gabi (he i) (c i)
  --> B2 : ∀ (i : Fin 3), BI (ga (e i) (c i))
  have P := p32p (div_pos PIp (add_pos b2 b2))
  --> P : 0 < p32 (PI / (2 * b + 2 * b))
  have : 0 ≤ ∫ z, (∑ p, ∑ r, ga (2*b) (x p) z * ga (2*b) (x r) z - 2 * ∑ p, ∑ i, q i * (ga (2*b) (x p) z * ga (e i) (c i) z) + ∑ i, ∑ j, q i * q j * (ga (e i) (c i) z * ga (e j) (c j) z)) :=
    integral_nonneg fun z => (sq_nonneg (∑ p, ga (2*b) (x p) z - ∑ i, q i * ga (e i) (c i) z)).trans_eq (by
      --> z : Space
      --> ⊢ (∑ p, ga (2 * b) (x p) z - ∑ i, q i * ga (e i) (c i) z) ^ 2 = ∑ p, ∑ r, ga (2 * b) (x p) z * ga (2 * b) (x r) z - 2 * ∑ p, ∑ i, q i * (ga (2 * b) (x p) z * ga (e i) (c i) z) + ∑ i, ∑ j, q i * q j * (ga (e i) (c i) z * ga (e j) (c j) z)
      rw [sub_sq, mul_assoc]; simp only [sq, sum_mul_sum]; congr 1; congr 2; /-> ⊢ ∑ i, ∑ j, ga (2 * b) (x i) z * (q j * ga (e j) (c j) z) = … -/ all_goals (scg; ring))
  ilin at this
  --> this : 0 ≤ ((∑ x_1, ∑ i, ∫ (x_2 : Space), ga (2 * b) (x x_1) x_2 * ga (2 * b) (x i) x_2) - 2 * ∑ x_1, ∑ x_2, q x_2 * ∫ (a : Space), ga (2 * b) (x x_1) a * ga (e x_2) (c x_2) a) + ∑ x, ∑ x_1, q x * q x_1 * ∫ (a : Space), ga (e x) (c x) a * ga (e x_1) (c x_1) a
  simp only [gconv (add_pos b2 b2), gconv (add_pos b2 (he _)), gconv (add_pos (he _) (he _)), show 2*b*(2*b)/(2*b+2*b) = b by field_simp; ring] at this
  --> this : 0 ≤ ∑ x_1, ∑ x_2, p32 (PI / (2 * b + 2 * b)) * ga b (x x_2) (x x_1) - 2 * ∑ x_1, ∑ x_2, q x_2 * (p32 (PI / (2 * b + e x_2)) * ga (2 * b * e x_2 / (2 * b + e x_2)) (c x_2) (x x_1)) + ∑ x, ∑ x_1, q x * q x_1 * (p32 (PI / (e x + e x_1)) * ga (e x * e x_1 / (e x + e x_1)) (c x_1) (c x))
  generalize p32 (PI/(2*b+2*b)) = Z at *
  --> Z : ℝ;  P : 0 < Z;  this : 0 ≤ ∑ x_1, ∑ x_2, Z * ga b (x x_2) (x x_1) - … + …
  --> ⊢ 2 * ∑ p, ∑ i, a / Z * q i * p32 (PI / (2 * b + e i)) * … - a / Z * … ≤ ∑ p, ∑ r, a * ga b (x r) (x p)
  have := mul_nonneg (div_nonneg ha P.le) this
  --> this : 0 ≤ a / Z * (… + …)
  simp only [mul_assoc, ← mul_sum] at this ⊢
  --> this : 0 ≤ a / Z * (Z * ∑ i, ∑ i_1, ga b (x i_1) (x i) - 2 * ∑ x_1, ∑ x_2, q x_2 * (p32 (PI / (2 * b + e x_2)) * ga (2 * (b * e x_2) / (2 * b + e x_2)) (c x_2) (x x_1)) + ∑ x, q x * ∑ i, q i * (p32 (PI / (e x + e i)) * ga (e x * e i / (e x + e i)) (c i) (c x)))
  --> ⊢ 2 * (a / Z * ∑ i, ∑ i_1, q i_1 * (p32 (PI / (2 * b + e i_1)) * ga (2 * (b * e i_1) / (2 * b + e i_1)) (c i_1) (x i))) - a / Z * ∑ x, q x * ∑ i, q i * (p32 (PI / (e x + e i)) * ga (e x * e i / (e x + e i)) (c i) (c x)) ≤ a * ∑ i, ∑ i_1, ga b (x i_1) (x i)
  rw [← sub_nonneg]; refine this.trans_eq ?_
  rw [mul_add, mul_sub, ← mul_assoc (a/Z) Z, div_mul_cancel₀ _ P.ne']; ring
section
open Function
variable {X : Type*} [NormedAddCommGroup X] [ProperSpace X] [MeasurableSpace X] [BorelSpace X]
class Gd (μ : Measure X) : Prop extends IsProbabilityMeasure μ where
  k : ∃ K, IsCompact K ∧ ∀ᵐ x ∂μ, x ∈ K
variable {μ : Measure X} [Gd μ]
lemma gint {f : X → ℝ} (c : Continuous f) : Integrable f μ := by
  obtain ⟨K, a, b⟩ := Gd.k (μ := μ)
  --> K : Set X;  a : IsCompact K;  b : ∀ᵐ (x : X) ∂μ, x ∈ K
  rw [← Measure.restrict_eq_self_of_ae_mem b]; /-> ⊢ Integrable f (μ.restrict K) -/ exact c.continuousOn.integrableOn_compact a
@[fun_prop] lemma gcont {Y : Type*} [NormedAddCommGroup Y] [ProperSpace Y] {f : Y → X → ℝ} (c : Continuous f.uncurry) : Continuous fun y => ∫ x, f y x ∂μ := by
  obtain ⟨K, a, b⟩ := Gd.k (μ := μ)
  --> K : Set X;  a : IsCompact K;  b : ∀ᵐ (x : X) ∂μ, x ∈ K
  rw [← Measure.restrict_eq_self_of_ae_mem b]; /-> ⊢ Continuous fun y => ∫ (x : X) in K, f y x ∂μ -/ exact continuous_parametric_integral_of_continuous c a
lemma gadd {f g : X → ℝ} (a : Continuous f) (b : Continuous g) : ∫ x, (f x + g x) ∂μ = (∫ x, f x ∂μ) + ∫ x, g x ∂μ := integral_add (gint a) (gint b)
lemma gsub {f g : X → ℝ} (a : Continuous f) (b : Continuous g) : ∫ x, (f x - g x) ∂μ = (∫ x, f x ∂μ) - ∫ x, g x ∂μ := integral_sub (gint a) (gint b)
lemma gsum {ι : Type*} (s : Finset ι) {f : ι → X → ℝ} (a : ∀ i, Continuous (f i)) : ∫ x, ∑ i ∈ s, f i x ∂μ = ∑ i ∈ s, ∫ x, f i x ∂μ :=
  integral_finset_sum s fun i _ => gint (a i)
lemma gmono (μ : Measure X) [Gd μ] {f g : X → ℝ} (h : ∀ x, f x ≤ g x) (a : Continuous f := by fp) (b : Continuous g := by fp) : ∫ x, f x ∂μ ≤ ∫ x, g x ∂μ := integral_mono (gint a) (gint b) h
lemma gconst (c : ℝ) : ∫ _, c ∂μ = c := by simp
macro "glin" l:(Lean.Parser.Tactic.location)? : tactic => `(tactic| simp (disch := fp) only [gadd, gsub, gsum, integral_const_mul, gconst] $(l)?)
lemma jens (μ : Measure X) [Gd μ] {f : X → ℝ} (c : Continuous f) : (∫ x, f x ∂μ)^2 ≤ ∫ x, f x^2 ∂μ := by
  generalize h : ∫ x, f x ∂μ = m
  --> m : ℝ;  h : ∫ (x : X), f x ∂μ = m  ⊢ m ^ 2 ≤ ∫ (x : X), f x ^ 2 ∂μ
  have := gmono μ (fun x => show 2*m*f x - m^2 ≤ f x^2 by nlinarith [sq_nonneg (f x-m)])
  --> this : ∫ (x : X), 2 * m * f x - m ^ 2 ∂μ ≤ ∫ (x : X), f x ^ 2 ∂μ
  glin at this; rw [h] at this; /-> this : 2 * m * m - m ^ 2 ≤ ∫ (x : X), f x ^ 2 ∂μ -/ linarith
instance {Y : Type*} [NormedAddCommGroup Y] [ProperSpace Y] [MeasurableSpace Y] [BorelSpace Y] (ν : Measure Y) [Gd ν] : Gd (μ.prod ν) where
  k := by
    --> ⊢ ∃ K, IsCompact K ∧ ∀ᵐ (x : X × Y) ∂μ.prod ν, x ∈ K
    obtain ⟨K, a, b⟩ := Gd.k (μ := μ); obtain ⟨L, c, d⟩ := Gd.k (μ := ν)
    --> K : Set X;  a : IsCompact K;  b : ∀ᵐ (x : X) ∂μ, x ∈ K;  L : Set Y;  c : IsCompact L
    --> d : ∀ᵐ (x : Y) ∂ν, x ∈ L
    exact ⟨K ×ˢ L, a.prod c, (Measure.quasiMeasurePreserving_fst.ae b).and (Measure.quasiMeasurePreserving_snd.ae d)⟩
variable {n : ℕ}
instance (m : Fin n → Measure X) [∀ i, Gd (m i)] : Gd (Measure.pi m) where
  k := by
    --> ⊢ ∃ K, IsCompact K ∧ ∀ᵐ (x : Fin n → X) ∂Measure.pi m, x ∈ K
    choose K a b using fun i => Gd.k (μ := m i)
    --> K : Fin n → Set X;  a : ∀ (i : Fin n), IsCompact (K i);  b : ∀ (i : Fin n), ∀ᵐ (x : X) ∂m i, x ∈ K i
    exact ⟨Set.univ.pi K, isCompact_univ_pi a, (Filter.eventually_all.2 fun i => (Measure.tendsto_eval_ae_ae (μ := m) (i := i)).eventually (b i)).mono fun x h i _ => h i⟩
def av (μ : Measure X) (p : Fin n) (f : (Fin n → X) → ℝ) (x : Fin n → X) := ∫ y, f (update x p y) ∂μ
@[fun_prop] lemma avc (p : Fin n) {f : (Fin n → X) → ℝ} (c : Continuous f) : Continuous (av μ p f) := gcont (by fp)
@[simp] lemma avu (p : Fin n) (f x y) : av μ p f (update x p y) = av μ p f x := by simp [av]
lemma avi' (m m' : Fin n → Measure X) [∀ i, Gd (m i)] [∀ i, Gd (m' i)] (p : Fin n) (h : ∀ i ≠ p, m i = m' i) {f : (Fin n → X) → ℝ} (c : Continuous f) :
    ∫ x, av (m' p) p f x ∂Measure.pi m = ∫ x, f x ∂Measure.pi m' := by
  have : Measure.pi m' = ((Measure.pi m).prod (m' p)).map fun z => update z.1 p z.2 := by
    refine Measure.pi_eq fun s hs => ?_
    --> s : Fin n → Set X;  hs : ∀ (i : Fin n), MeasurableSet (s i)
    --> ⊢ (Measure.map (fun z => update z.1 p z.2) ((Measure.pi m).prod (m' p))) (Set.univ.pi s) = ∏ i, (m' i) (s i)
    rw [Measure.map_apply measurable_update' (.univ_pi hs), show (fun z : (Fin n → X) × X => update z.1 p z.2) ⁻¹' Set.univ.pi s = Set.univ.pi (update s p Set.univ) ×ˢ s p by
      ext z; simp only [Set.mem_preimage, Set.mem_univ_pi, Set.mem_prod, update_apply]; grind, Measure.prod_prod, Measure.pi_pi, ← prod_erase_mul _ _ (mem_univ p), ← prod_erase_mul _ _ (mem_univ p)]
    --> ⊢ (∏ x ∈ univ.erase p, (m x) (update s p Set.univ x)) * (m p) (update s p Set.univ p) * (m' p) (s p) = (∏ x ∈ univ.erase p, (m' x) (s x)) * (m' p) (s p)
    simp only [update_self, measure_univ, mul_one]; congr 1
    --> ⊢ ∏ x ∈ univ.erase p, (m x) (update s p Set.univ x) = ∏ x ∈ univ.erase p, (m' x) (s x)
    exact prod_congr rfl fun i hi => by simp [ne_of_mem_erase hi, h]
  rw [this, integral_map measurable_update'.aemeasurable c.aestronglyMeasurable, integral_prod _ (gint (by fp))]; /-> ⊢ … = ∫ (x : Fin n → X), ∫ (y : X), f (update (x, y).1 p (x, y).2) ∂m' p ∂Measure.pi m -/ rfl
lemma avi (m : Fin n → Measure X) [∀ i, Gd (m i)] (p : Fin n) {f : (Fin n → X) → ℝ} (c : Continuous f) :
    ∫ x, av (m p) p f x ∂Measure.pi m = ∫ x, f x ∂Measure.pi m := avi' m m p (fun _ _ => rfl) c
lemma avcomm (ν : Measure X) [Gd ν] {p q : Fin n} (h : p ≠ q) {f : (Fin n → X) → ℝ} (c : Continuous f) (x) : av μ p (av ν q f) x = av ν q (av μ p f) x := by
  simp only [av]; rw [integral_integral_swap (gint (by fp))]; /-> ⊢ ∫ (y : X), ∫ (x_1 : X), f (update (update x p x_1) q y) ∂μ ∂ν = ∫ (y : X), ∫ (y_1 : X), f (update (update x q y) p y_1) ∂μ ∂ν -/ simp only [update_comm h]
lemma avvar (m : Fin n → Measure X) [∀ i, Gd (m i)] (p : Fin n) {f : (Fin n → X) → ℝ} (c : Continuous f) :
    ∫ x, (f x - av (m p) p f x)^2 ∂Measure.pi m = ∫ x, f x^2 ∂Measure.pi m - ∫ x, av (m p) p f x^2 ∂Measure.pi m := by
  have a := avc (μ := m p) p c
  --> a : Continuous (av (m p) p f)
  have : ∫ x, av (m p) p f x * f x ∂Measure.pi m = ∫ x, av (m p) p f x^2 ∂Measure.pi m := by
    rw [← avi m p (by fp)]; /-> ⊢ ∫ (x : Fin n → X), av (m p) p (fun x => av (m p) p f x * f x) x ∂Measure.pi m = … -/ exact icg fun x => by simp [av, integral_const_mul, sq]
  simp only [sub_sq, mul_assoc, mul_comm (f _)]; glin; /-> ⊢ … - 2 * ∫ (a : Fin n → X), av (m p) p f a * f a ∂Measure.pi m + … = ∫ (x : Fin n → X), f x ^ 2 ∂Measure.pi m - ∫ (x : Fin n → X), av (m p) p f x ^ 2 ∂Measure.pi m -/ linarith
lemma avle (m : Fin n → Measure X) [∀ i, Gd (m i)] {p q : Fin n} (h : p ≠ q) {f : (Fin n → X) → ℝ} (c : Continuous f) :
    ∫ x, (av (m q) q f x - av (m p) p (av (m q) q f) x)^2 ∂Measure.pi m ≤ ∫ x, (f x - av (m p) p f x)^2 ∂Measure.pi m := by
  have a := avc (μ := m p) p c
  --> a : Continuous (av (m p) p f)
  have b : Continuous fun x => (f x - av (m p) p f x)^2 := by fp
  rw [← avi m q b]; refine gmono _ (fun x => ?_) (((avc q c).sub (avc p (avc q c))).pow 2) (avc _ b)
  --> x : Fin n → X
  --> ⊢ (av (m q) q f x - av (m p) p (av (m q) q f) x) ^ 2 ≤ av (m q) q (fun x => (f x - av (m p) p f x) ^ 2) x
  rw [avcomm _ h c]; generalize av (m p) p f = g at *; unfold av
  --> g : (Fin n → X) → ℝ;  a : Continuous g;  b : Continuous fun x => (f x - g x) ^ 2
  --> ⊢ (∫ (y : X), f (update x q y) ∂m q - ∫ (y : X), g (update x q y) ∂m q) ^ 2 ≤ ∫ (y : X), (fun x => (f x - g x) ^ 2) (update x q y) ∂m q
  rw [← gsub (by fp) (by fp)]; /-> ⊢ (∫ (x_1 : X), f (update x q x_1) - g (update x q x_1) ∂m q) ^ 2 ≤ … -/ exact jens _ (by fp)
end
lemma efron (m : Fin 3 → Measure ℝ) [∀ i, Gd (m i)] {f : (Fin 3 → ℝ) → ℝ} (c : Continuous f) :
    ∫ x, f x^2 ∂Measure.pi m - (∫ x, f x ∂Measure.pi m)^2 ≤ ∑ p, ∫ x, (f x - av (m p) p f x)^2 ∂Measure.pi m := by
  have c0 := avc (μ := m 0) 0 c
  --> c0 : Continuous (av (m 0) 0 f)
  have c1 := avc (μ := m 1) 1 c0
  --> c1 : Continuous (av (m 1) 1 (av (m 0) 0 f))
  obtain ⟨z, hz⟩ : ∃ z, ∀ x, av (m 2) 2 (av (m 1) 1 (av (m 0) 0 f)) x = z := ⟨av (m 2) 2 (av (m 1) 1 (av (m 0) 0 f)) 0, fun x =>
    icg fun _ => icg fun _ => icg fun _ => congrArg f (by ext i; /-> x : Fin 3 → ℝ;  x✝² x✝¹ x✝ : ℝ;  i : Fin 3  ⊢ Function.update (Function.update (Function.update x 2 x✝²) 1 x✝¹) 0 x✝ i = Function.update (Function.update (Function.update 0 2 x✝²) 1 x✝¹) 0 x✝ i -/ fin_cases i <;> simp)⟩
  have h := avvar m 2 c1
  --> h : ∫ (x : Fin 3 → ℝ), (av (m 1) 1 (av (m 0) 0 f) x - av (m 2) 2 (av (m 1) 1 (av (m 0) 0 f)) x) ^ 2 ∂Measure.pi m = ∫ (x : Fin 3 → ℝ), av (m 1) 1 (av (m 0) 0 f) x ^ 2 ∂Measure.pi m - ∫ (x : Fin 3 → ℝ), av (m 2) 2 (av (m 1) 1 (av (m 0) 0 f)) x ^ 2 ∂Measure.pi m
  conv_rhs at h => simp only [hz, gconst]
  --> h : ∫ (x : Fin 3 → ℝ), (av (m 1) 1 (av (m 0) 0 f) x - av (m 2) 2 (av (m 1) 1 (av (m 0) 0 f)) x) ^ 2 ∂Measure.pi m = ∫ (x : Fin 3 → ℝ), av (m 1) 1 (av (m 0) 0 f) x ^ 2 ∂Measure.pi m - z ^ 2
  rw [← avi m 0 c, ← avi m 1 c0, ← avi m 2 c1, icg hz, gconst, Fin.sum_univ_three]
  --> ⊢ … - z ^ 2 ≤ ∫ (x : Fin 3 → ℝ), (f x - av (m 0) 0 f x) ^ 2 ∂Measure.pi m + ∫ (x : Fin 3 → ℝ), (f x - av (m 1) 1 f x) ^ 2 ∂Measure.pi m + ∫ (x : Fin 3 → ℝ), (f x - av (m 2) 2 f x) ^ 2 ∂Measure.pi m
  linarith [avvar m 0 c, avvar m 1 c0, avle m (show 1 ≠ 0 by decide) c, avle m (show 2 ≠ 0 by decide) c, avle m (show 2 ≠ 1 by decide) c0]
def un (l h : ℝ) : Measure ℝ := if l < h then ENNReal.ofReal (h-l)⁻¹ • volume.restrict (Set.Ico l h) else Measure.dirac 0
instance (l h) : Gd (un l h) := by
  unfold un; split_ifs with a
  --> a : l < h  ⊢ Gd (ENNReal.ofReal (h - l)⁻¹ • volume.restrict (Set.Ico l h))
  · have := sub_pos.2 a
    --> this : 0 < h - l
    exact { measure_univ := by simp [← ENNReal.ofReal_mul (inv_pos.2 this).le, this.ne'], k := ⟨Set.Icc l h, isCompact_Icc, Measure.ae_smul_measure ((ae_restrict_mem measurableSet_Ico).mono fun x h => ⟨h.1, h.2.le⟩) _⟩ }
  --> a : ¬l < h  ⊢ Gd (Measure.dirac 0)
  · exact { k := ⟨{0}, isCompact_singleton, by simp⟩ }
lemma uni {l h} (a : l < h) (f : ℝ → ℝ) : ∫ x, f x ∂un l h = (∫ x in l..h, f x) / (h-l) := by
  simp [un, a, a.le, intervalIntegral.integral_of_le, integral_Ico_eq_integral_Ioc, div_eq_inv_mul]
lemma unae {l h} (a : l < h) : ∀ᵐ x ∂un l h, x ∈ Set.Ico l h := by
  rw [un, if_pos a]; /-> ⊢ ∀ᵐ (x : ℝ) ∂ENNReal.ofReal (h - l)⁻¹ • volume.restrict (Set.Ico l h), x ∈ Set.Ico l h -/ exact Measure.ae_smul_measure (ae_restrict_mem measurableSet_Ico) _
lemma unf {l h} (a : l < h) {f F : ℝ → ℝ} (d : ∀ x, HasDerivAt F (f x) x) (c : Continuous f) : ∫ x, f x ∂un l h = (F h - F l) / (h-l) := by
  rw [uni a, intervalIntegral.integral_eq_sub_of_hasDerivAt (fun x _ => d x) (c.intervalIntegrable _ _)]
lemma poinc {l h} (a : l < h) {u d : ℝ → ℝ} (D : ∀ x, HasDerivAt u (d x) x) (c : Continuous d) :
    ∫ x, (u x - ∫ y, u y ∂un l h)^2 ∂un l h ≤ ((h-l)/3.14)^2 * ∫ x, d x^2 ∂un l h := by
  have uc : Continuous u := continuous_iff_continuousAt.2 fun x => (D x).continuousAt
  have hl := sub_pos.2 a
  --> hl : 0 < h - l
  obtain ⟨m, hm⟩ : ∃ m, m = ∫ y, u y ∂un l h := ⟨_, rfl⟩
  rw [← hm]
  --> ⊢ ∫ (x : ℝ), (u x - m) ^ 2 ∂un l h ≤ ((h - l) / 3.14) ^ 2 * ∫ (x : ℝ), d x ^ 2 ∂un l h
  have fc : Continuous fun x => u x - m := by fp
  have dF x := (fc.integral_hasStrictDerivAt l x).hasDerivAt
  --> dF : ∀ (x : ℝ), HasDerivAt (fun u_1 => ∫ (x : ℝ) in l..u_1, u x - m) (u x - m) x
  have Fh : ∫ x in l..h, (u x - m) = 0 := by
    have := uni a fun x => u x - m
    --> this : ∫ (x : ℝ), u x - m ∂un l h = (∫ (x : ℝ) in l..h, u x - m) / (h - l)
    glin at this; rw [← hm, sub_self] at this; /-> this : 0 = (∫ (x : ℝ) in l..h, u x - m) / (h - l) -/ simpa [hl.ne'] using this.symm
  set k := (h-l)/3.14 with hk
  --> ⊢ ∫ (x : ℝ), (u x - m) ^ 2 ∂un l h ≤ k ^ 2 * ∫ (x : ℝ), d x ^ 2 ∂un l h
  have k0 : 0 < k := by positivity
  have dT x (hx : x ∈ Set.Icc l h) : HasDerivAt (fun x => Real.tan ((x-(l+h)/2)/k)) ((1 + Real.tan ((x-(l+h)/2)/k)^2)/k) x := by
    have := Real.pi_gt_d2
    --> this : 3.14 < Real.pi
    have : 0 < Real.cos ((x-(l+h)/2)/k) := Real.cos_pos_of_mem_Ioo ⟨by rw [lt_div_iff₀ k0]; nlinarith [hx.1, (eq_div_iff (by norm_num)).1 hk], by rw [div_lt_iff₀ k0]; /-> ⊢ x - (l + h) / 2 < Real.pi / 2 * k -/ nlinarith [hx.2, (eq_div_iff (by norm_num)).1 hk]⟩
    refine ((Real.hasDerivAt_tan this.ne').comp x (((hasDerivAt_id' x).sub_const _).div_const k)).congr_deriv ?_
    --> ⊢ 1 / Real.cos ((x - (l + h) / 2) / k) ^ 2 * (1 / k) = (1 + Real.tan ((x - (l + h) / 2) / k) ^ 2) / k
    rw [← Real.inv_one_add_tan_sq this.ne']; /-> ⊢ 1 / (1 + Real.tan ((x - (l + h) / 2) / k) ^ 2)⁻¹ * (1 / k) = (1 + Real.tan ((x - (l + h) / 2) / k) ^ 2) / k -/ simp [div_eq_mul_inv]
  have G x hx := (((dF x).fun_mul ((D x).sub_const m)).const_mul (-2)).fun_sub (((dT x hx).fun_mul ((dF x).fun_pow 2)).div_const k)
  --> G : ∀ x ∈ Set.Icc l h, HasDerivAt (fun i => -2 * ((∫ (x : ℝ) in l..i, u x - m) * (u i - m)) - Real.tan ((i - (l + h) / 2) / k) * (∫ (x : ℝ) in l..i, u x - m) ^ 2 / k) (-2 * ((u x - m) * (u x - m) + (∫ (x : ℝ) in l..x, u x - m) * d x) - ((1 + Real.tan ((x - (l + h) / 2) / k) ^ 2) / k * (∫ (x : ℝ) in l..x, u x - m) ^ 2 + Real.tan ((x - (l + h) / 2) / k) * (↑2 * (∫ (x : ℝ) in l..x, u x - m) ^ (2 - 1) * (u x - m))) / k) x
  have := intervalIntegral.sub_le_integral_of_hasDeriv_right_of_le (φ := fun x => k^2 * d x^2 - (u x - m)^2) a.le (fun x hx => (G x hx).continuousAt.continuousWithinAt)
    (fun x hx => (G x ⟨hx.1.le, hx.2.le⟩).hasDerivWithinAt) (Continuous.integrableOn_Icc (by fp)) (fun x _ => by
      --> x : ℝ;  x✝ : x ∈ Set.Ioo l h
      --> ⊢ -2 * ((u x - m) * (u x - m) + (∫ (x : ℝ) in l..x, u x - m) * d x) - ((1 + Real.tan ((x - (l + h) / 2) / k) ^ 2) / k * (∫ (x : ℝ) in l..x, u x - m) ^ 2 + Real.tan ((x - (l + h) / 2) / k) * (↑2 * (∫ (x : ℝ) in l..x, u x - m) ^ (2 - 1) * (u x - m))) / k ≤ k ^ 2 * d x ^ 2 - (u x - m) ^ 2
      generalize Real.tan _ = t; generalize ∫ y in l..x, (u y - m) = F; clear_value k
      --> t F : ℝ
      --> ⊢ -2 * ((u x - m) * (u x - m) + F * d x) - ((1 + t ^ 2) / k * F ^ 2 + t * (↑2 * F ^ (2 - 1) * (u x - m))) / k ≤ k ^ 2 * d x ^ 2 - (u x - m) ^ 2
      rw [← sub_nonneg]; refine le_of_le_of_eq (b := (k*d x+F/k)^2 + (u x-m+t*F/k)^2) (by positivity) ?_; norm_num; field_simp; /-> ⊢ (k ^ 2 * d x + F) ^ 2 + (k * (u x - m) + F * t) ^ 2 = k ^ 2 * (k ^ 2 * d x ^ 2 - (u x - m) ^ 2) - (-(k ^ 2 * 2 * ((u x - m) ^ 2 + d x * F)) - F * (F * (1 + t ^ 2) + k * (u x - m) * t * 2)) -/ ring)
  --> this : -2 * ((∫ (x : ℝ) in l..h, u x - m) * (u h - m)) - Real.tan ((h - (l + h) / 2) / k) * (∫ (x : ℝ) in l..h, u x - m) ^ 2 / k - (-2 * ((∫ (x : ℝ) in l..l, u x - m) * (u l - m)) - Real.tan ((l - (l + h) / 2) / k) * (∫ (x : ℝ) in l..l, u x - m) ^ 2 / k) ≤ ∫ (y : ℝ) in l..h, k ^ 2 * d y ^ 2 - (u y - m) ^ 2
  simp only [Fh, intervalIntegral.integral_same] at this
  --> this : -2 * (0 * (u h - m)) - Real.tan ((h - (l + h) / 2) / k) * 0 ^ 2 / k - (-2 * (0 * (u l - m)) - Real.tan ((l - (l + h) / 2) / k) * 0 ^ 2 / k) ≤ …
  have : 0 ≤ ∫ x, (k^2 * d x^2 - (u x - m)^2) ∂un l h := by rw [uni a]; /-> ⊢ 0 ≤ (∫ (x : ℝ) in l..h, k ^ 2 * d x ^ 2 - (u x - m) ^ 2) / (h - l) -/ exact div_nonneg (by simpa using this) hl.le
  glin at this; /-> this : 0 ≤ k ^ 2 * ∫ (a : ℝ), d a ^ 2 ∂un l h - ∫ (x : ℝ), (u x - m) ^ 2 ∂un l h -/ linarith
lemma trace1 {l h} (a : l < h) {u d : ℝ → ℝ} (D : ∀ x, HasDerivAt u (d x) x) (c : Continuous d) (z : ℝ) :
    ∫ x, (x-z) * d x ∂un l h + ∫ x, u x ∂un l h = ((h-z) * u h - (l-z) * u l) / (h-l) := by
  have uc : Continuous u := continuous_iff_continuousAt.2 fun x => (D x).continuousAt
  rw [← gadd (by fp) uc]; /-> ⊢ ∫ (x : ℝ), (x - z) * d x + u x ∂un l h = ((h - z) * u h - (l - z) * u l) / (h - l) -/ exact unf a (F := fun x => (x-z) * u x) (fun x => (((hasDerivAt_id' x).sub_const z).fun_mul (D x)).congr_deriv (by ring)) (by fp)
def cm (l h : ℕ → ℝ) : Measure Space := (Measure.pi fun k : Fin 3 => un (l k) (h k)).map (WithLp.toLp 2)
lemma cme (l h) (f : Space → ℝ) : ∫ x, f x ∂cm l h = ∫ x, f (WithLp.toLp 2 x) ∂Measure.pi fun k : Fin 3 => un (l k) (h k) :=
  (MeasurableEquiv.toLp 2 (Fin 3 → ℝ)).measurableEmbedding.integral_map f
lemma cmae {l h : ℕ → ℝ} {P : Space → Prop} (a : ∀ᵐ x ∂Measure.pi fun k : Fin 3 => un (l k) (h k), P (WithLp.toLp 2 x)) : ∀ᵐ x ∂cm l h, P x :=
  (MeasurableEquiv.toLp 2 (Fin 3 → ℝ)).measurableEmbedding.ae_map_iff.2 a
instance (l h) : Gd (cm l h) where
  toIsProbabilityMeasure := Measure.isProbabilityMeasure_map (by fp)
  k := by
    --> ⊢ ∃ K, IsCompact K ∧ ∀ᵐ (x : Space) ∂cm l h, x ∈ K
    obtain ⟨K, a, b⟩ := Gd.k (μ := Measure.pi fun k : Fin 3 => un (l k) (h k))
    --> K : Set (Fin 3 → ℝ);  a : IsCompact K
    --> b : ∀ᵐ (x : Fin 3 → ℝ) ∂Measure.pi fun k => un (l ↑k) (h ↑k), x ∈ K
    exact ⟨_, a.image (PiLp.continuous_toLp 2 _), cmae (b.mono fun x h => ⟨x, h, rfl⟩)⟩
def Bx (l h : ℕ → ℝ) : Set Space := {x | ∀ k : Fin 3, x k ∈ Set.Ico (l k) (h k)}
lemma Bxm (l h) : MeasurableSet (Bx l h) := by unfold Bx; /-> ⊢ MeasurableSet {x | ∀ (k : Fin 3), x.ofLp k ∈ Set.Ico (l ↑k) (h ↑k)} -/ measurability
section
variable {l h : ℕ → ℝ} (a : ∀ k : Fin 3, l k < h k)
include a
lemma cmono {f g : Space → ℝ} (H : ∀ x ∈ Bx l h, f x ≤ g x) (b : Continuous f) (c : Continuous g) : ∫ x, f x ∂cm l h ≤ ∫ x, g x ∂cm l h :=
  integral_mono_ae (gint b) (gint c) (cmae ((Filter.eventually_all.2 fun i => (Measure.tendsto_eval_ae_ae (i := i)).eventually (unae (a i))).mono fun x h => H _ h))
lemma cmvol (f : Space → ℝ) : ∫ x in Bx l h, f x = (∏ k ∈ range 3, (h k - l k)) * ∫ x, f x ∂cm l h := by
  have p k := sub_pos.2 (a k)
  --> p : ∀ (k : Fin 3), 0 < h ↑k - l ↑k
  have : (Measure.pi fun k : Fin 3 => un (l k) (h k)) = (∏ k : Fin 3, ENNReal.ofReal (h k - l k)⁻¹) • volume.restrict (Set.univ.pi fun k : Fin 3 => Set.Ico (l k) (h k)) :=
    Measure.pi_eq fun s _ => by rw [volume_pi, Measure.restrict_pi_pi]; /-> s : Fin 3 → Set ℝ;  x✝ : ∀ (i : Fin 3), MeasurableSet (s i)  ⊢ ((∏ k, ENNReal.ofReal (h ↑k - l ↑k)⁻¹) • Measure.pi fun i => volume.restrict (Set.Ico (l ↑i) (h ↑i))) (Set.univ.pi s) = ∏ i, (un (l ↑i) (h ↑i)) (s i) -/ simp [un, a, prod_mul_distrib]
  rw [cme, this, integral_smul_measure, prod_range, ENNReal.toReal_prod, smul_eq_mul, ← mul_assoc, ← prod_mul_distrib, prod_eq_one fun k _ => by rw [ENNReal.toReal_ofReal (inv_pos.2 (p k)).le, mul_inv_cancel₀ (p k).ne'], one_mul,
    ← (PiLp.volume_preserving_toLp (Fin 3)).setIntegral_preimage_emb (MeasurableEquiv.toLp 2 _).measurableEmbedding]
  --> ⊢ ∫ (x : Fin 3 → ℝ) in WithLp.toLp 2 ⁻¹' Bx l h, f (WithLp.toLp 2 x) ∂volume = ∫ (x : Fin 3 → ℝ) in Set.univ.pi fun k => Set.Ico (l ↑k) (h ↑k), f (WithLp.toLp 2 x) ∂volume
  congr 2; ext x; /-> x : Fin 3 → ℝ  ⊢ x ∈ WithLp.toLp 2 ⁻¹' Bx l h ↔ x ∈ Set.univ.pi fun k => Set.Ico (l ↑k) (h ↑k) -/ simp [Bx]
omit a in
lemma HD.sl {k u d} (D : HD (ee k) u d) (x : Fin 3 → ℝ) (y : ℝ) : HasDerivAt (fun y => u (WithLp.toLp 2 (Function.update x k y))) (d (WithLp.toLp 2 (Function.update x k y))) y := by
  have := HasDerivAt.comp_sub_const y y (by rw [sub_self]; /-> ⊢ HasDerivAt ?m.40 ?m.41 0 -/ exact D (WithLp.toLp 2 (Function.update x k y)))
  --> this : HasDerivAt (fun x_1 => u (WithLp.toLp 2 (Function.update x k y) + (x_1 - y) • ee k)) (d (WithLp.toLp 2 (Function.update x k y))) y
  refine this.congr_of_eventuallyEq (.of_forall fun t => congrArg u ?_)
  --> t : ℝ
  --> ⊢ WithLp.toLp 2 (Function.update x k t) = WithLp.toLp 2 (Function.update x k y) + (t - y) • ee k
  ext i; /-> i : Fin 3  ⊢ (WithLp.toLp 2 (Function.update x k t)).ofLp i = (… + (t - y) • ee k).ofLp i -/ by_cases h : i = k <;> simp [ee, h]
lemma poinc3 {u d} (ok : Ok ee u d) : ∫ x, u x^2 ∂cm l h - (∫ x, u x ∂cm l h)^2 ≤ ∑ k : Fin 3, ((h k-l k)/3.14)^2 * ∫ x, d k x^2 ∂cm l h := by
  have uc := ok.1.cont
  --> uc : Continuous u
  have dc k := (ok.2.1 k).cont
  --> dc : ∀ (k : Fin 3), Continuous (d k)
  simp only [cme]; refine (efron _ (by fp)).trans (sum_le_sum fun k _ => ?_)
  --> k : Fin 3;  x✝ : k ∈ univ
  --> ⊢ (∫ (x : Fin 3 → ℝ), (u (WithLp.toLp 2 x) - av (un (l ↑k) (h ↑k)) k (fun x => u (WithLp.toLp 2 x)) x) ^ 2 ∂Measure.pi fun k => un (l ↑k) (h ↑k)) ≤ ((h ↑k - l ↑k) / 3.14) ^ 2 * ∫ (x : Fin 3 → ℝ), d k (WithLp.toLp 2 x) ^ 2 ∂Measure.pi fun k => un (l ↑k) (h ↑k)
  rw [← avi _ k (by fp), ← avi _ k (f := fun x => d k _^2) (by fp), ← integral_const_mul]
  --> ⊢ (∫ (x : Fin 3 → ℝ), av (un (l ↑k) (h ↑k)) k (fun x => …) x ∂…) ≤ ∫ (a : Fin 3 → ℝ), ((h ↑k - l ↑k) / 3.14) ^ 2 * av (un (l ↑k) (h ↑k)) k (fun x => d k (WithLp.toLp 2 x) ^ 2) a ∂…
  refine gmono _ (fun x => ?_)
  --> x : Fin 3 → ℝ  ⊢ … ≤ ((h ↑k - l ↑k) / 3.14) ^ 2 * av (un (l ↑k) (h ↑k)) k … x
  simpa [av] using poinc (a k) ((ok.2.2 k).sl x) (by fp)
lemma halves {d : Space → ℝ} (c : Continuous d) (k : Fin 3) :
    2 * ((∫ x, (x k - l k) * d x ∂cm l h)^2 + (∫ x, (x k - h k) * d x ∂cm l h)^2) / (h k - l k)^2 ≤ ∫ x, d x^2 ∂cm l h := by
  have p := sub_pos.2 (a k)
  --> p : 0 < h ↑k - l ↑k
  have m : ∫ x, x k ∂cm l h = (h k + l k)/2 := by
    rw [cme, ← avi _ k (by fp)]; simp [av, uni (a k)]; field_simp; /-> ⊢ h ↑k ^ 2 - l ↑k ^ 2 = (h ↑k - l ↑k) * (h ↑k + l ↑k) -/ ring
  generalize hA : ∫ x, (x k - l k) * d x ∂cm l h = A
  --> A : ℝ;  hA : ∫ (x : Space), (x.ofLp k - l ↑k) * d x ∂cm l h = A
  --> ⊢ 2 * (A ^ 2 + …) / (h ↑k - l ↑k) ^ 2 ≤ ∫ (x : Space), d x ^ 2 ∂cm l h
  generalize hB : ∫ x, (x k - h k) * d x ∂cm l h = B
  --> B : ℝ;  hB : ∫ (x : Space), (x.ofLp k - h ↑k) * d x ∂cm l h = B
  --> ⊢ 2 * (A ^ 2 + B ^ 2) / (h ↑k - l ↑k) ^ 2 ≤ ∫ (x : Space), d x ^ 2 ∂cm l h
  have := cmono a (f := fun x => 4*A*(h k-l k) * ((x k - l k) * d x) + 4*B*(h k-l k) * ((x k - h k) * d x) - 4*A^2*(x k-l k) - 4*B^2*(h k-x k)) (g := fun x => (h k-l k)^3 * d x^2) (fun x hx => by
    --> x : Space;  hx : x ∈ Bx l h
    --> ⊢ 4 * A * (h ↑k - l ↑k) * ((x.ofLp k - l ↑k) * d x) + 4 * B * (h ↑k - l ↑k) * ((x.ofLp k - h ↑k) * d x) - 4 * A ^ 2 * (x.ofLp k - l ↑k) - 4 * B ^ 2 * (h ↑k - x.ofLp k) ≤ (h ↑k - l ↑k) ^ 3 * d x ^ 2
    linarith [mul_nonneg (sub_nonneg.2 (hx k).1) (sq_nonneg ((h k-l k)*d x-2*A)), mul_nonneg (sub_nonneg.2 (hx k).2.le) (sq_nonneg ((h k-l k)*d x+2*B))]) (by fp) (by fp)
  --> this : ∫ (x : Space), 4 * A * (h ↑k - l ↑k) * ((x.ofLp k - l ↑k) * d x) + 4 * B * (h ↑k - l ↑k) * ((x.ofLp k - h ↑k) * d x) - 4 * A ^ 2 * (x.ofLp k - l ↑k) - 4 * B ^ 2 * (h ↑k - x.ofLp k) ∂cm l h ≤ ∫ (x : Space), (h ↑k - l ↑k) ^ 3 * d x ^ 2 ∂cm l h
  glin at this; rw [m, hA, hB] at this
  --> this : 4 * A * (h ↑k - l ↑k) * A + 4 * B * (h ↑k - l ↑k) * B - 4 * A ^ 2 * ((h ↑k + l ↑k) / 2 - l ↑k) - 4 * B ^ 2 * (h ↑k - (h ↑k + l ↑k) / 2) ≤ (h ↑k - l ↑k) ^ 3 * ∫ (a : Space), d a ^ 2 ∂cm l h
  rw [div_le_iff₀ (by positivity)]; refine le_of_mul_le_mul_left ?_ p; /-> ⊢ (h ↑k - l ↑k) * (2 * (A ^ 2 + B ^ 2)) ≤ (h ↑k - l ↑k) * ((∫ (x : Space), d x ^ 2 ∂cm l h) * (h ↑k - l ↑k) ^ 2) -/ linarith
lemma edge {l' h' : ℕ → ℝ} {u d} (ok : Ok ee u d) (k : Fin 3) (b : l' k < h' k) (e : l' k = h k) (o : ∀ i : Fin 3, i ≠ k → l i = l' i ∧ h i = h' i) :
    ∫ x, ((x k - l k) * d k x + u x) ∂cm l h = ∫ x, ((x k - h' k) * d k x + u x) ∂cm l' h' := by
  have uc := ok.1.cont
  --> uc : Continuous u
  have dc k := (ok.2.1 k).cont
  --> dc : ∀ (k : Fin 3), Continuous (d k)
  rw [cme, cme, ← avi _ k (by fp), ← avi' (fun k : Fin 3 => un (l k) (h k)) (fun k => un (l' k) (h' k)) k (fun i hi => by simp [o i hi]) (by fp)]
  --> ⊢ (∫ (x : Fin 3 → ℝ), av (un (l ↑k) (h ↑k)) k (fun x => ((WithLp.toLp 2 x).ofLp k - l ↑k) * d k (WithLp.toLp 2 x) + u (WithLp.toLp 2 x)) x ∂Measure.pi fun k => un (l ↑k) (h ↑k)) = ∫ (x : Fin 3 → ℝ), av (un (l' ↑k) (h' ↑k)) k (fun x => ((WithLp.toLp 2 x).ofLp k - h' ↑k) * d k (WithLp.toLp 2 x) + u (WithLp.toLp 2 x)) x ∂Measure.pi fun k => un (l ↑k) (h ↑k)
  refine icg fun x => ?_
  --> x : Fin 3 → ℝ
  --> ⊢ av (un (l ↑k) (h ↑k)) k (fun x => ((WithLp.toLp 2 x).ofLp k - l ↑k) * d k (WithLp.toLp 2 x) + u (WithLp.toLp 2 x)) x = av (un (l' ↑k) (h' ↑k)) k (fun x => ((WithLp.toLp 2 x).ofLp k - h' ↑k) * d k (WithLp.toLp 2 x) + u (WithLp.toLp 2 x)) x
  simp only [av, Function.update_self]; glin
  --> ⊢ ∫ (x_1 : ℝ), (x_1 - l ↑k) * d k (WithLp.toLp 2 (Function.update x k x_1)) ∂un (l ↑k) (h ↑k) + ∫ (x_1 : ℝ), u (WithLp.toLp 2 (Function.update x k x_1)) ∂un (l ↑k) (h ↑k) = ∫ (x_1 : ℝ), (x_1 - h' ↑k) * d k (WithLp.toLp 2 (Function.update x k x_1)) ∂un (l' ↑k) (h' ↑k) + ∫ (x_1 : ℝ), u (WithLp.toLp 2 (Function.update x k x_1)) ∂un (l' ↑k) (h' ↑k)
  rw [trace1 (a k) ((ok.2.2 k).sl x) (by fp), trace1 b ((ok.2.2 k).sl x) (by fp), div_eq_div_iff (sub_pos.2 (a k)).ne' (sub_pos.2 b).ne', e]; /-> ⊢ ((h ↑k - l ↑k) * u (WithLp.toLp 2 (Function.update x k (h ↑k))) - (l ↑k - l ↑k) * u (WithLp.toLp 2 (Function.update x k (l ↑k)))) * (h' ↑k - h ↑k) = ((h' ↑k - h' ↑k) * u (WithLp.toLp 2 (Function.update x k (h' ↑k))) - (h ↑k - h' ↑k) * u (WithLp.toLp 2 (Function.update x k (h ↑k)))) * (h ↑k - l ↑k) -/ ring
lemma cellb {u d} (ok : Ok ee u d) {W ω r : Space → ℝ} (cW : Continuous W) (cω : Continuous ω) (cr : Continuous r) {V D k0 : ℝ} (H : ∀ x ∈ Bx l h, W x ≤ V ∧ 0 < ω x ∧ 1/ω x ≤ D) :
    ∑ k : Fin 3, (k0 - max (V+D) 0 * ((h k-l k)/3.14)^2) * (∫ x, d k x^2 ∂cm l h) - V * (∫ x, u x ∂cm l h)^2 + 2 * (∫ x, u x ∂cm l h) * (∫ x, r x ∂cm l h) + (∫ x, ω x * r x ∂cm l h)^2 / (∫ x, ω x ∂cm l h)
    ≤ ∫ x, (k0 * ∑ k, d k x^2 - W x * u x^2 + 2 * (r x * u x) + ω x * r x * r x) ∂cm l h := by
  have uc := ok.1.cont
  --> uc : Continuous u
  have dc k := (ok.2.1 k).cont
  --> dc : ∀ (k : Fin 3), Continuous (d k)
  have P := mul_le_mul (le_max_left (V+D) 0) (poinc3 a ok) (sub_nonneg.2 (jens _ uc)) (le_max_right _ _)
  --> P : (V + D) * (∫ (x : Space), u x ^ 2 ∂cm l h - (∫ (x : Space), u x ∂cm l h) ^ 2) ≤ max (V + D) 0 * ∑ k, ((h ↑k - l ↑k) / 3.14) ^ 2 * ∫ (x : Space), d k x ^ 2 ∂cm l h
  generalize hz : ∫ x, u x ∂cm l h = z at *
  --> z : ℝ;  hz : ∫ (x : Space), u x ∂cm l h = z
  --> P : (V + D) * (∫ (x : Space), u x ^ 2 ∂cm l h - z ^ 2) ≤ …
  --> ⊢ … - V * z ^ 2 + 2 * z * ∫ (x : Space), r x ∂cm l h + … ≤ …
  generalize hm : (∫ x, ω x * r x ∂cm l h) / (∫ x, ω x ∂cm l h) = m
  --> m : ℝ;  hm : (∫ (x : Space), ω x * r x ∂cm l h) / ∫ (x : Space), ω x ∂cm l h = m
  refine le_trans ?_ (cmono a (f := fun x => k0 * ∑ k, d k x^2 - (V+D) * u x^2 + (2*D*z+2*m) * u x - (D*z^2+2*m*z) + 2*z*r x + 2*m*(ω x * r x) - m^2 * ω x) (fun x hx => ?_) (by fp) (by fp))
  --> ⊢ … ≤ ∫ (x : Space), k0 * ∑ k, d k x ^ 2 - (V + D) * u x ^ 2 + (2 * D * z + 2 * m) * u x - (D * z ^ 2 + 2 * m * z) + 2 * z * r x + 2 * m * (ω x * r x) - m ^ 2 * ω x ∂cm l h
  · glin; rw [hz]
    --> ⊢ … ≤ k0 * ∑ i, ∫ (x : Space), d i x ^ 2 ∂cm l h - (V + D) * ∫ (a : Space), u a ^ 2 ∂cm l h + (2 * D * z + 2 * m) * z - (D * z ^ 2 + 2 * m * z) + 2 * z * ∫ (x : Space), r x ∂cm l h + 2 * m * ∫ (x : Space), ω x * r x ∂cm l h - m ^ 2 * ∫ (x : Space), ω x ∂cm l h
    have : (∫ x, ω x * r x ∂cm l h)^2 / (∫ x, ω x ∂cm l h) = 2*m*(∫ x, ω x * r x ∂cm l h) - m^2 * ∫ x, ω x ∂cm l h := by rw [← hm]; /-> ⊢ … = 2 * ((∫ (x : Space), ω x * r x ∂cm l h) / ∫ (x : Space), ω x ∂cm l h) * ∫ (x : Space), ω x * r x ∂cm l h - ((∫ (x : Space), ω x * r x ∂cm l h) / ∫ (x : Space), ω x ∂cm l h) ^ 2 * ∫ (x : Space), ω x ∂cm l h -/ grind
    simp only [Fin.sum_univ_three] at P ⊢; /-> P : … ≤ max (V + D) 0 * (((h ↑0 - l ↑0) / 3.14) ^ 2 * ∫ (x : Space), d 0 x ^ 2 ∂cm l h + ((h ↑1 - l ↑1) / 3.14) ^ 2 * ∫ (x : Space), d 1 x ^ 2 ∂cm l h + ((h ↑2 - l ↑2) / 3.14) ^ 2 * ∫ (x : Space), d 2 x ^ 2 ∂cm l h)  ⊢ (long) -/ linarith
  --> x : Space;  hx : x ∈ Bx l h
  --> ⊢ k0 * ∑ k, d k x ^ 2 - (V + D) * u x ^ 2 + (2 * D * z + 2 * m) * u x - (D * z ^ 2 + 2 * m * z) + 2 * z * r x + 2 * m * (ω x * r x) - m ^ 2 * ω x ≤ …
  · obtain ⟨h1, h2, h3⟩ := H x hx
    --> h1 : W x ≤ V;  h2 : 0 < ω x;  h3 : 1 / ω x ≤ D
    have : 0 ≤ 1/ω x * (u x-z)^2 + 2*(u x-z)*(r x-m) + ω x*(r x-m)^2 := le_of_le_of_eq (b := (u x-z+ω x*(r x-m))^2/ω x) (by positivity) (by field_simp; /-> ⊢ (u x - z + ω x * (r x - m)) ^ 2 = (u x - z) * (u x - z + ω x * (r x - m) * 2) + ω x ^ 2 * (r x - m) ^ 2 -/ ring)
    linarith [mul_le_mul_of_nonneg_right h1 (sq_nonneg (u x)), mul_le_mul_of_nonneg_right h3 (sq_nonneg (u x-z))]
end
section
open Function
abbrev Cf := Fin 11 → Space
section
variable {ι : Type} [Fintype ι]
def Qf (G : ι → ι → ℝ) (c : ι → ℝ) := ∑ i, ∑ j, c i * G i j * c j
lemma Qadd (G H : ι → ι → ℝ) (c) : Qf (fun i j => G i j + H i j) c = Qf G c + Qf H c := by unfold Qf; sring
lemma Qsub (G H : ι → ι → ℝ) (c) : Qf (fun i j => G i j - H i j) c = Qf G c - Qf H c := by unfold Qf; sring
lemma Qmul (a : ℝ) (H : ι → ι → ℝ) (c) : Qf (fun i j => a * H i j) c = a * Qf H c := by unfold Qf; sring
lemma Qsum {κ : Type} (s : Finset κ) (H : κ → ι → ι → ℝ) (c) : Qf (fun i j => ∑ k ∈ s, H k i j) c = ∑ k ∈ s, Qf (H k) c := by
  simp only [Qf, mul_sum, sum_mul, sum_comm (s := s)]
lemma Qd [DecidableEq ι] (a c : ι → ℝ) : Qf (fun i j => if i = j then a i else 0) c = ∑ i, a i * c i^2 := by simp [Qf]; scg; ring
lemma Qr (a b c : ι → ℝ) : Qf (fun i j => a i * b j) c = (∑ i, c i * a i) * ∑ i, c i * b i := by rw [sum_mul_sum, Qf]; scg; /-> x✝¹ x✝ : ι  ⊢ c x✝¹ * (a x✝¹ * b x✝) * c x✝ = c x✝¹ * a x✝¹ * (c x✝ * b x✝) -/ ring
def Tr (Z G : ι → ι → ℝ) := ∑ i, ∑ j, Z i j * G i j
lemma Tadd (Z G H : ι → ι → ℝ) : Tr Z (fun i j => G i j + H i j) = Tr Z G + Tr Z H := by unfold Tr; sring
lemma Tsub (Z G H : ι → ι → ℝ) : Tr Z (fun i j => G i j - H i j) = Tr Z G - Tr Z H := by unfold Tr; sring
lemma Tmul (a : ℝ) (Z H : ι → ι → ℝ) : Tr Z (fun i j => a * H i j) = a * Tr Z H := by unfold Tr; /-> ⊢ ∑ i, ∑ j, Z i j * (fun i j => a * H i j) i j = a * ∑ i, ∑ j, Z i j * H i j -/ sring
lemma Tsum {κ : Type} (s : Finset κ) (Z) (H : κ → ι → ι → ℝ) : Tr Z (fun i j => ∑ k ∈ s, H k i j) = ∑ k ∈ s, Tr Z (H k) := by
  simp only [Tr, mul_sum, sum_comm (s := s)]
lemma psdQ {n Z} (h : psd n Z) (f : ι → ℕ) (hf : ∀ i, f i < n) (c) : 0 ≤ Qf (fun i j => Z (f i) (f j)) c := by
  have := h fun a => ∑ i, if f i = a then c i else 0
  --> this : 0 ≤ ∑ i ∈ range n, ∑ j ∈ range n, (∑ i_1, if f i_1 = i then c i_1 else 0) * Z i j * ∑ i, if f i = j then c i else 0
  simp only [sum_mul, mul_sum, sum_comm (s := range n) (t := univ)] at this
  --> this : 0 ≤ ∑ x, ∑ y, ∑ x_1 ∈ range n, ∑ x_2 ∈ range n, (if f y = x_1 then c y else 0) * Z x_1 x_2 * if f x = x_2 then c x else 0
  rw [Qf, sum_comm]; /-> ⊢ 0 ≤ ∑ y, ∑ x, c x * Z (f x) (f y) * c y -/ simpa [hf] using this
open scoped MatrixOrder in
lemma schur {n Z} (h : psd n Z) (s : ∀ i j, Z i j = Z j i) (f : ι → ℕ) (hf : ∀ i, f i < n) {G : ι → ι → ℝ} (g : ∀ c, 0 ≤ Qf G c) : 0 ≤ Tr (fun i j => Z (f i) (f j)) G := by
  classical
  have : (Matrix.of fun i j => Z (f i) (f j)).PosSemidef := .of_dotProduct_mulVec_nonneg (by ext i j; exact s _ _) fun c => by
    --> c : ι → ℝ  ⊢ 0 ≤ star c ⬝ᵥ (Matrix.of fun i j => Z (f i) (f j)).mulVec c
    simpa [Qf, dotProduct, Matrix.mulVec, mul_sum, mul_assoc] using psdQ h f hf c
  obtain ⟨B, hB⟩ := CStarAlgebra.nonneg_iff_eq_star_mul_self.1 this.nonneg
  --> B : Matrix ι ι ℝ;  hB : (Matrix.of fun i j => Z (f i) (f j)) = star B * B
  have e i j : Z (f i) (f j) = ∑ k, B k i * B k j := congrFun₂ hB i j
  refine (sum_nonneg (s := univ) fun k _ => g (B k)).trans_eq ?_
  --> ⊢ ∑ i, Qf G (B i) = Tr (fun i j => Z (f i) (f j)) G
  simp only [Tr, Qf, e, sum_mul]; rw [sum_comm]; refine scg fun _ => ?_; rw [sum_comm]; scg; /-> x✝² x✝¹ x✝ : ι  ⊢ B x✝ x✝² * G x✝² x✝¹ * B x✝ x✝¹ = B x✝ x✝² * B x✝ x✝¹ * G x✝² x✝¹ -/ ring
lemma Qi {X : Type} [NormedAddCommGroup X] [ProperSpace X] [MeasurableSpace X] [BorelSpace X] (μ : Measure X) [Gd μ] {f g : ι → X → ℝ} (a : ∀ i, Continuous (f i)) (b : ∀ i, Continuous (g i)) (c) :
    ∫ x, (∑ i, c i * f i x) * (∑ i, c i * g i x) ∂μ = Qf (fun i j => ∫ x, f i x * g j x ∂μ) c := by
  simp only [sum_mul_sum, mul_mul_mul_comm (c _) (f _ _)]; glin; unfold Qf; scg; /-> x✝¹ x✝ : ι  ⊢ c x✝¹ * c x✝ * ∫ (a : X), f x✝¹ a * g x✝ a ∂μ = c x✝¹ * (fun i j => ∫ (x : X), f i x * g j x ∂μ) x✝¹ x✝ * c x✝ -/ ring
end
abbrev PP (μ : Measure Space) : Measure Cf := Measure.pi fun _ => μ
def sw (p q : Fin 11) (u : Cf → ℝ) (x : Cf) := u (x ∘ Equiv.swap p q)
@[fun_prop] lemma swc (p q) {u : Cf → ℝ} (c : Continuous u) : Continuous (sw p q u) := c.comp (continuous_pi fun _ => continuous_apply _)
lemma iperm (μ : Measure Space) [SigmaFinite μ] (σ : Equiv.Perm (Fin 11)) (u : Cf → ℝ) : ∫ x, u (x ∘ σ) ∂PP μ = ∫ x, u x ∂PP μ :=
  (measurePreserving_piCongrLeft (fun _ => μ) σ).symm.integral_comp' u
def sn (p : Fin 11) : ℝ := if p.val < 6 then 1 else -1
lemma ssplit (f : Fin 11 → Fin 11 → ℝ) : ∑ p, ∑ q, f p q = ∑ p, f p p + ∑ p, ∑ q ∈ univ.erase p, f p q := by simp
lemma sswap (f : Fin 11 → Fin 11 → ℝ) : ∑ p, ∑ q ∈ univ.erase p, f p q = ∑ p, ∑ q ∈ univ.erase p, f q p := sum_comm' (by simp [eq_comm])
def an (μ : Measure Space) (f : Space → ℝ) (p : Fin 11) (u : Cf → ℝ) (x : Cf) := ∫ y, f y * u (update x p y) ∂μ
def ip (μ : Measure Space) (u v : Cf → ℝ) := ∫ x, u x * v x ∂PP μ
variable {μ : Measure Space} [Gd μ] {f g : Space → ℝ} {u v ψ : Cf → ℝ} {p q : Fin 11}
@[fun_prop] lemma anc (a : Continuous f) (c : Continuous u) : Continuous (an μ f p u) := gcont (by fp)
@[simp] lemma anu (x y) : an μ f p u (update x p y) = an μ f p u x := by simp [an]
lemma ips (u v) : ip μ u v = ip μ v u := icg fun _ => mul_comm _ _
lemma adj (a : Continuous f) (c : Continuous u) (d : Continuous v) (i : ∀ x y, v (update x p y) = v x) :
    ip μ (fun x => f (x p) * v x) u = ip μ v (an μ f p u) := by
  rw [ip, ← avi _ p (by fp)]; refine icg fun x => ?_
  --> x : Fin 11 → Space  ⊢ av μ p (fun x => f (x p) * v x * u x) x = v x * an μ f p u x
  simp only [av, an, i, update_self, ← integral_const_mul]; /-> ⊢ ∫ (y : Space), f y * v x * u (update x p y) ∂μ = ∫ (a : Space), v x * (f a * u (update x p a)) ∂μ -/ exact icg fun _ => by ring
lemma ancomm (h : p ≠ q) (a : Continuous f) (b : Continuous g) (c : Continuous u) : an μ f p (an μ g q u) = an μ g q (an μ f p u) := by
  ext x; simp only [an, ← integral_const_mul]; rw [integral_integral_swap (gint (by fp))]; /-> x : Cf  ⊢ ∫ (y : Space), ∫ (x_1 : Space), f x_1 * (g y * u (update (update x p x_1) q y)) ∂μ ∂μ = ∫ (y : Space), ∫ (a : Space), g y * (f a * u (update (update x q y) p a)) ∂μ ∂μ -/ simp only [update_comm h, mul_left_comm]
lemma answ (h : p ≠ q) : an μ f p (an μ g q (sw p q u)) = an μ f q (an μ g p u) := by
  ext x; simp only [an, sw]; congr! 7; ext1 i; simp only [comp_apply, update_apply, Equiv.swap_apply_def]; /-> x : Cf;  x✝¹ x✝ : Space;  i : Fin 11  ⊢ (if (if i = p then q else if i = q then p else i) = q then x✝ else if (if i = p then q else if i = q then p else i) = p then x✝¹ else x (if i = p then q else if i = q then p else i)) = if i = p then x✝ else if i = q then x✝¹ else x i -/ grind
lemma anneg : an μ f p (fun x => -u x) = fun x => -an μ f p u x := by ext; /-> x✝ : Cf  ⊢ an μ f p (fun x => -u x) x✝ = -an μ f p u x✝ -/ simp [an, integral_neg]
def Bo (μ : Measure Space) (f g : Space → ℝ) (p : Fin 11) (u : Cf → ℝ) (x : Cf) := f (x p) * an μ g p u x
@[fun_prop] lemma Boc (a : Continuous f) (b : Continuous g) (c : Continuous u) : Continuous (Bo μ f g p u) := by unfold Bo; /-> ⊢ Continuous fun x => f (x p) * an μ g p u x -/ fp
lemma Bsw (r s) : sw r s (Bo μ f g p u) = Bo μ f g (Equiv.swap r s p) (sw r s u) := by
  ext x; /-> x : Cf  ⊢ sw r s (Bo μ f g p u) x = Bo μ f g ((Equiv.swap r s) p) (sw r s u) x -/ simp [sw, Bo, an, update_comp_equiv]
lemma Bcross {f' g' : Space → ℝ} (h : p ≠ q) (a : Continuous f) (b : Continuous g) (a' : Continuous f') (b' : Continuous g') (c : Continuous u) (d : Continuous v) :
    ip μ (Bo μ f g p u) (Bo μ f' g' q v) = ip μ (an μ g p (an μ f' q u)) (an μ f p (an μ g' q v)) := by
  have : an μ f p (Bo μ f' g' q v) = fun x => f' (x q) * an μ f p (an μ g' q v) x := by
    ext x; rw [an, an, ← integral_const_mul]; /-> x : Cf  ⊢ ∫ (y : Space), f y * Bo μ f' g' q v (update x p y) ∂μ = ∫ (a : Space), f' (x q) * (f a * an μ g' q v (update x p a)) ∂μ -/ exact icg fun y => by simp [Bo, h.symm]; /-> y : Space  ⊢ f y * (f' (x q) * an μ g' q v (update x p y)) = f' (x q) * (f y * an μ g' q v (update x p y)) -/ ring
  refine (adj a (by fp) (by fp) anu).trans ?_
  --> ⊢ ip μ (an μ g p u) (an μ f p (Bo μ f' g' q v)) = ip μ (an μ g p (an μ f' q u)) (an μ f p (an μ g' q v))
  rw [this, ips, adj a' (by fp) (by fp) (by rw [ancomm h a b' d]; exact anu), ips, ancomm h b a' c]
lemma gram (s : Finset (Fin 11)) {Y : Fin 11 → Cf → ℝ} (c : ∀ p, Continuous (Y p)) (d : Continuous u) (e : Fin 11 → ℝ) :
    0 ≤ ∑ p ∈ s, ∑ q ∈ s, e p * e q * ip μ (Y p) (Y q) + 2 * ∑ p ∈ s, e p * ip μ (Y p) u + ip μ u u := by
  have := gmono (PP μ) (f := fun _ => 0) (g := fun x => ∑ p ∈ s, ∑ q ∈ s, e p * e q * (Y p x * Y q x) + 2 * ∑ p ∈ s, e p * (Y p x * u x) + u x * u x) fun x =>
    (sq_nonneg (∑ p ∈ s, e p * Y p x + u x)).trans_eq (by rw [add_sq, sq, sq, sum_mul_sum]; congr 2; (scg; ring); /-> x : Cf  ⊢ (2 * ∑ p ∈ s, e p * Y p x) * u x = 2 * ∑ p ∈ s, e p * (Y p x * u x) -/ sring)
  --> this : ∫ (x : Cf), 0 ∂PP μ ≤ ∫ (x : Cf), ∑ p ∈ s, ∑ q ∈ s, e p * e q * (Y p x * Y q x) + 2 * ∑ p ∈ s, e p * (Y p x * u x) + u x * u x ∂PP μ
  glin at this; /-> this : 0 ≤ ∑ x ∈ s, ∑ x_1 ∈ s, e x * e x_1 * ∫ (a : Cf), Y x a * Y x_1 a ∂PP μ + 2 * ∑ x ∈ s, e x * ∫ (a : Cf), Y x a * u a ∂PP μ + ∫ (x : Cf), u x * u x ∂PP μ -/ exact this
lemma flipb (c : Continuous u) (s : Finset (Fin 11)) (hp : p ∉ s) (H : ∀ q ∈ s, ∀ r ∈ s, q ≠ r → ∀ x, sw q r u x = -u x) : ∑ q ∈ s, ip μ u (sw p q u) ≤ ip μ u u := by
  have := gram (μ := μ) s (fun q => swc p q c) c fun _ => -1
  --> this : 0 ≤ ∑ p_1 ∈ s, ∑ q ∈ s, -1 * -1 * ip μ (sw p p_1 u) (sw p q u) + 2 * ∑ p_1 ∈ s, -1 * ip μ (sw p p_1 u) u + ip μ u u
  have e q (hq : q ∈ s) r (hr : r ∈ s) : (-1) * (-1) * ip μ (sw p q u) (sw p r u) = (if q = r then ip μ u u + ip μ u (sw p r u) else 0) - ip μ u (sw p r u) := by
    split_ifs with h
    --> h : q = r  ⊢ -1 * -1 * ip μ (sw p q u) (sw p r u) = ip μ u u + ip μ u (sw p r u) - ip μ u (sw p r u)
    · subst h; simp; /-> hr : q ∈ s  ⊢ ip μ (sw p q u) (sw p q u) = ip μ u u -/ exact iperm μ _ fun x => u x * u x
    --> h : ¬q = r  ⊢ -1 * -1 * ip μ (sw p q u) (sw p r u) = 0 - ip μ u (sw p r u)
    · simp; rw [ips u, ip, ip, ← integral_neg, ← iperm μ (Equiv.swap p q)]; refine icg fun x => ?_
      --> x : Cf  ⊢ sw p q u (x ∘ ⇑(Equiv.swap p q)) * sw p r u (x ∘ ⇑(Equiv.swap p q)) = -(sw p r u x * u x)
      have k := H q hq r hr h (x ∘ Equiv.swap p r)
      --> k : sw q r u (x ∘ ⇑(Equiv.swap p r)) = -u (x ∘ ⇑(Equiv.swap p r))
      have k2 : (x ∘ Equiv.swap p q) ∘ Equiv.swap p r = (x ∘ Equiv.swap p r) ∘ Equiv.swap q r := by
        ext1 i; simp only [comp_apply, Equiv.swap_apply_def]; /-> i : Fin 11  ⊢ x (if (if i = p then r else if i = r then p else i) = p then q else if (if i = p then r else if i = r then p else i) = q then p else if i = p then r else if i = r then p else i) = x (if (if i = q then r else if i = r then q else i) = p then r else if (if i = q then r else if i = r then q else i) = r then p else if i = q then r else if i = r then q else i) -/ grind
      simp only [sw] at k ⊢; rw [k2, k]; /-> k : u ((x ∘ ⇑(Equiv.swap p r)) ∘ ⇑(Equiv.swap q r)) = -u (x ∘ ⇑(Equiv.swap p r))  ⊢ u ((x ∘ ⇑(Equiv.swap p q)) ∘ ⇑(Equiv.swap p q)) * -u (x ∘ ⇑(Equiv.swap p r)) = -(u (x ∘ ⇑(Equiv.swap p r)) * u x) -/ simp [comp_def, mul_comm]
  rw [sum_congr rfl fun q hq => sum_congr rfl (e q hq)] at this
  --> this : 0 ≤ ∑ q ∈ s, ∑ x ∈ s, ((if q = x then ip μ u u + ip μ u (sw p x u) else 0) - ip μ u (sw p x u)) + … + ip μ u u
  simp [sum_add_distrib, ips _ u] at this
  --> this : 0 ≤ ↑(#s) * ip μ u u + ∑ x ∈ s, ip μ u (sw p x u) - ↑(#s) * ∑ x ∈ s, ip μ u (sw p x u) + -(2 * ∑ x ∈ s, ip μ u (sw p x u)) + ip μ u u
  nlinarith [(#s).cast_nonneg (α := ℝ)]
variable {M : ℕ}
abbrev II (M : ℕ) := Fin M × Fin M
def fl (I : II M) : ℕ := I.1 * M + I.2
lemma fll (I : II M) : fl I < M*M := by unfold fl; /-> ⊢ ↑I.1 * M + ↑I.2 < M * M -/ nlinarith [I.1.2, I.2.2]
def ga1 (μ : Measure Space) (φ : Fin M → Space → ℝ) (ψ p i j) := ip μ (an μ (φ i) p ψ) (an μ (φ j) p ψ)
def ga2 (μ : Measure Space) (φ : Fin M → Space → ℝ) (ψ p q) (I J : II M) := ip μ (an μ (φ I.1) p (an μ (φ I.2) q ψ)) (an μ (φ J.1) p (an μ (φ J.2) q ψ))
def dG1 (G : Fin M → Fin M → ℝ) (I J : II M) := if I.1 = J.1 then G I.2 J.2 else 0
def xG (G : II M → II M → ℝ) (I J : II M) := G (I.2, J.1) (I.1, J.2)
def yG (G : II M → II M → ℝ) (I J : II M) := G (I.2, J.1) (J.2, I.1)
variable {φ : Fin M → Space → ℝ}
lemma pauli1 (a : Continuous f) (c : Continuous ψ) (P : Pauli 6 ψ) {t : ℝ} (t0 : 0 < t) (ht : ∫ y, f y^2 ∂μ ≤ t) : ∑ p, ip μ (an μ f p ψ) (an μ f p ψ) ≤ 2 * t * ip μ ψ ψ := by
  have key (s : Finset (Fin 11)) (hs : ∀ p ∈ s, ∀ q ∈ s, (p.val < 6 ↔ q.val < 6)) : ∑ p ∈ s, ip μ (an μ f p ψ) (an μ f p ψ) ≤ t * ip μ ψ ψ := by
    have := gram (μ := μ) s (fun p => Boc (μ := μ) (p := p) a a c) c fun _ => -1/t
    --> this : 0 ≤ ∑ p ∈ s, ∑ q ∈ s, -1 / t * (-1 / t) * ip μ (Bo μ f f p ψ) (Bo μ f f q ψ) + 2 * ∑ p ∈ s, -1 / t * ip μ (Bo μ f f p ψ) ψ + ip μ ψ ψ
    have e p : ip μ (Bo μ f f p ψ) ψ = _ := adj a c (anc a c) anu
    --> e : ∀ (p : Fin 11), ip μ (Bo μ f f p ψ) ψ = ip μ (an μ f p ψ) (an μ f p ψ)
    have h p (hp : p ∈ s) : ∑ q ∈ s, ip μ (Bo μ f f p ψ) (Bo μ f f q ψ) ≤ t * ip μ (an μ f p ψ) (an μ f p ψ) := by
      rw [sum_eq_single_of_mem p hp]
      --> ⊢ ip μ (Bo μ f f p ψ) (Bo μ f f p ψ) ≤ t * ip μ (an μ f p ψ) (an μ f p ψ)
      · rw [ip, ip, ← integral_const_mul, ← avi _ p (by fp)]; refine gmono _ fun x => ?_
        --> x : Fin 11 → Space
        --> ⊢ av μ p (fun x => Bo μ f f p ψ x * Bo μ f f p ψ x) x ≤ t * (an μ f p ψ x * an μ f p ψ x)
        simp only [av, Bo, anu, update_self, ← sq, mul_pow, integral_mul_const]; /-> ⊢ (∫ (a : Space), f a ^ 2 ∂μ) * an μ f p ψ x ^ 2 ≤ t * an μ f p ψ x ^ 2 -/ gcongr
      --> ⊢ ∀ b ∈ s, b ≠ p → ip μ (Bo μ f f p ψ) (Bo μ f f b ψ) = 0
      · intro q hq n
        --> q : Fin 11;  hq : q ∈ s;  n : q ≠ p  ⊢ ip μ (Bo μ f f p ψ) (Bo μ f f q ψ) = 0
        have k := answ (μ := μ) (f := f) (g := f) (u := ψ) n.symm
        --> k : an μ f p (an μ f q (sw p q ψ)) = an μ f q (an μ f p ψ)
        rw [show sw p q ψ = _ from funext (P p q n.symm (hs p hp q hq)), anneg, anneg, ancomm n a a c] at k
        --> k : (fun x => -an μ f p (an μ f q ψ) x) = an μ f p (an μ f q ψ)
        have z x : an μ f p (an μ f q ψ) x = 0 := by linarith [congrFun k x]
        rw [Bcross n.symm a a a a c c]; /-> ⊢ ip μ (an μ f p (an μ f q ψ)) (an μ f p (an μ f q ψ)) = 0 -/ simp [ip, z]
    have h := sum_le_sum h
    --> h : ∑ i ∈ s, ∑ q ∈ s, ip μ (Bo μ f f i ψ) (Bo μ f f q ψ) ≤ ∑ i ∈ s, t * ip μ (an μ f i ψ) (an μ f i ψ)
    simp only [e, ← mul_sum] at this h
    --> this : 0 ≤ -1 / t * (-1 / t) * ∑ i ∈ s, ∑ i_1 ∈ s, ip μ (Bo μ f f i ψ) (Bo μ f f i_1 ψ) + 2 * (-1 / t * ∑ i ∈ s, ip μ (an μ f i ψ) (an μ f i ψ)) + ip μ ψ ψ
    --> h : ∑ i ∈ s, ∑ q ∈ s, ip μ (Bo μ f f i ψ) (Bo μ f f q ψ) ≤ t * ∑ i ∈ s, ip μ (an μ f i ψ) (an μ f i ψ)
    field_simp at this; /-> this : 0 * t ^ 2 ≤ … + -(t * 2 * …) + t ^ 2 * ip μ ψ ψ -/ nlinarith
  rw [← sum_filter_add_sum_filter_not univ fun p : Fin 11 => p.val < 6]
  --> ⊢ ∑ x with ↑x < 6, ip μ (an μ f x ψ) (an μ f x ψ) + ∑ x with ¬↑x < 6, ip μ (an μ f x ψ) (an μ f x ψ) ≤ 2 * t * ip μ ψ ψ
  linarith [key {p | p.val < 6} (by decide), key {p | ¬p.val < 6} (by decide)]
lemma conds (a : ∀ i, Continuous (φ i)) (c : Continuous ψ) (P : Pauli 6 ψ) (B : ∀ c : Fin M → ℝ, ∫ y, (∑ i, c i * φ i y)^2 ∂μ ≤ ∑ i, c i^2) (C : II M → ℝ) :
    (∀ z : ℝ, 0 ≤ ∑ p, Qf (dG1 (ga1 μ φ ψ p)) C + ∑ p, ∑ q ∈ univ.erase p, Qf (xG (ga2 μ φ ψ p q)) C + 2 * z * ∑ p, ∑ I, C I * ga1 μ φ ψ p I.1 I.2 + z^2 * ip μ ψ ψ) ∧
    ∑ p, ∑ q ∈ univ.erase p, (Qf (xG (ga2 μ φ ψ p q)) C + 2 * Qf (yG (ga2 μ φ ψ p q)) C) ≤ 3 * ∑ p, Qf (dG1 (ga1 μ φ ψ p)) C := by
  obtain ⟨Y, hY⟩ : ∃ Y : Fin 11 → Cf → ℝ, ∀ p, Y p = fun x => ∑ I, C I * Bo μ (φ I.1) (φ I.2) p ψ x := ⟨_, fun _ => rfl⟩
  have Yc p : Continuous (Y p) := by rw [hY]; /-> ⊢ Continuous fun x => ∑ I, C I * Bo μ (φ I.1) (φ I.2) p ψ x -/ fp
  have Ys r s p x : sw r s (Y p) x = ∑ I, C I * Bo μ (φ I.1) (φ I.2) (Equiv.swap r s p) (sw r s ψ) x := by simp only [← Bsw, hY]; /-> ⊢ sw r s (fun x => ∑ I, C I * Bo μ (φ I.1) (φ I.2) p ψ x) x = ∑ x_1, C x_1 * sw r s (Bo μ (φ x_1.1) (φ x_1.2) p ψ) x -/ rfl
  have Ya r s (n : r ≠ s) (h : r.val < 6 ↔ s.val < 6) p x : sw r s (Y p) x = -Y (Equiv.swap r s p) x := by
    rw [Ys, show sw r s ψ = _ from funext (P r s n h)]; /-> ⊢ ∑ I, C I * Bo μ (φ I.1) (φ I.2) ((Equiv.swap r s) p) (fun x => -ψ x) x = -Y ((Equiv.swap r s) p) x -/ simp [hY, Bo, anneg]
  have h1 p : ip μ (Y p) (Y p) ≤ Qf (dG1 (ga1 μ φ ψ p)) C := by
    rw [ip, ← avi _ p (by fp)]
    --> ⊢ (∫ (x : Fin 11 → Space), av μ p (fun x => Y p x * Y p x) x ∂Measure.pi fun x => μ) ≤ Qf (dG1 (ga1 μ φ ψ p)) C
    refine (gmono _ (g := fun x => ∑ i, (∑ j, C (i,j) * an μ (φ j) p ψ x) * (∑ j, C (i,j) * an μ (φ j) p ψ x)) fun x => ?_).trans_eq ?_
    --> x : Cf
    --> ⊢ av μ p (fun x => Y p x * Y p x) x ≤ ∑ i, (∑ j, C (i, j) * an μ (φ j) p ψ x) * ∑ j, C (i, j) * an μ (φ j) p ψ x
    · simp only [← sq]; refine le_of_eq_of_le (icg fun y => ?_) (B _)
      --> y : Space
      --> ⊢ (fun x => Y p x ^ 2) (update x p y) = (∑ i, (∑ j, C (i, j) * an μ (φ j) p ψ x) * φ i y) ^ 2
      simp only [hY, Bo, anu, update_self, Fintype.sum_prod_type]; congr 1; /-> ⊢ ∑ x_1, ∑ x_2, C (x_1, x_2) * (φ x_1 y * an μ (φ x_2) p ψ x) = ∑ i, (∑ j, C (i, j) * an μ (φ j) p ψ x) * φ i y -/ sring
    --> ⊢ (∫ (x : Cf), ∑ i, (∑ j, C (i, j) * an μ (φ j) p ψ x) * ∑ j, C (i, j) * an μ (φ j) p ψ x ∂Measure.pi fun x => μ) = Qf (dG1 (ga1 μ φ ψ p)) C
    · rw [gsum _ (by fp), scg fun i => Qi _ (by fp) (by fp) _]; /-> ⊢ (∑ x, Qf (fun i j => ∫ (x : Fin 11 → Space), an μ (φ i) p ψ x * an μ (φ j) p ψ x ∂Measure.pi fun x => μ) fun j => C (x, j)) = Qf (dG1 (ga1 μ φ ψ p)) C -/ simp [Qf, dG1, Fintype.sum_prod_type, ga1, ip]
  have h2 p q (h : q ∈ univ.erase p) : Qf (xG (ga2 μ φ ψ p q)) C = ip μ (Y p) (Y q) := by
    simp only [ip, hY]; rw [Qi _ (by fp) (by fp)]; congr 1; ext I J
    --> I J : II M
    --> ⊢ xG (ga2 μ φ ψ p q) I J = ∫ (x : Cf), Bo μ (φ I.1) (φ I.2) p ψ x * Bo μ (φ J.1) (φ J.2) q ψ x ∂PP μ
    exact (Bcross (ne_of_mem_erase h).symm (a _) (a _) (a _) (a _) c c).symm
  have h3 p q (h : q ∈ univ.erase p) : Qf (yG (ga2 μ φ ψ p q)) C = ip μ (Y p) (sw p q (Y p)) := by
    have n := (ne_of_mem_erase h).symm
    --> n : p ≠ q
    simp only [ip, Ys]; simp only [hY, Equiv.swap_apply_left]; rw [Qi _ (by fp) (by fp)]; congr 1; ext I J
    --> I J : II M
    --> ⊢ yG (ga2 μ φ ψ p q) I J = ∫ (x : Cf), Bo μ (φ I.1) (φ I.2) p ψ x * Bo μ (φ J.1) (φ J.2) q (sw p q ψ) x ∂PP μ
    rw [← ip, Bcross n (a _) (a _) (a _) (a _) c (swc _ _ c), answ n, ancomm n.symm (a _) (a _) c]; /-> ⊢ yG (ga2 μ φ ψ p q) I J = ip μ (an μ (φ I.2) p (an μ (φ J.1) q ψ)) (an μ (φ J.2) p (an μ (φ I.1) q ψ)) -/ rfl
  have H1 := sum_le_sum fun p (_ : p ∈ univ) => h1 p
  --> H1 : ∑ i, ip μ (Y i) (Y i) ≤ ∑ i, Qf (dG1 (ga1 μ φ ψ i)) C
  constructor
  --> ⊢ ∀ (z : ℝ), 0 ≤ ∑ p, Qf (dG1 (ga1 μ φ ψ p)) C + ∑ p, ∑ q ∈ univ.erase p, Qf (xG (ga2 μ φ ψ p q)) C + 2 * z * ∑ p, ∑ I, C I * ga1 μ φ ψ p I.1 I.2 + z ^ 2 * ip μ ψ ψ
  · intro z
    --> z : ℝ
    have := gram (μ := μ) (u := fun x => z * ψ x) univ Yc (by fp) fun _ => 1
    --> this : 0 ≤ (∑ p, ∑ q, 1 * 1 * ip μ (Y p) (Y q) + 2 * ∑ p, 1 * ip μ (Y p) fun x => z * ψ x) + ip μ (fun x => z * ψ x) fun x => z * ψ x
    have e p : ip μ (Y p) (fun x => z * ψ x) = z * ∑ I, C I * ga1 μ φ ψ p I.1 I.2 := by
      simp only [ip, mul_left_comm _ z]; simp only [hY, sum_mul, mul_assoc]; glin; congr! 3
      --> x✝ : II M;  a✝ : x✝ ∈ univ
      --> ⊢ ∫ (a : Cf), Bo μ (φ x✝.1) (φ x✝.2) p ψ a * ψ a ∂PP μ = ga1 μ φ ψ p x✝.1 x✝.2
      exact (adj (a _) c (anc (a _) c) anu).trans (ips _ _)
    have e2 : ip μ (fun x => z * ψ x) (fun x => z * ψ x) = z^2 * ip μ ψ ψ := by rw [ip, ip, ← integral_const_mul]; /-> ⊢ ∫ (x : Cf), z * ψ x * (z * ψ x) ∂PP μ = ∫ (a : Cf), z ^ 2 * (ψ a * ψ a) ∂PP μ -/ exact icg fun _ => by ring
    simp only [one_mul, e, e2, ← mul_sum] at this; rw [ssplit] at this
    --> this : 0 ≤ ∑ p, ip μ (Y p) (Y p) + ∑ p, ∑ q ∈ univ.erase p, ip μ (Y p) (Y q) + 2 * (z * ∑ i, ∑ I, C I * ga1 μ φ ψ i I.1 I.2) + z ^ 2 * ip μ ψ ψ
    rw [scg fun p => sum_congr rfl (h2 p)]; /-> ⊢ 0 ≤ ∑ p, Qf (dG1 (ga1 μ φ ψ p)) C + ∑ x, ∑ x_1 ∈ univ.erase x, ip μ (Y x) (Y x_1) + … + z ^ 2 * ip μ ψ ψ -/ linarith
  --> ⊢ ∑ p, ∑ q ∈ univ.erase p, (Qf (xG (ga2 μ φ ψ p q)) C + 2 * Qf (yG (ga2 μ φ ψ p q)) C) ≤ 3 * ∑ p, Qf (dG1 (ga1 μ φ ψ p)) C
  · have := gram (μ := μ) (u := fun _ => 0) univ Yc (by fp) sn
    --> this : 0 ≤ (∑ p, ∑ q, sn p * sn q * ip μ (Y p) (Y q) + 2 * ∑ p, sn p * ip μ (Y p) fun x => 0) + ip μ (fun x => 0) fun x => 0
    have s2 p : sn p * sn p = 1 := by unfold sn; /-> ⊢ ((if ↑p < 6 then 1 else -1) * if ↑p < 6 then 1 else -1) = 1 -/ split_ifs <;> norm_num
    have z u : ip μ u (fun _ => 0) = 0 := by simp [ip]
    --> z : ∀ (u : Cf → ℝ), (ip μ u fun x => 0) = 0
    rw [ssplit] at this; simp only [s2, z, one_mul, mul_zero, sum_const_zero] at this
    --> this : 0 ≤ ∑ x, ip μ (Y x) (Y x) + ∑ p, ∑ q ∈ univ.erase p, sn p * sn q * ip μ (Y p) (Y q) + 0 + 0
    have k p : ∑ q ∈ univ.erase p, (Qf (xG (ga2 μ φ ψ p q)) C + 2 * Qf (yG (ga2 μ φ ψ p q)) C) ≤ 2 * ip μ (Y p) (Y p) - ∑ q ∈ univ.erase p, sn p * sn q * ip μ (Y p) (Y q) := by
      have := flipb (μ := μ) (p := p) (Yc p) {q ∈ univ.erase p | ¬(p.val < 6 ↔ q.val < 6)} (by simp) fun q hq r hr n x => by
        --> q : Fin 11;  hq : q ∈ {q ∈ univ.erase p | ¬(↑p < 6 ↔ ↑q < 6)};  r : Fin 11
        --> hr : r ∈ {q ∈ univ.erase p | ¬(↑p < 6 ↔ ↑q < 6)};  n : q ≠ r;  x : Cf  ⊢ sw q r (Y p) x = -Y p x
        simp only [mem_filter, mem_erase] at hq hr
        --> hq : (q ≠ p ∧ q ∈ univ) ∧ ¬(↑p < 6 ↔ ↑q < 6);  hr : (r ≠ p ∧ r ∈ univ) ∧ ¬(↑p < 6 ↔ ↑r < 6)
        rw [Ya q r n (by tauto), Equiv.swap_apply_of_ne_of_ne hq.1.1.symm hr.1.1.symm]
      --> this : ∑ q ∈ univ.erase p with ¬(↑p < 6 ↔ ↑q < 6), ip μ (Y p) (sw p q (Y p)) ≤ ip μ (Y p) (Y p)
      grw [← this]; rw [sum_filter, mul_sum, ← sum_sub_distrib]; refine sum_le_sum fun q hq => ?_
      --> q : Fin 11;  hq : q ∈ univ.erase p
      --> ⊢ Qf (xG (ga2 μ φ ψ p q)) C + 2 * Qf (yG (ga2 μ φ ψ p q)) C ≤ (2 * if ¬(↑p < 6 ↔ ↑q < 6) then ip μ (Y p) (sw p q (Y p)) else 0) - sn p * sn q * ip μ (Y p) (Y q)
      rw [h2 p q hq, h3 p q hq]; by_cases h : (p.val < 6 ↔ q.val < 6)
      --> h : ↑p < 6 ↔ ↑q < 6  ⊢ ip μ (Y p) (Y q) + 2 * ip μ (Y p) (sw p q (Y p)) ≤ …
      · rw [if_neg (not_not.2 h), show sn p = sn q by simp only [sn, h], s2]
        --> ⊢ ip μ (Y p) (Y q) + 2 * ip μ (Y p) (sw p q (Y p)) ≤ 2 * 0 - 1 * ip μ (Y p) (Y q)
        simp only [ip, Ya p q (ne_of_mem_erase hq).symm h, Equiv.swap_apply_left, mul_neg, integral_neg]; /-> ⊢ ∫ (x : Cf), Y p x * Y q x ∂PP μ + -(2 * ∫ (a : Cf), Y p a * Y q a ∂PP μ) ≤ 2 * 0 - 1 * ∫ (x : Cf), Y p x * Y q x ∂PP μ -/ linarith
      --> h : ¬(↑p < 6 ↔ ↑q < 6)  ⊢ ip μ (Y p) (Y q) + 2 * ip μ (Y p) (sw p q (Y p)) ≤ …
      · rw [if_pos h, show sn p * sn q = -1 by unfold sn; grind]; /-> ⊢ ip μ (Y p) (Y q) + 2 * ip μ (Y p) (sw p q (Y p)) ≤ 2 * ip μ (Y p) (sw p q (Y p)) - -1 * ip μ (Y p) (Y q) -/ linarith
    have k := sum_le_sum fun p (_ : p ∈ univ) => k p
    --> k : ∑ i, ∑ q ∈ univ.erase i, (Qf (xG (ga2 μ φ ψ i q)) C + 2 * Qf (yG (ga2 μ φ ψ i q)) C) ≤ ∑ i, (2 * ip μ (Y i) (Y i) - ∑ q ∈ univ.erase i, sn i * sn q * ip μ (Y i) (Y q))
    rw [sum_sub_distrib, ← mul_sum] at k; /-> k : … ≤ 2 * ∑ i, ip μ (Y i) (Y i) - ∑ x, ∑ q ∈ univ.erase x, sn x * sn q * ip μ (Y x) (Y q) -/ linarith
def PS (n : ℕ) (Z : ℕ → ℕ → ℝ) : Prop := psd n Z ∧ ∀ i j, Z i j = Z j i
def KK (Z1 Z2 Z4 : ℕ → ℕ → ℝ) (j l : Fin M) := ∑ i : Fin M, (Z1 (fl (i,j)) (fl (i,l)) + 3 * Z2 (fl (i,j)) (fl (i,l))) + 2 * Z1 (fl (j,l)) (M*M) - Z4 j l
def B2 (Z1 Z2 : ℕ → ℕ → ℝ) (I J : II M) := Z1 (fl (J.1,I.1)) (fl (I.2,J.2)) - Z2 (fl (J.1,I.1)) (fl (I.2,J.2)) - 2 * Z2 (fl (J.2,I.1)) (fl (I.2,J.1))
def RS (Z1 Z2 : ℕ → ℕ → ℝ) (I J : II M) := B2 Z1 Z2 I J + B2 Z1 Z2 I.swap J.swap
lemma Tre (e : II M × II M → II M × II M) (b : Injective e) (Z G : II M → II M → ℝ) : Tr (fun I J => Z (e (I,J)).1 (e (I,J)).2) (fun I J => G (e (I,J)).1 (e (I,J)).2) = Tr Z G := by
  simp only [Tr, ← Fintype.sum_prod_type']; /-> ⊢ ∑ x, Z (e (x.1, x.2)).1 (e (x.1, x.2)).2 * G (e (x.1, x.2)).1 (e (x.1, x.2)).2 = ∑ x, Z x.1 x.2 * G x.1 x.2 -/ exact b.bijective_of_finite.sum_comp fun z => Z z.1 z.2 * G z.1 z.2
lemma cert (a : ∀ i, Continuous (φ i)) (c : Continuous ψ) (P : Pauli 6 ψ) (B : ∀ c : Fin M → ℝ, ∫ y, (∑ i, c i * φ i y)^2 ∂μ ≤ ∑ i, c i^2)
    {Z1 Z2 Z4} (z1 : PS (M*M+1) Z1) (z2 : PS (M*M) Z2) (z4 : PS M Z4) :
    0 ≤ (Z1 (M*M) (M*M) + 2 * ∑ i : Fin M, Z4 i i) * ip μ ψ ψ + ∑ p, Tr (KK Z1 Z2 Z4) (ga1 μ φ ψ p) + 1/2 * ∑ p, ∑ q ∈ univ.erase p, Tr (RS Z1 Z2) (ga2 μ φ ψ p q) := by
  have H := conds a c P B
  --> H : ∀ (C : II M → ℝ), (∀ (z : ℝ), 0 ≤ ∑ p, Qf (dG1 (ga1 μ φ ψ p)) C + ∑ p, ∑ q ∈ univ.erase p, Qf (xG (ga2 μ φ ψ p q)) C + 2 * z * ∑ p, ∑ I, C I * ga1 μ φ ψ p I.1 I.2 + z ^ 2 * ip μ ψ ψ) ∧ ∑ p, ∑ q ∈ univ.erase p, (Qf (xG (ga2 μ φ ψ p q)) C + 2 * Qf (yG (ga2 μ φ ψ p q)) C) ≤ 3 * ∑ p, Qf (dG1 (ga1 μ φ ψ p)) C
  have h4 := schur z4.1 z4.2 (fun i : Fin M => i) Fin.isLt (G := fun i j => (if i = j then 2 * ip μ ψ ψ else 0) - ∑ p, ga1 μ φ ψ p i j) fun C => by
    --> C : Fin M → ℝ  ⊢ 0 ≤ Qf (fun i j => (if i = j then 2 * ip μ ψ ψ else 0) - ∑ p, ga1 μ φ ψ p i j) C
    by_cases h : C = 0
    --> h : C = 0
    · simp [h, Qf]
    --> h : ¬C = 0
    obtain ⟨i, hi⟩ := ne_iff.1 h
    --> i : Fin M;  hi : C i ≠ 0 i
    have := pauli1 (by fp) c P (sum_pos' (fun i _ => sq_nonneg (C i)) ⟨i, mem_univ _, sq_pos_of_ne_zero hi⟩) (B C)
    --> this : ∑ p, ip μ (an μ (fun y => ∑ i, C i * φ i y) p ψ) (an μ (fun y => ∑ i, C i * φ i y) p ψ) ≤ (2 * ∑ i, C i ^ 2) * ip μ ψ ψ
    have e p : an μ (fun y => ∑ i, C i * φ i y) p ψ = fun x => ∑ i, C i * an μ (φ i) p ψ x := by ext x; simp only [an, sum_mul, mul_assoc]; /-> x : Cf  ⊢ ∫ (y : Space), ∑ x_1, C x_1 * (φ x_1 y * ψ (update x p y)) ∂μ = ∑ i, C i * ∫ (y : Space), φ i y * ψ (update x p y) ∂μ -/ glin
    have e2 p : ip μ (fun x => ∑ i, C i * an μ (φ i) p ψ x) (fun x => ∑ i, C i * an μ (φ i) p ψ x) = Qf (ga1 μ φ ψ p) C := Qi _ (by fp) (by fp) _
    simp only [e, e2] at this; rw [Qsub, Qd, Qsum, ← mul_sum]; /-> this : ∑ x, Qf (ga1 μ φ ψ x) C ≤ (2 * ∑ i, C i ^ 2) * ip μ ψ ψ  ⊢ 0 ≤ 2 * ip μ ψ ψ * ∑ i, C i ^ 2 - ∑ k, Qf (ga1 μ φ ψ k) C -/ linarith
  --> h4 : 0 ≤ Tr (fun i j => Z4 ↑i ↑j) fun i j => (if i = j then 2 * ip μ ψ ψ else 0) - ∑ p, ga1 μ φ ψ p i j
  have sy : ∑ p, ∑ q ∈ univ.erase p, Tr (RS Z1 Z2) (ga2 μ φ ψ p q) = 2 * ∑ p, ∑ q ∈ univ.erase p, Tr (B2 Z1 Z2) (ga2 μ φ ψ p q) := by
    rw [two_mul]; nth_rw 3 [sswap]; simp only [← sum_add_distrib]; refine scg fun p => sum_congr rfl fun q hq => ?_
    --> p q : Fin 11;  hq : q ∈ univ.erase p
    --> ⊢ Tr (RS Z1 Z2) (ga2 μ φ ψ p q) = Tr (B2 Z1 Z2) (ga2 μ φ ψ p q) + Tr (B2 Z1 Z2) (ga2 μ φ ψ q p)
    rw [← Tre (fun z => (z.1.swap, z.2.swap)) (by intro x y h; grind) _ (ga2 μ φ ψ q p)]
    --> ⊢ Tr (RS Z1 Z2) (ga2 μ φ ψ p q) = Tr (B2 Z1 Z2) (ga2 μ φ ψ p q) + Tr (fun I J => B2 Z1 Z2 (Prod.swap (I, J).1, Prod.swap (I, J).2).1 (Prod.swap (I, J).1, Prod.swap (I, J).2).2) fun I J => ga2 μ φ ψ q p (Prod.swap (I, J).1, Prod.swap (I, J).2).1 (Prod.swap (I, J).1, Prod.swap (I, J).2).2
    simp only [Tr, RS, ga2, ancomm (ne_of_mem_erase hq) (a _) (a _) c, Prod.fst_swap, Prod.snd_swap]; /-> ⊢ ∑ i, ∑ j, (B2 Z1 Z2 i j + B2 Z1 Z2 (Prod.swap i) (Prod.swap j)) * ip μ (an μ (φ i.1) p (an μ (φ i.2) q ψ)) (an μ (φ j.1) p (an μ (φ j.2) q ψ)) = ∑ i, ∑ j, B2 Z1 Z2 i j * ip μ (an μ (φ i.1) p (an μ (φ i.2) q ψ)) (an μ (φ j.1) p (an μ (φ j.2) q ψ)) + ∑ x, ∑ x_1, B2 Z1 Z2 (Prod.swap x) (Prod.swap x_1) * ip μ (an μ (φ x.1) p (an μ (φ x.2) q ψ)) (an μ (φ x_1.1) p (an μ (φ x_1.2) q ψ)) -/ sring
  rw [sy]; generalize ga1 μ φ ψ = γ, ga2 μ φ ψ = D, ip μ ψ ψ = N at *
  --> γ : Fin 11 → Fin M → Fin M → ℝ;  D : Fin 11 → Fin 11 → II M → II M → ℝ;  N : ℝ
  --> H : ∀ (C : II M → ℝ), (∀ (z : ℝ), 0 ≤ ∑ p, Qf (dG1 (γ p)) C + ∑ p, ∑ q ∈ univ.erase p, Qf (xG (D p q)) C + 2 * z * ∑ p, ∑ I, C I * γ p I.1 I.2 + z ^ 2 * N) ∧ ∑ p, ∑ q ∈ univ.erase p, (Qf (xG (D p q)) C + 2 * Qf (yG (D p q)) C) ≤ 3 * ∑ p, Qf (dG1 (γ p)) C
  --> h4 : 0 ≤ Tr (fun i j => Z4 ↑i ↑j) fun i j => (if i = j then 2 * N else 0) - ∑ p, γ p i j
  --> sy : ∑ p, ∑ q ∈ univ.erase p, Tr (RS Z1 Z2) (D p q) = 2 * ∑ p, ∑ q ∈ univ.erase p, Tr (B2 Z1 Z2) (D p q)
  --> ⊢ 0 ≤ … * N + ∑ p, Tr (KK Z1 Z2 Z4) (γ p) + 1 / 2 * (2 * ∑ p, ∑ q ∈ univ.erase p, Tr (B2 Z1 Z2) (D p q))
  have h2 := schur z2.1 z2.2 fl fll (G := fun I J => 3 * ∑ p, dG1 (γ p) I J - ∑ p, ∑ q ∈ univ.erase p, (xG (D p q) I J + 2 * yG (D p q) I J)) fun C => by
    --> C : II M → ℝ
    --> ⊢ 0 ≤ Qf (fun I J => 3 * ∑ p, dG1 (γ p) I J - ∑ p, ∑ q ∈ univ.erase p, (xG (D p q) I J + 2 * yG (D p q) I J)) C
    simp only [Qsub, Qmul, Qsum, Qadd]; /-> ⊢ 0 ≤ 3 * ∑ k, Qf (dG1 (γ k)) C - ∑ x, ∑ x_1 ∈ univ.erase x, (Qf (xG (D x x_1)) C + 2 * Qf (yG (D x x_1)) C) -/ exact sub_nonneg.2 (H C).2
  --> h2 : 0 ≤ Tr (fun i j => Z2 (fl i) (fl j)) fun I J => 3 * ∑ p, dG1 (γ p) I J - ∑ p, ∑ q ∈ univ.erase p, (xG (D p q) I J + 2 * yG (D p q) I J)
  obtain ⟨G, hG⟩ : ∃ G : II M → II M → ℝ, G = fun I J => ∑ p, dG1 (γ p) I J + ∑ p, ∑ q ∈ univ.erase p, xG (D p q) I J := ⟨_, rfl⟩
  have h1 := schur z1.1 z1.2 (fun o : Option (II M) => o.elim (M*M) fl) (by rintro (_|I); simp; /-> I : II M  ⊢ (some I).elim (M * M) fl < M * M + 1 -/ exact (fll I).trans (by simp))
    (G := fun o r => o.elim (r.elim N fun _ => 0) fun I => r.elim (2 * ∑ p, γ p I.1 I.2) (G I)) fun C => by
      --> C : Option (II M) → ℝ
      --> ⊢ 0 ≤ Qf (fun o r => o.elim (r.elim N fun x => 0) fun I => r.elim (2 * ∑ p, γ p I.1 I.2) (G I)) C
      refine ((H fun I => C (some I)).1 (C none)).trans_eq ?_
      --> ⊢ ((∑ p, Qf (dG1 (γ p)) fun I => C (some I)) + ∑ p, ∑ q ∈ univ.erase p, Qf (xG (D p q)) fun I => C (some I)) + 2 * C none * ∑ p, ∑ I, C (some I) * γ p I.1 I.2 + C none ^ 2 * N = …
      simp only [← Qsum, ← Qadd]; rw [← hG, sum_comm]; simp only [Qf, Fintype.sum_option, Option.elim, mul_zero, zero_mul, sum_const_zero, sum_add_distrib]
      --> ⊢ ∑ x, ∑ x_1, C (some x) * G x x_1 * C (some x_1) + 2 * C none * ∑ y, ∑ x, C (some y) * γ x y.1 y.2 + C none ^ 2 * N = C none * N * C none + ∑ x, C (some x) * (2 * ∑ p, γ p x.1 x.2) * C none + (0 + ∑ x, ∑ x_1, C (some x) * G x x_1 * C (some x_1))
      have : ∑ I, C (some I) * (2 * ∑ p, γ p I.1 I.2) * C none = 2 * C none * ∑ I, ∑ p, C (some I) * γ p I.1 I.2 := by sring
      linarith
  --> h1 : 0 ≤ Tr (fun i j => Z1 (i.elim (M * M) fl) (j.elim (M * M) fl)) fun o r => o.elim (r.elim N fun x => 0) fun I => r.elim (2 * ∑ p, γ p I.1 I.2) (G I)
  simp only [Tr, Fintype.sum_option, Option.elim, mul_zero, sum_const_zero, sum_add_distrib] at h1
  --> h1 : 0 ≤ Z1 (M * M) (M * M) * N + ∑ x, Z1 (fl x) (M * M) * (2 * ∑ p, γ p x.1 x.2) + (0 + ∑ x, ∑ x_1, Z1 (fl x) (fl x_1) * G x x_1)
  rw [← Tr, hG] at h1
  --> h1 : 0 ≤ … + (0 + Tr (fun x x_1 => Z1 (fl x) (fl x_1)) fun I J => ∑ p, dG1 (γ p) I J + ∑ p, ∑ q ∈ univ.erase p, xG (D p q) I J)
  have e1 (G : II M → II M → ℝ) : Tr (B2 Z1 Z2) G = Tr (fun I J => Z1 (fl I) (fl J)) (xG G) - (Tr (fun I J => Z2 (fl I) (fl J)) (xG G) + 2 * Tr (fun I J => Z2 (fl I) (fl J)) (yG G)) := by
    have t Z := Tre (fun z => ((z.2.1,z.1.1),(z.1.2,z.2.2))) (by intro x y h; grind) Z (xG G)
    --> t : ∀ (Z : II M → II M → ℝ), (Tr (fun I J => Z (((I, J).2.1, (I, J).1.1), (I, J).1.2, (I, J).2.2).1 (((I, J).2.1, (I, J).1.1), (I, J).1.2, (I, J).2.2).2) fun I J => xG G (((I, J).2.1, (I, J).1.1), (I, J).1.2, (I, J).2.2).1 (((I, J).2.1, (I, J).1.1), (I, J).1.2, (I, J).2.2).2) = Tr Z (xG G)
    rw [← t, ← t (fun I J => Z2 _ _), ← Tre (fun z => ((z.2.2,z.1.1),(z.1.2,z.2.1))) (by intro x y h; grind) _ (yG G)]
    simp only [Tr, B2, xG, yG]; /-> ⊢ ∑ i, ∑ j, (Z1 (fl (j.1, i.1)) (fl (i.2, j.2)) - Z2 (fl (j.1, i.1)) (fl (i.2, j.2)) - 2 * Z2 (fl (j.2, i.1)) (fl (i.2, j.1))) * G i j = ∑ i, ∑ j, Z1 (fl (j.1, i.1)) (fl (i.2, j.2)) * G (i.1, i.2) (j.1, j.2) - (∑ i, ∑ j, Z2 (fl (j.1, i.1)) (fl (i.2, j.2)) * G (i.1, i.2) (j.1, j.2) + 2 * ∑ i, ∑ j, Z2 (fl (j.2, i.1)) (fl (i.2, j.1)) * G (i.1, i.2) (j.1, j.2)) -/ sring
  have e2 (G : Fin M → Fin M → ℝ) : Tr (KK Z1 Z2 Z4) G = Tr (fun I J => Z1 (fl I) (fl J)) (dG1 G) + 3 * Tr (fun I J => Z2 (fl I) (fl J)) (dG1 G) + ∑ I : II M, Z1 (fl I) (M*M) * (2 * G I.1 I.2) - Tr (fun i j : Fin M => Z4 i j) G := by
    have t Z : Tr Z (dG1 G) = ∑ j, ∑ l, (∑ i, Z (i,j) (i,l)) * G j l := by
      simp [Tr, dG1, Fintype.sum_prod_type, sum_mul]; rw [sum_comm]; /-> ⊢ ∑ y, ∑ x, ∑ x_1, Z (x, y) (x, x_1) * G y x_1 = ∑ x, ∑ x_1, ∑ i, Z (i, x) (i, x_1) * G x x_1 -/ exact scg fun _ => sum_comm
    rw [t, t, Fintype.sum_prod_type]; simp only [Tr, KK, mul_sum, ← sum_add_distrib, ← sum_sub_distrib]; scg; rw [sum_add_distrib, ← mul_sum]; /-> x✝¹ x✝ : Fin M  ⊢ (∑ x, Z1 (fl (x, x✝¹)) (fl (x, x✝)) + 3 * ∑ i, Z2 (fl (i, x✝¹)) (fl (i, x✝)) + 2 * Z1 (fl (x✝¹, x✝)) (M * M) - Z4 ↑x✝¹ ↑x✝) * G x✝¹ x✝ = (∑ i, Z1 (fl (i, x✝¹)) (fl (i, x✝))) * G x✝¹ x✝ + 3 * ((∑ i, Z2 (fl (i, x✝¹)) (fl (i, x✝))) * G x✝¹ x✝) + Z1 (fl (x✝¹, x✝)) (M * M) * (2 * G x✝¹ x✝) - Z4 ↑x✝¹ ↑x✝ * G x✝¹ x✝ -/ ring
  have e3 : Tr (fun i j : Fin M => Z4 i j) (fun i j => if i = j then 2*N else 0) = (∑ i : Fin M, Z4 i i) * (2*N) := by simp [Tr, sum_mul]
  simp only [Tsub, Tadd, Tmul, Tsum, e3] at h1 h2 h4
  --> h1 : 0 ≤ … + (0 + (∑ k, Tr (fun x x_1 => Z1 (fl x) (fl x_1)) (dG1 (γ k)) + ∑ x, ∑ k ∈ univ.erase x, Tr (fun x x_1 => Z1 (fl x) (fl x_1)) (xG (D x k))))
  --> h2 : 0 ≤ 3 * ∑ k, Tr (fun i j => Z2 (fl i) (fl j)) (dG1 (γ k)) - ∑ x, ∑ x_1 ∈ univ.erase x, (Tr (fun i j => Z2 (fl i) (fl j)) (xG (D x x_1)) + 2 * Tr (fun i j => Z2 (fl i) (fl j)) (yG (D x x_1)))
  --> h4 : 0 ≤ (∑ i, Z4 ↑i ↑i) * (2 * N) - ∑ k, Tr (fun i j => Z4 ↑i ↑j) (γ k)
  simp only [e1, e2, sum_sub_distrib]; simp only [sum_add_distrib, ← mul_sum] at h2 ⊢
  --> h2 : 0 ≤ … - (∑ x, ∑ x_1 ∈ univ.erase x, … + 2 * ∑ i, ∑ i_1 ∈ univ.erase i, Tr (fun i j => Z2 (fl i) (fl j)) (yG (D i i_1)))
  --> ⊢ (long)
  rw [sum_comm (t := (univ : Finset (II M)))]; simp only [← mul_sum]; linarith
lemma Tri {ι : Type} [Fintype ι] {f : ι → Cf → ℝ} (a : ∀ i, Continuous (f i)) (Z) : Tr Z (fun i j => ip μ (f i) (f j)) = ∫ x, Qf Z (f · x) ∂PP μ := by
  simp only [Qf, mul_comm _ (Z _ _), mul_assoc]; glin; /-> ⊢ (Tr Z fun i j => ip μ (f i) (f j)) = ∑ x, ∑ x_1, Z x x_1 * ∫ (a : Cf), f x a * f x_1 a ∂PP μ -/ rfl
lemma bazley (a : ∀ i, Continuous (φ i)) (c : Continuous ψ) (h : p ≠ q) {U : Space → ℝ} (Uc : Continuous U) (U0 : ∀ x, 0 < U x) {R : II M → II M → ℝ}
    (H : ∀ y : II M → ℝ, ∃ C : II M → ℝ, Qf R y ≤ 2 * ∑ I, C I * y I - ∫ z, U (z.1-z.2) * (∑ I, C I * (φ I.1 z.1 * φ I.2 z.2))^2 ∂μ.prod μ) :
    Tr R (ga2 μ φ ψ p q) ≤ ∫ x, 1 / U (x p - x q) * ψ x^2 ∂PP μ := by
  have k : Continuous fun x : Cf => 1 / U (x p - x q) * ψ x^2 := by fun_prop (disch := exact fun _ => (U0 _).ne')
  refine (Tri (by fp) R).trans_le ?_
  --> ⊢ ∫ (x : Cf), Qf R fun x_1 => an μ (φ x_1.1) p (an μ (φ x_1.2) q ψ) x ∂PP μ ≤ …
  rw [← avi _ q k, ← avi _ p (avc q k)]; refine gmono _ (fun x => ?_) (by unfold Qf; fp) (avc _ (avc _ k))
  --> x : Cf  ⊢ (Qf R …) ≤ av μ p (av μ q fun x => 1 / U (x p - x q) * ψ x ^ 2) x
  obtain ⟨C, hC⟩ := H fun I => an μ (φ I.1) p (an μ (φ I.2) q ψ) x
  --> C : II M → ℝ
  --> hC : (Qf R fun I => an μ (φ I.1) p (an μ (φ I.2) q ψ) x) ≤ 2 * ∑ I, C I * an μ (φ I.1) p (an μ (φ I.2) q ψ) x - ∫ (z : Space × Space), U (z.1 - z.2) * (∑ I, C I * (φ I.1 z.1 * φ I.2 z.2)) ^ 2 ∂μ.prod μ
  refine hC.trans ?_
  --> ⊢ 2 * ∑ I, C I * an μ (φ I.1) p (an μ (φ I.2) q ψ) x - ∫ (z : Space × Space), U (z.1 - z.2) * (∑ I, C I * (φ I.1 z.1 * φ I.2 z.2)) ^ 2 ∂μ.prod μ ≤ …
  have k2 := k.comp (f := fun z : Space × Space => update (update x p z.1) q z.2) (by fp)
  --> k2 : Continuous ((fun x => 1 / U (x p - x q) * ψ x ^ 2) ∘ fun z => update (update x p z.1) q z.2)
  refine le_of_eq_of_le ?_ ((gmono (μ.prod μ) (f := fun z => 2 * ∑ I, C I * (φ I.1 z.1 * (φ I.2 z.2 * ψ (update (update x p z.1) q z.2))) - U (z.1-z.2) * (∑ I, C I * (φ I.1 z.1 * φ I.2 z.2))^2) (fun z => ?_) (by fp) k2).trans_eq (integral_prod _ (gint k2)))
  --> ⊢ … = ∫ (x_1 : Space × Space), 2 * ∑ I, C I * (φ I.1 x_1.1 * (φ I.2 x_1.2 * ψ (update (update x p x_1.1) q x_1.2))) - U (x_1.1 - x_1.2) * (∑ I, C I * (φ I.1 x_1.1 * φ I.2 x_1.2)) ^ 2 ∂μ.prod μ
  · glin; congr! 4; rw [integral_prod _ (gint (by fp))]; /-> x✝ : II M;  a✝ : x✝ ∈ univ  ⊢ an μ (φ x✝.1) p (an μ (φ x✝.2) q ψ) x = ∫ (x_1 : Space), ∫ (y : Space), φ x✝.1 (x_1, y).1 * (φ x✝.2 (x_1, y).2 * ψ (update (update x p (x_1, y).1) q (x_1, y).2)) ∂μ ∂μ -/ simp only [an, integral_const_mul]
  --> z : Space × Space
  --> ⊢ 2 * ∑ I, C I * (φ I.1 z.1 * (φ I.2 z.2 * ψ (update (update x p z.1) q z.2))) - … ≤ ((fun x => 1 / U (x p - x q) * ψ x ^ 2) ∘ fun z => update (update x p z.1) q z.2) z
  · simp only [comp_apply, update_self, update_of_ne h, ← mul_assoc, ← sum_mul]
    --> ⊢ (2 * ∑ i, C i * φ i.1 z.1 * φ i.2 z.2) * ψ (update (update x p z.1) q z.2) - U (z.1 - z.2) * (∑ i, C i * φ i.1 z.1 * φ i.2 z.2) ^ 2 ≤ 1 / U (z.1 - z.2) * ψ (update (update x p z.1) q z.2) ^ 2
    have := U0 (z.1-z.2)
    --> this : 0 < U (z.1 - z.2)
    generalize ∑ I : II M, C I * φ I.1 z.1 * φ I.2 z.2 = s, ψ _ = t
    --> s t : ℝ  ⊢ 2 * s * t - U (z.1 - z.2) * s ^ 2 ≤ 1 / U (z.1 - z.2) * t ^ 2
    field_simp; /-> ⊢ s * U (z.1 - z.2) * (2 * t - s * U (z.1 - z.2)) ≤ t ^ 2 -/ nlinarith [sq_nonneg (U (z.1-z.2)*s-t)]
end
lemma getmu {ψ : Cf → ℝ} (h : HasCompactSupport ψ) : ∃ (μ : Measure Space) (K : Set Space) (z : ℝ), Gd μ ∧ 0 < z ∧ μ = ENNReal.ofReal (z⁻¹^2) • volume.restrict K ∧ (∀ x ∈ tsupport ψ, ∀ p, x p ∈ K) ∧ ∃ k > 0, ∀ F : Cf → ℝ, (∀ x ∉ tsupport ψ, F x = 0) → ∫ x, F x ∂PP μ = k * ∫ x, F x := by
  obtain ⟨r, r0, hr⟩ := h.isCompact.isBounded.exists_pos_norm_le
  --> r : ℝ;  r0 : r > 0;  hr : ∀ x ∈ tsupport ψ, ‖x‖ ≤ r
  set K := Metric.closedBall (0 : Space) r
  have k1 : volume K ≠ 0 := (Metric.measure_closedBall_pos _ _ r0).ne'
  have k2 : volume K ≠ ⊤ := measure_closedBall_lt_top.ne
  have k3 := ENNReal.toReal_pos k1 k2
  --> k3 : 0 < (volume K).toReal
  have G : Gd ((volume K)⁻¹ • volume.restrict K) := { measure_univ := by simp [ENNReal.inv_mul_cancel k1 k2], k := ⟨K, isCompact_closedBall _ _, Measure.ae_smul_measure (ae_restrict_mem measurableSet_closedBall) _⟩ }
  have m x (hx : x ∈ tsupport ψ) p : x p ∈ K := by simpa [K] using (norm_le_pi_norm x p).trans (hr x hx)
  refine ⟨_, K, √(volume K).toReal, G, by positivity, by rw [inv_pow, Real.sq_sqrt k3.le, ENNReal.ofReal_inv_of_pos k3, ENNReal.ofReal_toReal k2], m, (volume K).toReal⁻¹^11, by positivity, fun F hF => ?_⟩
  --> F : Cf → ℝ;  hF : ∀ x ∉ tsupport ψ, F x = 0
  --> ⊢ ∫ (x : Cf), F x ∂PP ((volume K)⁻¹ • volume.restrict K) = (volume K).toReal⁻¹ ^ 11 * ∫ (x : Cf), F x
  have : PP ((volume K)⁻¹ • volume.restrict K) = (volume K)⁻¹^11 • volume.restrict (Set.univ.pi fun _ => K) :=
    Measure.pi_eq fun s _ => by rw [volume_pi, Measure.restrict_pi_pi]; /-> s : Fin 11 → Set Space;  x✝ : ∀ (i : Fin 11), MeasurableSet (s i)  ⊢ ((volume K)⁻¹ ^ 11 • Measure.pi fun i => volume.restrict K) (Set.univ.pi s) = ∏ i, ((volume K)⁻¹ • volume.restrict K) (s i) -/ simp [prod_mul_distrib]
  --> this : PP ((volume K)⁻¹ • volume.restrict K) = (volume K)⁻¹ ^ 11 • volume.restrict (Set.univ.pi fun x => K)
  rw [this, integral_smul_measure, setIntegral_eq_integral_of_forall_compl_eq_zero (s := Set.univ.pi fun _ => K) fun x hx => hF x fun h => hx fun p _ => m x h p]; /-> ⊢ ((volume K)⁻¹ ^ 11).toReal • ∫ (x : Fin 11 → Space), F x ∂volume = (volume K).toReal⁻¹ ^ 11 * ∫ (x : Cf), F x -/ simp
def dd (ψ : Cf → ℝ) (p : Fin 11) (k : Fin 3) (x : Cf) := fderiv ℝ ψ x (Pi.single p (ee k))
def Adm (ψ : Cf → ℝ) : Prop := ContDiff ℝ (⊤ : ℕ∞) ψ ∧ HasCompactSupport ψ ∧ Pauli 6 ψ
lemma Adm.ok {ψ} (h : Adm ψ) (p) : Ok (fun k => Pi.single p (ee k)) ψ (dd ψ p) :=
  ⟨BI.cs h.1.continuous h.2.1, fun k => BI.cs ((h.1.continuous_fderiv (by simp)).clm_apply continuous_const) (h.2.1.fderiv_apply ℝ _), fun k => HD.fd (h.1.differentiable (by simp))⟩
lemma Adm.sl {ψ} (h : Adm ψ) (p x) : Ok ee (fun y => ψ (Function.update x p y)) (fun k y => dd ψ p k (Function.update x p y)) := by
  have o := h.ok p
  --> o : Ok (fun k => Pi.single p (ee k)) ψ (dd ψ p)
  have e := isClosedEmbedding_update x p
  --> e : Topology.IsClosedEmbedding (Function.update x p)
  refine ⟨BI.cs (o.1.cont.comp e.continuous) (h.2.1.comp_isClosedEmbedding e), fun k => BI.cs ((o.2.1 k).cont.comp e.continuous) ((h.2.1.fderiv_apply ℝ (Pi.single p (ee k))).comp_isClosedEmbedding e), fun k y => ?_⟩
  --> k : Fin 3;  y : Space
  --> ⊢ HasDerivAt (fun t => … (y + t • ee k)) ((fun k y => dd ψ p k (Function.update x p y)) k y) 0
  refine (o.2.2 k _).congr_of_eventuallyEq (.of_forall fun t => congrArg ψ ?_)
  --> t : ℝ
  --> ⊢ Function.update x p (y + t • ee k) = Function.update x p y + t • (fun k => Pi.single p (ee k)) k
  ext1 i; /-> i : Fin 11  ⊢ Function.update x p (y + t • ee k) i = (Function.update x p y + t • (fun k => Pi.single p (ee k)) k) i -/ by_cases h : i = p <;> simp [h]
lemma manybody {M : ℕ} {φ : Fin M → Space → ℝ} (a : ∀ i, BI (φ i)) {ψ} (h : Adm ψ) (B : ∀ c : Fin M → ℝ, ∫ y, (∑ i, c i * φ i y)^2 ≤ ∑ i, c i^2)
    {Z1 Z2 Z4} (z1 : PS (M*M+1) Z1) (z2 : PS (M*M) Z2) (z4 : PS M Z4) {U} (hU : RU U) (U0 : ∀ s, 0 ≤ s → 0 < U s) {V : Space → ℝ} (hV : Continuous V) {ka : ℝ}
    (H1 : ∀ u d, Ok ee u d → Qf (KK Z1 Z2 Z4) (fun i => ∫ x, φ i x * u x) ≤ ∫ x, (ka * ∑ k, d k x^2 + V x * u x^2))
    (H2 : ∀ y : II M → ℝ, ∃ C : II M → ℝ, Qf (RS Z1 Z2) y ≤ 2 * ∑ I, C I * y I - Qf (fun I J => ER U (fun x => φ I.1 x * φ J.1 x) (fun x => φ I.2 x * φ J.2 x)) C) :
    0 ≤ (Z1 (M*M) (M*M) + 2 * ∑ i : Fin M, Z4 i i) * (∫ x, ψ x^2) + ∑ p, (∫ x, (ka * ∑ k, dd ψ p k x^2 + V (x p) * ψ x^2)) + 1/2 * ∑ p, ∑ q ∈ univ.erase p, ∫ x, 1 / U (‖x p - x q‖^2) * ψ x^2 := by
  obtain ⟨μ, K, z, G, z0, hμ, hK, k, k0, hk⟩ := getmu h.2.1
  --> μ : Measure Space;  K : Set Space;  z : ℝ;  G : Gd μ;  z0 : 0 < z
  --> hμ : μ = ENNReal.ofReal (z⁻¹ ^ 2) • volume.restrict K;  hK : ∀ x ∈ tsupport ψ, ∀ (p : Fin 11), x p ∈ K
  --> k : ℝ;  k0 : k > 0
  --> hk : ∀ (F : Cf → ℝ), (∀ x ∉ tsupport ψ, F x = 0) → ∫ (x : Cf), F x ∂PP μ = k * ∫ (x : Cf), F x
  have c := h.1.continuous
  --> c : Continuous ψ
  have dc p k := ((h.ok p).2.1 k).cont
  --> dc : ∀ (p : Fin 11) (k : Fin 3), Continuous (dd ψ p k)
  have ac i := (a i).cont
  --> ac : ∀ (i : Fin M), Continuous (φ i)
  have s1 x (hx : x ∉ tsupport ψ) : ψ x = 0 := image_eq_zero_of_notMem_tsupport hx
  have s2 x (hx : x ∉ tsupport ψ) p k : dd ψ p k x = 0 := by simp [dd, fderiv_of_notMem_tsupport ℝ hx]
  have im (f : Space → ℝ) : ∫ x, f x ∂μ = z⁻¹^2 * ∫ x in K, f x := by rw [hμ, integral_smul_measure, ENNReal.toReal_ofReal (sq_nonneg _)]; /-> ⊢ z⁻¹ ^ 2 • ∫ (x : Space) in K, f x ∂volume = z⁻¹ ^ 2 * ∫ (x : Space) in K, f x -/ rfl
  have C := cert (μ := μ) (φ := fun i y => z * φ i y) (by fp) c h.2.2 (fun C => by
    --> C : Fin M → ℝ  ⊢ ∫ (y : Space), (∑ i, C i * (z * φ i y)) ^ 2 ∂μ ≤ ∑ i, C i ^ 2
    simp only [mul_left_comm _ z, ← mul_sum, mul_pow, integral_const_mul]; rw [im, ← mul_assoc, show z^2*z⁻¹^2 = 1 by field_simp, one_mul]
    --> ⊢ ∫ (x : Space) in K, (∑ i, C i * φ i x) ^ 2 ≤ ∑ i, C i ^ 2
    exact (setIntegral_le_integral (BI.int (by fp)) (.of_forall fun _ => sq_nonneg _)).trans (B C)) z1 z2 z4
  --> C : 0 ≤ (Z1 (M * M) (M * M) + 2 * ∑ i, Z4 ↑i ↑i) * ip μ ψ ψ + ∑ p, Tr (KK Z1 Z2 Z4) (ga1 μ (fun i y => z * φ i y) ψ p) + 1 / 2 * ∑ p, ∑ q ∈ univ.erase p, Tr (RS Z1 Z2) (ga2 μ (fun i y => z * φ i y) ψ p q)
  have b1 p : Tr (KK Z1 Z2 Z4) (ga1 μ (fun i y => z * φ i y) ψ p) ≤ k * ∫ x, (ka * ∑ k, dd ψ p k x^2 + V (x p) * ψ x^2) := by
    rw [← hk _ fun x hx => by simp [s1 x hx, s2 x hx], ← avi _ p (by fp)]
    --> ⊢ … ≤ ∫ (x : Fin 11 → Space), av μ p (fun x => …) x ∂Measure.pi fun x => μ
    refine (Tri (by fp) _).trans_le (gmono _ (fun x => ?_) (by unfold Qf; /-> ⊢ Continuous fun x => ∑ i, ∑ j, (fun x_1 => an μ ((fun i y => z * φ i y) x_1) p ψ x) i * KK Z1 Z2 Z4 i j * (fun x_1 => an μ ((fun i y => z * φ i y) x_1) p ψ x) j -/ fp))
    --> x : Cf  ⊢ (Qf (KK Z1 Z2 Z4) fun x_1 => an μ ((fun i y => z * φ i y) x_1) p ψ x) ≤ …
    have o y (hy : y ∉ K) : Function.update x p y ∉ tsupport ψ := fun h => hy (by simpa using hK _ h p)
    have e i : an μ (fun y => z * φ i y) p ψ x = z⁻¹ * ∫ y, φ i y * ψ (Function.update x p y) := by
      rw [an, im, setIntegral_eq_integral_of_forall_compl_eq_zero fun y hy => by simp [s1 _ (o y hy)]]; simp only [mul_assoc, integral_const_mul]; /-> ⊢ z⁻¹ ^ 2 * (z * ∫ (a : Space), φ i a * ψ (Function.update x p a)) = … -/ field_simp
    rw [av, im, setIntegral_eq_integral_of_forall_compl_eq_zero fun y hy => by simp [s1 _ (o y hy), s2 _ (o y hy)]]
    --> ⊢ … ≤ z⁻¹ ^ 2 * ∫ (x_1 : Space), ka * ∑ k, dd ψ p k (Function.update x p x_1) ^ 2 + V (Function.update x p x_1 p) * ψ (Function.update x p x_1) ^ 2
    simp only [e, Function.update_self]; grw [← H1 _ _ (h.sl p x)]; apply le_of_eq; unfold Qf; /-> ⊢ ∑ i, ∑ j, (fun x_1 => z⁻¹ * ∫ (y : Space), φ x_1 y * ψ (Function.update x p y)) i * KK Z1 Z2 Z4 i j * (fun x_1 => z⁻¹ * ∫ (y : Space), φ x_1 y * ψ (Function.update x p y)) j = z⁻¹ ^ 2 * ∑ i, ∑ j, (fun i => ∫ (x_1 : Space), φ i x_1 * ψ (Function.update x p x_1)) i * KK Z1 Z2 Z4 i j * (fun i => ∫ (x_1 : Space), φ i x_1 * ψ (Function.update x p x_1)) j -/ sring
  have b2 p q (hq : q ∈ univ.erase p) : Tr (RS Z1 Z2) (ga2 μ (fun i y => z * φ i y) ψ p q) ≤ k * ∫ x, 1 / U (‖x p - x q‖^2) * ψ x^2 := by
    rw [← hk _ fun x hx => by simp [s1 x hx]]
    --> ⊢ Tr (RS Z1 Z2) (ga2 μ (fun i y => z * φ i y) ψ p q) ≤ ∫ (x : Cf), 1 / U (‖x p - x q‖ ^ 2) * ψ x ^ 2 ∂PP μ
    refine bazley (by fp) c (ne_of_mem_erase hq).symm hU.1 (fun _ => U0 _ (sq_nonneg _)) fun y => (H2 y).imp fun C hC => hC.trans (sub_le_sub_left ?_ _)
    --> y C : II M → ℝ
    --> hC : Qf (RS Z1 Z2) y ≤ 2 * ∑ I, C I * y I - Qf (fun I J => ER U (fun x => φ I.1 x * φ J.1 x) fun x => φ I.2 x * φ J.2 x) C
    --> ⊢ ∫ (z_1 : Space × Space), U (‖z_1.1 - z_1.2‖ ^ 2) * (∑ I, C I * (z * φ I.1 z_1.1 * (z * φ I.2 z_1.2))) ^ 2 ∂μ.prod μ ≤ Qf (fun I J => ER U (fun x => φ I.1 x * φ J.1 x) fun x => φ I.2 x * φ J.2 x) C
    have b (I J : II M) := BI.mul (BC.const (C I * C J)) (ERb hU (BI.mul (a I.1).1 (a J.1)) (BI.mul (a I.2).1 (a J.2)))
    --> b : ∀ (I J : II M), BI fun x => C I * C J * (U (‖x.1 - x.2‖ ^ 2) * (φ I.1 x.1 * φ J.1 x.1 * (φ I.2 x.2 * φ J.2 x.2)))
    have b' I := BI.sum univ fun J _ => b I J
    --> b' : ∀ (I : II M), BI fun x => ∑ i, C I * C i * (U (‖x.1 - x.2‖ ^ 2) * (φ I.1 x.1 * φ i.1 x.1 * (φ I.2 x.2 * φ i.2 x.2)))
    have e (w : Space × Space) : U (‖w.1-w.2‖^2) * (∑ I, C I * (z * φ I.1 w.1 * (z * φ I.2 w.2)))^2 = z^4 * ∑ I, ∑ J, C I * C J * (U (‖w.1-w.2‖^2) * (φ I.1 w.1 * φ J.1 w.1 * (φ I.2 w.2 * φ J.2 w.2))) := by
      rw [sq (∑ _, _), sum_mul_sum]; /-> ⊢ U (‖w.1 - w.2‖ ^ 2) * ∑ i, ∑ j, C i * (z * φ i.1 w.1 * (z * φ i.2 w.2)) * (C j * (z * φ j.1 w.1 * (z * φ j.2 w.2))) = … -/ sring
    rw [hμ, Measure.prod_smul_left, Measure.prod_smul_right, Measure.prod_restrict, ← Measure.volume_eq_prod]
    --> ⊢ ∫ (z_1 : Space × Space), … ∂ENNReal.ofReal (z⁻¹ ^ 2) • ENNReal.ofReal (z⁻¹ ^ 2) • volume.restrict (K ×ˢ K) ≤ …
    simp only [integral_smul_measure, ENNReal.toReal_ofReal (sq_nonneg _), smul_eq_mul]
    --> ⊢ z⁻¹ ^ 2 * (z⁻¹ ^ 2 * ∫ (z_1 : Space × Space) in K ×ˢ K, … ∂volume) ≤ …
    grw [setIntegral_le_integral ((BI.mul (BC.const _) (BI.sum univ fun I _ => b' I)).cg e).2 (.of_forall fun w => mul_nonneg (U0 _ (sq_nonneg _)).le (sq_nonneg _))]
    --> ⊢ z⁻¹ ^ 2 * (z⁻¹ ^ 2 * ∫ (x : Space × Space), U (‖x.1 - x.2‖ ^ 2) * (∑ I, C I * (z * φ I.1 x.1 * (z * φ I.2 x.2))) ^ 2) ≤ …
    rw [icg e, integral_const_mul, isum _ b', scg fun I => isum _ (b I)]; simp only [integral_const_mul, Qf, ER, mul_sum]; apply le_of_eq; scg; /-> x✝¹ x✝ : II M  ⊢ z⁻¹ ^ 2 * (z⁻¹ ^ 2 * (z ^ 4 * (C x✝¹ * C x✝ * ∫ (a : Space × Space), U (‖a.1 - a.2‖ ^ 2) * (φ x✝¹.1 a.1 * φ x✝.1 a.1 * (φ x✝¹.2 a.2 * φ x✝.2 a.2))))) = (C x✝¹ * ∫ (z : Space × Space), U (‖z.1 - z.2‖ ^ 2) * (φ x✝¹.1 z.1 * φ x✝.1 z.1 * (φ x✝¹.2 z.2 * φ x✝.2 z.2))) * C x✝ -/ field_simp
  have b1 := sum_le_sum fun p (_ : p ∈ univ) => b1 p
  --> b1 : ∑ i, Tr (KK Z1 Z2 Z4) (ga1 μ (fun i y => z * φ i y) ψ i) ≤ ∑ i, k * ∫ (x : Cf), ka * ∑ k, dd ψ i k x ^ 2 + V (x i) * ψ x ^ 2
  have b2 := sum_le_sum fun p (_ : p ∈ univ) => sum_le_sum (b2 p)
  --> b2 : ∑ i, ∑ i_1 ∈ univ.erase i, Tr (RS Z1 Z2) (ga2 μ (fun i y => z * φ i y) ψ i i_1) ≤ ∑ i, ∑ i_1 ∈ univ.erase i, k * ∫ (x : Cf), 1 / U (‖x i - x i_1‖ ^ 2) * ψ x ^ 2
  rw [ip, hk _ fun x hx => by simp [s1 x hx]] at C
  --> C : 0 ≤ … * (k * ∫ (x : Cf), ψ x * ψ x) + … + …
  simp only [← mul_sum] at b1 b2
  --> b1 : … ≤ k * ∑ i, …;  b2 : … ≤ k * ∑ i, ∑ i_1 ∈ univ.erase i, …
  rw [icg fun x => (pow_two (ψ x)).symm] at C
  --> C : 0 ≤ … * (k * ∫ (x : Cf), ψ x ^ 2 ∂volume) + … + …
  refine le_of_mul_le_mul_left ?_ k0; /-> ⊢ k * 0 ≤ k * (… + …) -/ linarith
lemma Dinv {ι : Type} [Fintype ι] [DecidableEq ι] {U R : ι → ι → ℝ} (h1 : ∀ c, 0 ≤ Qf (fun i j => U i j - if i = j then 0.001 else 0) c)
    (h2 : ∀ c, 0 ≤ Qf (fun i j => U i j - ∑ k, U i k * ∑ l, R k l * U j l) c) (y : ι → ℝ) : ∃ C : ι → ℝ, Qf R y ≤ 2 * ∑ I, C I * y I - Qf U C := by
  have e c : ∑ j, c j * ∑ i, c i * U i j = Qf U c := by rw [Qf, sum_comm]; /-> ⊢ ∑ j, c j * ∑ i, c i * U i j = ∑ y, ∑ x, c x * U x y * c y -/ sring
  have : Function.Injective (Matrix.vecMulLinear (Matrix.of U)) := (injective_iff_map_eq_zero _).2 fun c hc => by
    --> c : ι → ℝ;  hc : (Matrix.of U).vecMulLinear c = 0  ⊢ c = 0
    have z j : ∑ i, c i * U i j = 0 := congrFun hc j
    have := h1 c
    --> this : 0 ≤ Qf (fun i j => U i j - if i = j then 1e-3 else 0) c
    rw [Qsub, Qd, ← e, ← mul_sum] at this; simp only [z, mul_zero, sum_const_zero] at this
    --> this : 0 ≤ 0 - 1e-3 * ∑ i, c i ^ 2
    ext i; have := single_le_sum (f := fun i => c i^2) (fun _ _ => sq_nonneg _) (mem_univ i)
    --> i : ι;  this : c i ^ 2 ≤ ∑ x, c x ^ 2  ⊢ c i = 0 i
    exact (sq_nonpos_iff _).1 (by linarith)
  obtain ⟨c, hc⟩ := LinearMap.surjective_of_injective this y
  --> c : ι → ℝ;  hc : (Matrix.of U).vecMulLinear c = y
  have z j : ∑ i, c i * U i j = y j := congrFun hc j
  have := h2 c
  --> this : 0 ≤ Qf (fun i j => U i j - ∑ k, U i k * ∑ l, R k l * U j l) c
  simp only [mul_sum, mul_left_comm (U _ _), Qsub, Qsum, Qmul, Qr, z] at this
  --> this : 0 ≤ Qf U c - ∑ x, ∑ x_1, R x x_1 * (y x * y x_1)
  have k : Qf R y = ∑ k, ∑ l, R k l * (y k * y l) := by unfold Qf; scg; /-> x✝¹ x✝ : ι  ⊢ y x✝¹ * R x✝¹ x✝ * y x✝ = R x✝¹ x✝ * (y x✝¹ * y x✝) -/ ring
  have e := e c; simp only [z] at e
  --> e : ∑ x, c x * y x = Qf U c
  exact ⟨c, by linarith⟩
def RN (t : ℝ) (a : ℕ) : Space := pt fun k => t * RR a k
lemma RNs (t a) : RN t a = t • pt (RR a) := rfl
lemma ZZ0 (a) : 0 ≤ ZZ a := by unfold ZZ; positivity
lemma ZZs : ∑ a : Fin 7, ZZ a = 12 := by simp [ZZ, Fin.sum_univ_succ]; /-> ⊢ 6 + 6 = 12 -/ norm_num
lemma nuce : nuclei = (List.range 7).map fun a => (ZZ a, pt (RR a)) := by
  have e c : pt c = !₂[c 0, c 1, c 2] := by ext i; /-> i : Fin 3  ⊢ (pt c).ofLp i = !₂[c 0, c 1, c 2].ofLp i -/ fin_cases i <;> rfl
  simp [nuclei, List.range_succ, ZZ, e, RR]
lemma nucr {t : ℝ} (h : 0 < t) : nuclearRepulsion (dilated t nuclei) = VN / t := by
  simp only [VN, ← ptd, Real.sqrt_sq (norm_nonneg _)]
  --> ⊢ nuclearRepulsion (dilated t nuclei) = (∑ x ∈ range 7, ∑ x_1 ∈ range x, ZZ x * ZZ x_1 / ‖pt (RR x_1) - pt (RR x)‖) / t
  simp [nuce, dilated, List.range_succ, nuclearRepulsion, sum_range_succ, ← smul_sub, norm_smul, abs_of_pos h]; ring
def Ex (ψ g : Cf → ℝ) := ∫ x, g x * ψ x^2
def Nm (ψ : Cf → ℝ) := ∫ x, ψ x^2
def KE (ψ : Cf → ℝ) := ∑ p, ∑ k, ∫ x, dd ψ p k x^2
def Vee (ψ : Cf → ℝ) := ∑ p, ∑ q ∈ univ.erase p, ∫ x : Cf, 1/‖x p - x q‖ * ψ x^2
def Vne (t : ℝ) (ψ : Cf → ℝ) := ∑ p, ∑ a : Fin 7, ZZ a * ∫ x : Cf, 1/‖x p - RN t a‖ * ψ x^2
def En (t : ℝ) (ψ : Cf → ℝ) := KE ψ/2 + Vee ψ/2 - Vne t ψ + VN/t * Nm ψ
section
variable {ψ : Cf → ℝ} {t : ℝ}
def Hd (ψ : Cf → ℝ) (p : Fin 11) (y : Cf → Space) : Prop := Continuous y ∧ Integrable (fun x => 1/‖y x‖ * ψ x^2) ∧ ∀ t > 0,
  ∫ x, 1/‖y x‖ * ψ x^2 ≤ t/2 * (∑ k, ∫ x, dd ψ p k x^2) + ∫ x, Vr t t (‖y x‖^2) * ψ x^2
lemma Adm.bi (h : Adm ψ) : BI ψ := (h.ok 0).1
lemma Adm.hn (h : Adm ψ) (p R) : Hd ψ p fun x => x p - R :=
  have k t := hardy2 (t := t) (h.ok p) (fun x => x p - R) (by fp) (by intros; simp [ee]; /-> k✝ : Fin 3;  x✝ : Fin 11 → Space  ⊢ x✝ p + t✝ • EuclideanSpace.single k✝ 1 - R = x✝ p - R + t✝ • EuclideanSpace.single k✝ 1 -/ abel)
  ⟨by fp, (k 1 one_pos).1, fun t a => (k t a).2⟩
lemma Adm.he (h : Adm ψ) {p q} (n : q ∈ univ.erase p) : Hd ψ p fun x => x p - x q :=
  have k t := hardy2 (t := t) (h.ok p) (fun x => x p - x q) (by fp) (by intros; simp [ee, ne_of_mem_erase n]; /-> k✝ : Fin 3;  x✝ : Fin 11 → Space  ⊢ x✝ p + t✝ • EuclideanSpace.single k✝ 1 - x✝ q = x✝ p - x✝ q + t✝ • EuclideanSpace.single k✝ 1 -/ abel)
  ⟨by fp, (k 1 one_pos).1, fun t a => (k t a).2⟩
lemma Adm.cm (h : Adm ψ) {g : Cf → ℝ} (c : Continuous g) : BI fun x => g x * ψ x^2 :=
  BI.cs (c.mul (h.bi.cont.pow 2)) (h.2.1.mono fun x hx z => hx (by simp [z]))
lemma Hd.up {p y U} (H : Hd ψ p y) (h : Adm ψ) (ht : 0 < t) (u : RU U) (l : ∀ s, 0 ≤ s → Vr t t s ≤ U s) :
    ∫ x, 1/‖y x‖ * ψ x^2 ≤ t/2 * (∑ k, ∫ x, dd ψ p k x^2) + ∫ x, U (‖y x‖^2) * ψ x^2 :=
  (H.2.2 t ht).trans (add_le_add le_rfl (imono (fun x => by gcongr; exact l _ (sq_nonneg _)) (h.cm (bcVr (H.1.norm.pow 2) (fun _ => sq_nonneg _) ht ht).1) (h.cm (u.1.comp H.1))))
lemma Hd.low {p y} {U : Space → ℝ} (H : Hd ψ p y) (h : Adm ψ) (n : ∀ᵐ x, y x ≠ 0) (u : Continuous U) (l : ∀ s ≠ 0, U s ≤ 1/‖s‖) :
    ∫ x, U (y x) * ψ x^2 ≤ ∫ x, 1/‖y x‖ * ψ x^2 :=
  integral_mono_ae (h.cm (u.comp H.1)).2 H.2.1 (n.mono fun x hx => mul_le_mul_of_nonneg_right (l _ hx) (sq_nonneg _))
lemma aen (p R) : ∀ᵐ x : Cf, x p - R ≠ 0 := (Measure.ae_eval_ne (fun _ : Fin 11 => (volume : Measure Space)) p R).mono fun _ => sub_ne_zero.2
lemma aee {p q} (n : q ∈ univ.erase p) : ∀ᵐ x : Cf, x p - x q ≠ 0 := by
  refine measure_eq_zero_iff_ae_notMem.1 (Measure.addHaar_submodule volume (LinearMap.ker ((LinearMap.proj p : Cf →ₗ[ℝ] Space) - LinearMap.proj q)) fun h => ?_)
  --> h : (LinearMap.proj p - LinearMap.proj q).ker = ⊤  ⊢ False
  have := Submodule.eq_top_iff'.1 h (Pi.single p (ee 0))
  --> this : Pi.single p (ee 0) ∈ (LinearMap.proj p - LinearMap.proj q).ker
  simp [ne_of_mem_erase n, ee] at this
lemma ene (h : Adm ψ) (ht : 0 < t) : (molecule 11 6 (dilated t nuclei)).energy ψ = En t ψ := by
  have e (x : Cf) : kinetic (fun _ => 1) ψ x + (coulomb (dilated t nuclei) x + VN/t) * ψ x^2 =
      1/2 * ∑ p, ∑ k, dd ψ p k x^2 + 1/2 * ∑ p, ∑ q ∈ univ.erase p, 1/‖x p - x q‖ * ψ x^2 - ∑ p, ∑ a : Fin 7, ZZ a * (1/‖x p - RN t a‖ * ψ x^2) + VN/t * ψ x^2 := by
    have a : ∑ p, ∑ q ∈ univ.erase p, 1/‖x p - x q‖ = 2 * ∑ p, ∑ q ∈ Iio p, 1/‖x p - x q‖ := by
      have : ∑ p, ∑ q ∈ Iio p, 1/‖x p - x q‖ = ∑ q, ∑ p ∈ Ioi q, 1/‖x p - x q‖ := sum_comm' (by simp)
      rw [two_mul]; nth_rw 1 [this]; rw [← sum_add_distrib]; refine scg fun p => ?_
      --> p : Fin 11
      --> ⊢ ∑ q ∈ univ.erase p, 1 / ‖x p - x q‖ = ∑ p_1 > p, 1 / ‖x p_1 - x p‖ + ∑ q < p, 1 / ‖x p - x q‖
      simp only [norm_sub_rev _ (x p)]; rw [← sum_disjUnion (disjoint_Ioi_Iio p)]; congr 1; ext; simp; /-> ⊢ ¬a✝ = p ↔ ¬p = a✝ -/ omega
    have b p : ((dilated t nuclei).map fun n => n.1 / ‖x p - n.2‖).sum = ∑ a : Fin 7, ZZ a * (1/‖x p - RN t a‖) := by
      simp [nuce, dilated, List.range_succ, Fin.sum_univ_succ, RNs, div_eq_mul_inv]
    simp only [← mul_assoc, ← sum_mul, a, coulomb, b, sum_sub_distrib, kinetic, dd, ee, ← sum_div]; /-> ⊢ (∑ i, ∑ i_1, (fderiv ℝ ψ x) (Pi.single i (EuclideanSpace.single i_1 1)) ^ 2) / (2 * 1) + (∑ x_1, ∑ j < x_1, 1 / ‖x x_1 - x j‖ - ∑ x_1, ∑ a, ZZ ↑a * (1 / ‖x x_1 - RN t ↑a‖) + VN / t) * ψ x ^ 2 = 1 / 2 * ∑ p, ∑ k, (fderiv ℝ ψ x) (Pi.single p (EuclideanSpace.single k 1)) ^ 2 + (1 / 2 * 2 * ∑ x_1, ∑ j < x_1, 1 / ‖x x_1 - x j‖) * ψ x ^ 2 - (∑ i, ∑ i_1, ZZ ↑i_1 * (1 / ‖x i - RN t ↑i_1‖)) * ψ x ^ 2 + VN / t * ψ x ^ 2 -/ ring
  --> e : ∀ (x : Cf), kinetic (fun x => 1) ψ x + (coulomb (dilated t nuclei) x + VN / t) * ψ x ^ 2 = 1 / 2 * ∑ p, ∑ k, dd ψ p k x ^ 2 + 1 / 2 * ∑ p, ∑ q ∈ univ.erase p, 1 / ‖x p - x q‖ * ψ x ^ 2 - ∑ p, ∑ a, ZZ ↑a * (1 / ‖x p - RN t ↑a‖ * ψ x ^ 2) + VN / t * ψ x ^ 2
  have d p k := (h.ok p).2.1 k
  --> d : ∀ (p : Fin 11) (k : Fin 3), BI (dd ψ p k)
  have i1 : BI fun x => 1/2 * ∑ p, ∑ k, dd ψ p k x^2 := by fp
  have i2 p := integrable_finset_sum (univ.erase p) fun q n => (h.he n).2.1
  --> i2 : ∀ (p : Fin 11), Integrable (fun a => ∑ i ∈ univ.erase p, 1 / ‖(fun x => x p - x i) a‖ * ψ a ^ 2) volume
  have i3 p (a : Fin 7) := (h.hn p (RN t a)).2.1.const_mul (ZZ a)
  --> i3 : ∀ (p : Fin 11) (a : Fin 7), Integrable (fun x => ZZ ↑a * (1 / ‖(fun x => x p - RN t ↑a) x‖ * ψ x ^ 2)) volume
  have i4 p := integrable_finset_sum univ fun a _ => i3 p a
  --> i4 : ∀ (p : Fin 11), Integrable (fun a => ∑ i, ZZ ↑i * (1 / ‖(fun x => x p - RN t ↑i) a‖ * ψ a ^ 2)) volume
  have i5 := (integrable_finset_sum univ fun p _ => i2 p).const_mul (1/2)
  --> i5 : Integrable (fun x => 1 / 2 * ∑ i, ∑ i_1 ∈ univ.erase i, 1 / ‖(fun x => x i - x i_1) x‖ * ψ x ^ 2) volume
  have i6 := integrable_finset_sum univ fun p _ => i4 p
  --> i6 : Integrable (fun a => ∑ i, ∑ i_1, ZZ ↑i_1 * (1 / ‖(fun x => x i - RN t ↑i_1) a‖ * ψ a ^ 2)) volume
  simp only [Particles.energy, molecule, nucr ht, e]
  --> ⊢ ∫ (x : Fin 11 → Space), 1 / 2 * ∑ p, ∑ k, dd ψ p k x ^ 2 + 1 / 2 * ∑ p, ∑ q ∈ univ.erase p, 1 / ‖x p - x q‖ * ψ x ^ 2 - ∑ p, ∑ a, ZZ ↑a * (1 / ‖x p - RN t ↑a‖ * ψ x ^ 2) + VN / t * ψ x ^ 2 = En t ψ
  rw [integral_add (by exact (i1.2.add i5).sub i6) (h.bi.sq.2.const_mul _), integral_sub (by exact i1.2.add i5) i6, integral_add i1.2 i5]
  --> ⊢ (((∫ (a : Cf), 1 / 2 * ∑ p, ∑ k, dd ψ p k a ^ 2) + ∫ (a : Cf), 1 / 2 * ∑ i, ∑ i_1 ∈ univ.erase i, 1 / ‖(fun x => x i - x i_1) a‖ * ψ a ^ 2) - ∫ (a : Cf), ∑ i, ∑ i_1, ZZ ↑i_1 * (1 / ‖(fun x => x i - RN t ↑i_1) a‖ * ψ a ^ 2)) + ∫ (a : Cf), VN / t * ψ a ^ 2 = En t ψ
  simp only [integral_const_mul]
  --> ⊢ (((1 / 2 * ∫ (a : Cf), ∑ p, ∑ k, dd ψ p k a ^ 2) + 1 / 2 * ∫ (a : Cf), ∑ x, ∑ x_1 ∈ univ.erase x, 1 / ‖a x - a x_1‖ * ψ a ^ 2) - ∫ (a : Cf), ∑ x, ∑ x_1, ZZ ↑x_1 * (1 / ‖a x - RN t ↑x_1‖ * ψ a ^ 2)) + VN / t * ∫ (a : Cf), ψ a ^ 2 = En t ψ
  rw [integral_finset_sum _ fun p _ => i2 p, integral_finset_sum _ fun p _ => i4 p, scg fun p => integral_finset_sum _ fun a _ => i3 p a, scg fun p => integral_finset_sum (univ.erase p) fun q n => (h.he n).2.1]
  --> ⊢ … + 1 / 2 * ∑ x, ∑ i ∈ univ.erase x, ∫ (a : Cf), 1 / ‖(fun x_1 => x_1 x - x_1 i) a‖ * ψ a ^ 2 ∂volume - ∑ x, ∑ i, ∫ (a : Cf), ZZ ↑i * (1 / ‖(fun x_1 => x_1 x - RN t ↑i) a‖ * ψ a ^ 2) ∂volume + VN / t * ∫ (a : Cf), ψ a ^ 2 = En t ψ
  ilin; simp only [En, KE, Vee, Vne, Nm]; ring
def VG (U : ℝ → ℝ) (t : ℝ) (x : Space) := ∑ a : Fin 7, ZZ a * U (‖x - RN t a‖^2)
lemma VGb {U} (u : RU U) (t) : BC (VG U t) := BC.sum _ fun a _ => (BC.const _).mul (BC.cmp u (continuous_sub_right _))
lemma VGi {U} (h : Adm ψ) (u : RU U) (p) : ∫ x : Cf, VG U t (x p) * ψ x^2 = ∑ a : Fin 7, ZZ a * ∫ x : Cf, U (‖x p - RN t a‖^2) * ψ x^2 := by
  simp only [VG, sum_mul, mul_assoc, ← integral_const_mul]; /-> ⊢ ∫ (x : Cf), ∑ x_1, ZZ ↑x_1 * (U (‖x p - RN t ↑x_1‖ ^ 2) * ψ x ^ 2) = ∑ x, ∫ (a : Cf), ZZ ↑x * (U (‖a p - RN t ↑x‖ ^ 2) * ψ a ^ 2) -/ exact isum _ fun a => BI.mul (BC.const _) (h.cm (u.1.comp (h.hn p _).1))
lemma Vneu {U τ} (h : Adm ψ) (ht : 0 < τ) (u : RU U) (l : ∀ s, 0 ≤ s → Vr τ τ s ≤ U s) (t) : Vne t ψ ≤ 6*τ * KE ψ + ∑ p, ∫ x : Cf, VG U t (x p) * ψ x^2 := by
  rw [KE, mul_sum, ← sum_add_distrib]; refine sum_le_sum fun p _ => (sum_le_sum fun a _ => mul_le_mul_of_nonneg_left ((h.hn p _).up h ht u l) (ZZ0 _)).trans ?_
  --> p : Fin 11;  x✝ : p ∈ univ
  --> ⊢ ∑ i, ZZ ↑i * ((τ / 2 * ∑ k, ∫ (x : Cf), dd ψ p k x ^ 2) + ∫ (x : Cf), U (‖x p - RN t ↑i‖ ^ 2) * ψ x ^ 2) ≤ (6 * τ * ∑ k, ∫ (x : Cf), dd ψ p k x ^ 2) + ∫ (x : Cf), VG U t (x p) * ψ x ^ 2
  simp only [VGi h u, mul_add, sum_add_distrib, ← sum_mul, ZZs]; /-> ⊢ 12 * … + ∑ x, ZZ ↑x * ∫ (x_1 : Cf), U (‖x_1 p - RN t ↑x‖ ^ 2) * ψ x_1 ^ 2 ≤ … + ∑ x, ZZ ↑x * ∫ (x_1 : Cf), U (‖x_1 p - RN t ↑x‖ ^ 2) * ψ x_1 ^ 2 -/ linarith
lemma Enb : ∃ C, ∀ t > 0, ∀ ψ, Adm ψ → Nm ψ = 1 → C ≤ En t ψ := by
  refine ⟨-132 * Vr (1/12) (1/12) 0, fun t ht ψ h n => ?_⟩
  --> t : ℝ;  ht : t > 0;  ψ : Cf → ℝ;  h : Adm ψ;  n : Nm ψ = 1  ⊢ -132 * Vr (1 / 12) (1 / 12) 0 ≤ En t ψ
  have := Vneu (U := fun _ => Vr (1/12) (1/12) 0) (τ := 1/12) h (by norm_num) (BC.const _) (fun s a => Vr_anti (by norm_num) (by norm_num) le_rfl a) t
  --> this : Vne t ψ ≤ 6 * (1 / 12) * KE ψ + ∑ p, ∫ (x : Cf), VG (fun x => Vr (1 / 12) (1 / 12) 0) t (x p) * ψ x ^ 2
  simp only [VG, ← sum_mul, ZZs, integral_const_mul, ← Nm.eq_1, n, sum_const, card_univ, Fintype.card_fin, nsmul_eq_mul] at this
  --> this : Vne t ψ ≤ 6 * (1 / 12) * KE ψ + ↑11 * 12 * Vr (1 / 12) (1 / 12) 0 * 1
  have a : 0 ≤ Vee ψ := by unfold Vee; /-> ⊢ 0 ≤ ∑ p, ∑ q ∈ univ.erase p, ∫ (x : Cf), 1 / ‖x p - x q‖ * ψ x ^ 2 -/ positivity
  have b : 0 ≤ VN / t := div_nonneg (sum_nonneg fun a _ => sum_nonneg fun b _ => div_nonneg (mul_nonneg (ZZ0 _) (ZZ0 _)) (Real.sqrt_nonneg _)) ht.le
  rw [En, n]; push_cast at this; /-> this : Vne t ψ ≤ 6 * (1 / 12) * KE ψ + 11 * 12 * Vr (1 / 12) (1 / 12) 0 * 1  ⊢ -132 * Vr (1 / 12) (1 / 12) 0 ≤ KE ψ / 2 + Vee ψ / 2 - Vne t ψ + VN / t * 1 -/ linarith
lemma cve (ht : 0 < t) : curve t = sInf (En t '' {ψ | Adm ψ ∧ Nm ψ = 1}) := by
  rw [← Set.image_congr (s := {ψ | Adm ψ ∧ Nm ψ = 1}) fun ψ h => ene h.1 ht]; simp only [Adm, and_assoc]; /-> ⊢ curve t = sInf ((fun ψ => (molecule 11 6 (dilated t nuclei)).energy ψ) '' {ψ | ContDiff ℝ (↑⊤) ψ ∧ HasCompactSupport ψ ∧ Pauli 6 ψ ∧ Nm ψ = 1}) -/ rfl
lemma HD.dd {p k d} (h : HD (Pi.single p (ee k)) ψ d) (c : ContDiff ℝ (⊤ : ℕ∞) ψ) : _root_.dd ψ p k = d :=
  funext fun x => (HD.fd (c.differentiable (by simp)) x).unique (h x)
lemma HD.sc {v : Cf} {d} (h : HD v ψ d) (s : ℝ) : HD v (fun x => ψ (s • x)) fun x => s * d (s • x) := fun x => by
  --> ⊢ HasDerivAt (fun t => (fun x => ψ (s • x)) (x + t • v)) ((fun x => s * d (s • x)) x) 0
  have := (h (s • x)).comp_of_eq 0 ((hasDerivAt_id' (0:ℝ)).const_mul s) (by simp)
  --> this : HasDerivAt ((fun t => ψ (s • x + t • v)) ∘ fun y => s * y) (d (s • x) * (s * 1)) 0
  exact (this.congr_deriv (by ring)).congr_of_eventuallyEq (.of_forall fun t => by simp [smul_smul])
lemma scal (h : Adm ψ) (n : 0 < Nm ψ) {s : ℝ} (hs : 0 < s) (ht : 0 < t) : ∃ φ, (Adm φ ∧ Nm φ = 1) ∧ En t φ * Nm ψ = s * En (s*t) ψ + (s^2-s) * KE ψ/2 := by
  obtain ⟨c, hc⟩ : ∃ c : ℝ, ∀ (f : Cf → ℝ) (g : Cf → ℝ) (b : ℝ), (∀ x, g x = b * c^2 * f (s • x)) → ∫ x, g x = b / Nm ψ * ∫ x, f x := ⟨√(s^Module.finrank ℝ Cf / Nm ψ), fun f g b e => by
    --> f g : Cf → ℝ;  b : ℝ;  e : ∀ (x : Cf), g x = b * √(s ^ Module.finrank ℝ Cf / Nm ψ) ^ 2 * f (s • x)
    --> ⊢ ∫ (x : Cf), g x = b / Nm ψ * ∫ (x : Cf), f x
    rw [icg e, integral_const_mul, Measure.integral_comp_smul_of_nonneg _ _ _ (hR := hs.le), Real.sq_sqrt (by positivity), smul_eq_mul]; /-> ⊢ b * (s ^ Module.finrank ℝ Cf / Nm ψ) * ((s ^ Module.finrank ℝ Cf)⁻¹ * ∫ (x : Cf), f x ∂volume) = b / Nm ψ * ∫ (x : Cf), f x -/ field_simp⟩
  have A : Adm fun x => c * ψ (s • x) := ⟨contDiff_const.mul (h.1.comp (contDiff_const_smul s)), (h.2.1.comp_smul hs.ne').mul_left, fun i j a b x => by
    --> i j : Fin 11;  a : i ≠ j;  b : ↑i < 6 ↔ ↑j < 6;  x : Fin 11 → Space
    --> ⊢ (fun x => c * ψ (s • x)) (x ∘ ⇑(Equiv.swap i j)) = -(fun x => c * ψ (s • x)) x
    rw [← mul_neg, ← h.2.2 i j a b]; /-> ⊢ (fun x => c * ψ (s • x)) (x ∘ ⇑(Equiv.swap i j)) = c * ψ ((s • x) ∘ ⇑(Equiv.swap i j)) -/ rfl⟩
  have N : Nm (fun x => c * ψ (s • x)) = 1 := (hc (fun x => ψ x^2) _ 1 fun x => by ring).trans (one_div_mul_cancel n.ne')
  refine ⟨_, ⟨A, N⟩, ?_⟩
  --> ⊢ (En t fun x => c * ψ (s • x)) * Nm ψ = s * En (s * t) ψ + (s ^ 2 - s) * KE ψ / 2
  have e1 : KE (fun x => c * ψ (s • x)) = s^2 / Nm ψ * KE ψ := by
    simp only [KE, mul_sum]; refine scg fun p => scg fun k => hc _ _ _ fun x => ?_
    --> p : Fin 11;  k : Fin 3;  x : Cf
    --> ⊢ dd (fun x => c * ψ (s • x)) p k x ^ 2 = s ^ 2 * c ^ 2 * dd ψ p k (s • x) ^ 2
    rw [HD.dd (fun x => (((h.ok p).2.2 k).sc s x).const_mul c) A.1]; /-> ⊢ (fun x => c * (fun x => s * dd ψ p k (s • x)) x) x ^ 2 = s ^ 2 * c ^ 2 * dd ψ p k (s • x) ^ 2 -/ ring
  have z (y w : Space) x (e : w = s • y) : 1/‖y‖ * (c * ψ x)^2 = s * c^2 * (1/‖w‖ * ψ x^2) := by rw [e, norm_smul, Real.norm_of_nonneg hs.le]; /-> ⊢ 1 / ‖y‖ * (c * ψ x) ^ 2 = s * c ^ 2 * (1 / (s * ‖y‖) * ψ x ^ 2) -/ field_simp
  have e2 : Vee (fun x => c * ψ (s • x)) = s / Nm ψ * Vee ψ := by
    simp only [Vee, mul_sum]; /-> ⊢ ∑ x, ∑ x_1 ∈ univ.erase x, ∫ (x_2 : Cf), 1 / ‖x_2 x - x_2 x_1‖ * (c * ψ (s • x_2)) ^ 2 = ∑ x, ∑ i ∈ univ.erase x, s / Nm ψ * ∫ (x_1 : Cf), 1 / ‖x_1 x - x_1 i‖ * ψ x_1 ^ 2 -/ exact scg fun p => scg fun k => hc _ _ _ fun x => z _ _ _ (by simp [smul_sub])
  have e3 : Vne t (fun x => c * ψ (s • x)) = s / Nm ψ * Vne (s*t) ψ := by
    simp only [Vne, mul_sum, mul_left_comm (s / _)]; /-> ⊢ ∑ x, ∑ x_1, ZZ ↑x_1 * ∫ (x_2 : Cf), 1 / ‖x_2 x - RN t ↑x_1‖ * (c * ψ (s • x_2)) ^ 2 = ∑ x, ∑ x_1, ZZ ↑x_1 * (s / Nm ψ * ∫ (x_2 : Cf), 1 / ‖x_2 x - RN (s * t) ↑x_1‖ * ψ x_2 ^ 2) -/ exact scg fun p => scg fun k => congrArg _ (hc _ _ _ fun x => z _ _ _ (by simp [smul_sub, RNs, smul_smul]))
  simp only [En, e1, e2, e3, N]; field_simp; /-> ⊢ s * t * (s * KE ψ + Vee ψ - 2 * Vne (s * t) ψ) + Nm ψ * 2 * VN = s * t * (KE ψ + Vee ψ - 2 * Vne (s * t) ψ) + Nm ψ * 2 * VN + s * KE ψ * t * (s - 1) -/ ring
lemma cvle (h : Adm ψ) (n : 0 < Nm ψ) {s : ℝ} (hs : 0 < s) (ht : 0 < t) : curve t * Nm ψ ≤ s * En (s*t) ψ + (s^2-s) * KE ψ/2 := by
  obtain ⟨φ, a, b⟩ := scal h n hs ht
  --> φ : Cf → ℝ;  a : Adm φ ∧ Nm φ = 1;  b : En t φ * Nm ψ = s * En (s * t) ψ + (s ^ 2 - s) * KE ψ / 2
  obtain ⟨C, hC⟩ := Enb
  --> C : ℝ;  hC : ∀ t > 0, ∀ (ψ : Cf → ℝ), Adm ψ → Nm ψ = 1 → C ≤ En t ψ
  rw [← b, cve ht]; /-> ⊢ sInf (En t '' {ψ | Adm ψ ∧ Nm ψ = 1}) * Nm ψ ≤ En t φ * Nm ψ -/ exact mul_le_mul_of_nonneg_right (csInf_le ⟨C, by rintro _ ⟨u, hu, rfl⟩; exact hC t ht u hu.1 hu.2⟩ ⟨φ, a, rfl⟩) n.le
lemma cutoff (c : ContDiff ℝ (⊤ : ℕ∞) ψ) (P : Pauli 6 ψ) (b : BI ψ) (d : ∀ p k, BI (dd ψ p k)) : ∃ φ : ℝ → Cf → ℝ, (∀ e ≠ 0, Adm (φ e)) ∧ φ 0 = ψ ∧ Continuous (fun e => KE (φ e)) ∧
    ∀ g, BC g → Continuous fun e => ∫ x, g x * φ e x^2 := by
  obtain ⟨χ, c1, c2, c3, c4⟩ : ∃ χ : Cf → ℝ, ContDiff ℝ (⊤ : ℕ∞) χ ∧ HasCompactSupport χ ∧ χ 0 = 1 ∧ ∀ (σ : Equiv.Perm (Fin 11)) x, χ (x ∘ σ) = χ x := by
    let B : ContDiffBump (0 : Space) := default
    refine ⟨fun x => ∏ i, B (x i), contDiff_prod fun i _ => B.contDiff.comp (contDiff_apply ℝ _ i), HasCompactSupport.intro (isCompact_univ_pi fun _ => B.hasCompactSupport) fun x hx => ?_, prod_eq_one fun _ _ => B.eventuallyEq_one.eq_of_nhds, fun σ x => Equiv.prod_comp σ fun i => B (x i)⟩
    --> x : Cf;  hx : x ∉ Set.univ.pi fun x => tsupport ↑B  ⊢ ∏ i, ↑B (x i) = 0
    simp only [Set.mem_univ_pi, not_forall] at hx
    --> hx : ∃ x_1, x x_1 ∉ tsupport ↑B
    exact hx.elim fun i h => prod_eq_zero (mem_univ i) (image_eq_zero_of_notMem_tsupport h)
  have cc {H F : Cf → ℝ} (a : BC H) (f : BI F) : Continuous fun e : ℝ => ∫ x, H (e • x) * F x := by
    obtain ⟨a, C, hC⟩ := a
    --> a : Continuous H;  C : ℝ;  hC : ∀ (x : Cf), |H x| ≤ C
    have := f.cont
    --> this : Continuous F
    exact continuous_of_dominated (bound := fun x => C * ‖F x‖) (fun e => Continuous.aestronglyMeasurable (by fp)) (fun e => .of_forall fun x => by rw [norm_mul]; gcongr; exact hC _) (f.2.norm.const_mul C) (.of_forall fun x => by fp)
  have B := (BI.cs c1.continuous c2).1
  --> B : BC χ
  have S (e : ℝ) : ContDiff ℝ (⊤ : ℕ∞) fun x => χ (e • x) * ψ x := (c1.comp (contDiff_const_smul e)).mul c
  refine ⟨fun e x => χ (e • x) * ψ x, fun e h => ⟨S e, (c2.comp_smul h).mul_right, fun i j a b x => ?_⟩, by simp [c3], continuous_finset_sum _ fun p _ => continuous_finset_sum _ fun k _ => ?_, fun g h => (cc (B.pow 2) (BI.mul h b.sq)).congr fun e => icg fun x => by ring⟩
  --> e : ℝ;  h : e ≠ 0;  i j : Fin 11;  a : i ≠ j;  b : ↑i < 6 ↔ ↑j < 6;  x : Fin 11 → Space
  --> ⊢ (fun e x => χ (e • x) * ψ x) e (x ∘ ⇑(Equiv.swap i j)) = -(fun e x => χ (e • x) * ψ x) e x
  · dsimp only; rw [P i j a b, ← c4 (Equiv.swap i j) (e • x), mul_neg]; /-> ⊢ -(χ (e • x ∘ ⇑(Equiv.swap i j)) * ψ x) = -(χ ((e • x) ∘ ⇑(Equiv.swap i j)) * ψ x) -/ rfl
  --> p : Fin 11;  x✝¹ : p ∈ univ;  k : Fin 3;  x✝ : k ∈ univ
  --> ⊢ Continuous fun e => ∫ (x : Cf), dd ((fun e x => χ (e • x) * ψ x) e) p k x ^ 2
  have D : BC (dd χ p k) := (BI.cs ((c1.continuous_fderiv (by simp)).clm_apply continuous_const) (c2.fderiv_apply ℝ _)).1
  refine ((((continuous_pow 2).fun_mul (cc (D.pow 2) b.sq)).fun_add ((continuous_id'.const_mul 2).fun_mul (cc (D.mul B) (BI.mul b.1 (d p k))))).fun_add (cc (B.pow 2) (d p k).sq)).congr fun e => ?_
  --> e : ℝ
  --> ⊢ ((e ^ 2 * ∫ (x : Cf), dd χ p k (e • x) ^ 2 * ψ x ^ 2) + 2 * e * ∫ (x : Cf), dd χ p k (e • x) * χ (e • x) * (ψ x * dd ψ p k x)) + ∫ (x : Cf), χ (e • x) ^ 2 * dd ψ p k x ^ 2 = …
  rw [HD.dd (((HD.fd (c1.differentiable (by simp))).sc e).mul (HD.fd (c.differentiable (by simp)))) (S e)]
  --> ⊢ … = ∫ (x : Cf), (fun x => e * (fderiv ℝ χ (e • x)) (Pi.single p (ee k)) * ψ x + χ (e • x) * (fderiv ℝ ψ x) (Pi.single p (ee k))) x ^ 2
  have D := D.cmp (continuous_const_smul e)
  --> D : BC fun x => dd χ p k (e • x)
  have B := B.cmp (continuous_const_smul e)
  --> B : BC fun x => χ (e • x)
  have i1 := BI.mul (BC.const (e^2)) (BI.mul (D.pow 2) b.sq)
  --> i1 : BI fun x => e ^ 2 * (dd χ p k (e • x) ^ 2 * ψ x ^ 2)
  have i2 := BI.mul (BC.const (2*e)) (BI.mul (D.mul B) (BI.mul b.1 (d p k)))
  --> i2 : BI fun x => 2 * e * (dd χ p k (e • x) * χ (e • x) * (ψ x * dd ψ p k x))
  simp only [← integral_const_mul]; rw [← iadd i1 i2, ← iadd (i1.add i2) (BI.mul (B.pow 2) (d p k).sq)]; /-> ⊢ ∫ (x : Cf), e ^ 2 * (dd χ p k (e • x) ^ 2 * ψ x ^ 2) + 2 * e * (dd χ p k (e • x) * χ (e • x) * (ψ x * dd ψ p k x)) + χ (e • x) ^ 2 * dd ψ p k x ^ 2 = ∫ (x : Cf), (… + …) ^ 2 -/ exact icg fun x => by unfold dd; /-> x : Cf  ⊢ e ^ 2 * (… ^ 2 * ψ x ^ 2) + 2 * e * ((fderiv ℝ χ (e • x)) (Pi.single p (ee k)) * χ (e • x) * (ψ x * (fderiv ℝ ψ x) (Pi.single p (ee k)))) + χ (e • x) ^ 2 * (fderiv ℝ ψ x) (Pi.single p (ee k)) ^ 2 = (e * (fderiv ℝ χ (e • x)) (Pi.single p (ee k)) * ψ x + …) ^ 2 -/ ring
def EU (U L : ℝ → ℝ) (ψ : Cf → ℝ) := 0.500075 * KE ψ - (∑ p, ∫ x : Cf, VG L 1 (x p) * ψ x^2) + (∑ p, ∑ q ∈ univ.erase p, ∫ x : Cf, U (‖x p - x q‖^2) * ψ x^2)/2 + VN * Nm ψ
lemma upper {U L} {E : ℝ} (u : RU U) (l : RU L) (hu : ∀ s, 0 ≤ s → Vr 0.00003 0.00003 s ≤ U s) (hl : ∀ s, 0 ≤ s → L s ≤ 1 / √(s + 0.00000001^2) + 0)
    (c : ContDiff ℝ (⊤ : ℕ∞) ψ) (P : Pauli 6 ψ) (b : BI ψ) (d : ∀ p k, BI (dd ψ p k)) (n : 0 < Nm ψ) (H : EU U L ψ ≤ E * Nm ψ) : curve 1 ≤ E := by
  obtain ⟨φ, A, z, k, g⟩ := cutoff c P b d
  --> φ : ℝ → Cf → ℝ;  A : ∀ (e : ℝ), e ≠ 0 → Adm (φ e);  z : φ 0 = ψ;  k : Continuous fun e => KE (φ e)
  --> g : ∀ (g : Cf → ℝ), BC g → Continuous fun e => ∫ (x : Cf), g x * φ e x ^ 2
  have N : Continuous fun e => Nm (φ e) := by simpa [Nm] using g _ (BC.const 1)
  have C : Continuous fun e => EU U L (φ e) := (((k.const_mul _).sub (continuous_finset_sum _ fun p _ => g _ ((VGb l 1).cmp (continuous_apply p)))).add
    ((continuous_finset_sum _ fun p _ => continuous_finset_sum _ fun q _ => g _ (BC.cmp u (h := fun x : Cf => x p - x q) (by fp))).div_const 2)).add (N.const_mul _)
  refine le_of_mul_le_mul_right (le_trans ?_ H) n
  --> ⊢ curve 1 * Nm ψ ≤ EU U L ψ
  subst z
  --> c : ContDiff ℝ (↑⊤) (φ 0);  P : Pauli 6 (φ 0);  b : BI (φ 0)
  --> d : ∀ (p : Fin 11) (k : Fin 3), BI (dd (φ 0) p k);  n : 0 < Nm (φ 0);  H : EU U L (φ 0) ≤ E * Nm (φ 0)
  --> ⊢ curve 1 * Nm (φ 0) ≤ EU U L (φ 0)
  have N := (N.continuousWithinAt (s := {0}ᶜ) (x := 0)).tendsto
  --> N : Filter.Tendsto (fun e => Nm (φ e)) (nhdsWithin 0 {0}ᶜ) (nhds (Nm (φ 0)))
  refine le_of_tendsto_of_tendsto (N.const_mul _) C.continuousWithinAt ?_
  --> ⊢ (fun x => curve 1 * Nm (φ x)) ≤ᶠ[nhdsWithin 0 {0}ᶜ] fun e => EU U L (φ e)
  filter_upwards [N.eventually_const_lt n, self_mem_nhdsWithin] with e n he
  --> e : ℝ;  n : 0 < Nm (φ e);  he : e ∈ {0}ᶜ  ⊢ curve 1 * Nm (φ e) ≤ EU U L (φ e)
  have h := A e he
  --> h : Adm (φ e)
  have h1 := sum_le_sum fun p (_ : p ∈ univ) => sum_le_sum fun q (n : q ∈ univ.erase p) => (h.he n).up h (by norm_num) u hu
  --> h1 : ∑ i, ∑ i_1 ∈ univ.erase i, ∫ (x : Cf), 1 / ‖x i - x i_1‖ * φ e x ^ 2 ≤ ∑ i, ∑ i_1 ∈ univ.erase i, ((3e-5 / 2 * ∑ k, ∫ (x : Cf), dd (φ e) i k x ^ 2) + ∫ (x : Cf), U (‖x i - x i_1‖ ^ 2) * φ e x ^ 2)
  have h2 : ∑ p, ∫ x : Cf, VG L 1 (x p) * φ e x^2 ≤ Vne 1 (φ e) := sum_le_sum fun p _ => (VGi h l p).trans_le (sum_le_sum fun a _ => mul_le_mul_of_nonneg_left ((h.hn p _).low h (aen p _) l.1 fun s hs =>
    (hl _ (sq_nonneg _)).trans (by rw [add_zero]; exact one_div_le_one_div_of_le (norm_pos_iff.2 hs) (Real.le_sqrt_of_sq_le (by linarith)))) (ZZ0 _))
  simp only [sum_add_distrib, sum_const, card_erase_of_mem (mem_univ _), card_univ, Fintype.card_fin, nsmul_eq_mul] at h1
  --> h1 : … ≤ ∑ x, ↑(11 - 1) * (3e-5 / 2 * ∑ k, ∫ (x_1 : Cf), dd (φ e) x k x_1 ^ 2) + ∑ x, ∑ x_1 ∈ univ.erase x, ∫ (x_2 : Cf), U (‖x_2 x - x_2 x_1‖ ^ 2) * φ e x_2 ^ 2
  simp only [← mul_sum] at h1
  --> h1 : … ≤ ↑(11 - 1) * (3e-5 / 2 * ∑ i, ∑ k, ∫ (x : Cf), dd (φ e) i k x ^ 2) + …
  have := cvle h n one_pos one_pos
  --> this : curve 1 * Nm (φ e) ≤ 1 * En (1 * 1) (φ e) + (1 ^ 2 - 1) * KE (φ e) / 2
  simp only [En, EU, KE, Vee, mul_one] at this ⊢; push_cast at h1; linarith
lemma exst (h : curve 1 < 0) : {ψ | Adm ψ ∧ Nm ψ = 1}.Nonempty := by
  by_contra a; rw [cve one_pos, Set.not_nonempty_iff_eq_empty.1 a] at h; /-> h : sInf (En 1 '' ∅) < 0;  a : ¬{ψ | Adm ψ ∧ Nm ψ = 1}.Nonempty  ⊢ False -/ simp at h
lemma final {U LA LB b : ℝ} (hU : curve 1 ≤ U) (U0 : U < 0) (hA : ∀ ψ, Adm ψ → Nm ψ = 1 → LA ≤ En 0.4 ψ) (hB : ∀ ψ, Adm ψ → Nm ψ = 1 → LB ≤ En 0.48 ψ) (b1 : b < 2)
    (H : ∀ t, 0.4 ≤ t → t < b → (U+0.00001) * (1-(t/0.4-1)^2) + 0.00001 < LA ∧ t < 0.6 ∨ (U+0.00001) * (1-(t/0.48-1)^2) + 0.00001 < LB ∧ 0.41 ≤ t ∧ t < 0.8) (L0 : -50 ≤ U) : b ≤ quantity ∧ quantity ≤ 2.2 := by
  have ne := exst (hU.trans_lt U0)
  --> ne : {ψ | Adm ψ ∧ Nm ψ = 1}.Nonempty
  have low {t L} (ht : 0 < t) (h : ∀ ψ, Adm ψ → Nm ψ = 1 → L ≤ En t ψ) : L ≤ curve t := by
    rw [cve ht]; /-> ⊢ L ≤ sInf (En t '' {ψ | Adm ψ ∧ Nm ψ = 1}) -/ exact le_csInf (ne.image _) (by rintro _ ⟨u, hu, rfl⟩; /-> u : Cf → ℝ;  hu : u ∈ {ψ | Adm ψ ∧ Nm ψ = 1}  ⊢ L ≤ En t u -/ exact h u hu.1 hu.2)
  obtain ⟨C, hC⟩ := Enb
  --> C : ℝ;  hC : ∀ t > 0, ∀ (ψ : Cf → ℝ), Adm ψ → Nm ψ = 1 → C ≤ En t ψ
  have m0 t (h : t ∈ Set.Icc (0.4:ℝ) 2.2) : sInf (curve '' Set.Icc 0.4 2.2) ≤ curve t :=
    csInf_le ⟨C, by rintro _ ⟨u, hu, rfl⟩; have : 0 < u := (by linarith [hu.1]); exact low this (hC u this)⟩ ⟨t, h, rfl⟩
  have ub a (h : a ∈ {a | ∃ ε > 0, ∀ t ∈ Set.Icc (0.4:ℝ) 2.2, curve t ≤ sInf (curve '' Set.Icc 0.4 2.2) + ε → a ≤ t}) : a ≤ 2.2 := by
    obtain ⟨ε, e, h⟩ := h
    --> ε : ℝ;  e : ε > 0;  h : ∀ t ∈ Set.Icc 0.4 2.2, curve t ≤ sInf (curve '' Set.Icc 0.4 2.2) + ε → a ≤ t
    obtain ⟨_, ⟨t, ht, rfl⟩, l⟩ := Real.lt_sInf_add_pos ((Set.nonempty_Icc.2 (show (0.4:ℝ) ≤ 2.2 by norm_num)).image curve) e
    --> t : ℝ;  ht : t ∈ Set.Icc 0.4 2.2;  l : curve t < sInf (curve '' Set.Icc 0.4 2.2) + ε
    exact (h t ht l.le).trans ht.2
  suffices k : b ∈ {a | ∃ ε > 0, ∀ t ∈ Set.Icc (0.4:ℝ) 2.2, curve t ≤ sInf (curve '' Set.Icc 0.4 2.2) + ε → a ≤ t} from ⟨le_csSup ⟨_, ub⟩ k, csSup_le ⟨_, k⟩ ub⟩
  --> ⊢ b ∈ {a | ∃ ε > 0, ∀ t ∈ Set.Icc 0.4 2.2, curve t ≤ sInf (curve '' Set.Icc 0.4 2.2) + ε → a ≤ t}
  clear ub; generalize sInf (curve '' Set.Icc 0.4 2.2) = m at *
  --> m : ℝ;  m0 : ∀ t ∈ Set.Icc 0.4 2.2, m ≤ curve t
  --> ⊢ b ∈ {a | ∃ ε > 0, ∀ t ∈ Set.Icc 0.4 2.2, curve t ≤ m + ε → a ≤ t}
  have mU := (m0 1 (by norm_num)).trans hU
  --> mU : m ≤ U
  refine ⟨1e-17, by norm_num, fun t ht l => ?_⟩
  --> t : ℝ;  ht : t ∈ Set.Icc 0.4 2.2;  l : curve t ≤ m + 1e-17  ⊢ b ≤ t
  by_contra! tb
  --> tb : t < b  ⊢ False
  have t0 : 0 < t := by linarith [ht.1]
  obtain ⟨_, ⟨ψ, ⟨h, n⟩, rfl⟩, k⟩ := Real.lt_sInf_add_pos (ne.image (En t)) (show (0:ℝ) < 1e-17 by norm_num)
  --> ψ : Cf → ℝ;  h : Adm ψ;  n : Nm ψ = 1;  k : En t ψ < sInf (En t '' {ψ | Adm ψ ∧ Nm ψ = 1}) + 1e-17
  rw [← cve t0] at k
  --> k : En t ψ < curve t + 1e-17
  have K a s (a0 : 0 < a) (s0 : 0 < s) (e : s*a = t) := cvle h (by simp [n]) s0 a0
  --> K : ∀ (a s : ℝ), 0 < a → 0 < s → s * a = t → curve a * Nm ψ ≤ s * En (s * a) ψ + (s ^ 2 - s) * KE ψ / 2
  replace K a s (a0 : 0 < a) (s0 : 0 < s) (e : s*a = t) : curve a ≤ s * En t ψ + (s^2-s) * KE ψ/2 := by simpa only [n, mul_one, e] using K a s a0 s0 e
  have kA := (low (by norm_num) hA).trans (K 0.4 (t/0.4) (by norm_num) (by positivity) (by ring))
  --> kA : LA ≤ t / 0.4 * En t ψ + ((t / 0.4) ^ 2 - t / 0.4) * KE ψ / 2
  have kB := (low (by norm_num) hB).trans (K 0.48 (t/0.48) (by norm_num) (by positivity) (by ring))
  --> kB : LB ≤ t / 0.48 * En t ψ + ((t / 0.48) ^ 2 - t / 0.48) * KE ψ / 2
  have k1 := (m0 (t*(1+1e-8)) ⟨by linarith [ht.1], by linarith⟩).trans (K _ (1/(1+1e-8)) (by positivity) (by norm_num) (by ring))
  --> k1 : m ≤ 1 / (1 + 1e-8) * En t ψ + ((1 / (1 + 1e-8)) ^ 2 - 1 / (1 + 1e-8)) * KE ψ / 2
  have k2 (h : 0.41 ≤ t) := (m0 (t*(1-1e-8)) ⟨by linarith, by linarith⟩).trans (K _ (1/(1-1e-8)) (by linarith) (by norm_num) (by ring))
  --> k2 : 0.41 ≤ t → m ≤ 1 / (1 - 1e-8) * En t ψ + ((1 / (1 - 1e-8)) ^ 2 - 1 / (1 - 1e-8)) * KE ψ / 2
  have E1 : En t ψ ≤ U+0.00001 := by linarith
  have T1 : KE ψ/2 ≤ -(1+2e-8) * En t ψ + 1e-8 := by norm_num at k1; /-> k1 : m ≤ 100000000 / 100000001 * En t ψ + -(100000000 / 10000000200000001 * KE ψ) / 2 -/ linarith
  have mB := (low (by norm_num) hB)
  --> mB : LB ≤ curve 0.48
  generalize En t ψ = E at *
  --> E : ℝ;  k : E < curve t + 1e-17
  --> K : ∀ (a s : ℝ), 0 < a → 0 < s → s * a = t → curve a ≤ s * E + (s ^ 2 - s) * KE ψ / 2
  --> kA : LA ≤ t / 0.4 * E + ((t / 0.4) ^ 2 - t / 0.4) * KE ψ / 2
  --> kB : LB ≤ t / 0.48 * E + ((t / 0.48) ^ 2 - t / 0.48) * KE ψ / 2
  --> k1 : m ≤ 1 / (1 + 1e-8) * E + ((1 / (1 + 1e-8)) ^ 2 - 1 / (1 + 1e-8)) * KE ψ / 2
  --> k2 : 0.41 ≤ t → m ≤ 1 / (1 - 1e-8) * E + ((1 / (1 - 1e-8)) ^ 2 - 1 / (1 - 1e-8)) * KE ψ / 2
  --> E1 : E ≤ U + 1e-5;  T1 : KE ψ / 2 ≤ -(1 + 2e-8) * E + 1e-8
  have key (s L : ℝ) (s0 : 0.5 ≤ s) (s2 : s ≤ 1.7) (c : L ≤ s*E + (s^2-s) * KE ψ/2) (d : s < 1 → 0.41 ≤ t) (U1 : -50 ≤ U) : L ≤ (U+0.00001) * (1-(s-1)^2) + 0.00001 := by
    have p : 0 ≤ (s-0.5)*(1.7-s) := mul_nonneg (by linarith) (by linarith)
    have q := mul_nonneg (show 0 ≤ U+1e-16-E by linarith) (show 0 ≤ 0.51-(s-1)^2 by linarith)
    --> q : 0 ≤ (U + 1e-16 - E) * (0.51 - (s - 1) ^ 2)
    have r := sq_nonneg (s-1)
    --> r : 0 ≤ (s - 1) ^ 2
    by_cases o : s < 1
    --> o : s < 1
    · have T2 : -(1-2e-8) * E - 1e-8 ≤ KE ψ/2 := by have := k2 (d o); norm_num at this; /-> this : m ≤ 100000000 / 99999999 * E + 100000000 / 9999999800000001 * KE ψ / 2 -/ linarith
      linarith [mul_le_mul_of_nonneg_left T2 (show 0 ≤ s*(1-s) from mul_nonneg (by linarith) (by linarith)), mul_nonneg (show 0 ≤ 1-E by linarith) (sq_nonneg (s-0.5))]
    --> o : ¬s < 1
    · linarith [mul_le_mul_of_nonneg_left T1 (show 0 ≤ s*(s-1) from mul_nonneg (by linarith) (by linarith)), mul_nonneg (show 0 ≤ 1-E by linarith) (show 0 ≤ 2-s*(s-1) by linarith)]
  obtain ⟨a, c⟩ | ⟨a, c, d⟩ := H t ht.1 tb
  --> a : (U + 1e-5) * (1 - (t / 0.4 - 1) ^ 2) + 1e-5 < LA;  c : t < 0.6
  · exact a.not_ge (key _ _ (by norm_num; linarith [ht.1]) (by norm_num; linarith [ht.1]) kA (fun z => by norm_num at z; linarith [ht.1]) L0)
  --> a : (U + 1e-5) * (1 - (t / 0.48 - 1) ^ 2) + 1e-5 < LB;  c : 0.41 ≤ t;  d : t < 0.8
  · exact a.not_ge (key _ _ (by norm_num; linarith [ht.1]) (by norm_num; linarith [ht.1]) kB (fun _ => c) L0)
end
lemma icons {n : ℕ} {F : (Fin (n+1) → Space) → ℝ} : ∫ x, F x = ∫ z : Space × (Fin n → Space), F (Fin.cons z.1 z.2) ∂volume.prod volume := by
  rw [← (volume_preserving_piFinSuccAbove (fun _ => Space) 0).symm.integral_comp']; /-> ⊢ ∫ (x : Space × (Fin n → Space)), F ((MeasurableEquiv.piFinSuccAbove (fun x => Space) 0).symm x) ∂volume = … -/ exact icg fun z => congrArg F (by simp [MeasurableEquiv.piFinSuccAbove_symm_apply, Fin.insertNthEquiv])
lemma marg {U} (u : RU U) {g : Fin 11 → Space → ℝ} (b : ∀ i, BI (g i)) {p q} (n : p ≠ q) :
    ∫ x : Cf, U (‖x p - x q‖^2) * ∏ i, g i (x i) = ER U (g p) (g q) * ∏ i, if i = p ∨ i = q then 1 else ∫ y, g i y := by
  have k (m : ℕ) (g : Fin (m+2) → Space → ℝ) (b : ∀ i, BI (g i)) : ∫ x : Fin (m+2) → Space, U (‖x 0 - x 1‖^2) * ∏ i, g i (x i) = ER U (g 0) (g 1) * ∏ i, if i = 0 ∨ i = 1 then 1 else ∫ y, g i y := by
    have I : BI fun z : Space × (Fin (m+1) → Space) => g 0 z.1 * ∏ i, g (Fin.succ i) (z.2 i) :=
      have c := BI.pi fun i : Fin (m+1) => b i.succ
      ⟨((b 0).1.cmp continuous_fst).mul (c.1.cmp continuous_snd), (b 0).2.mul_prod c.2⟩
    rw [icons]; simp only [Fin.prod_univ_succ (n := m+1), Fin.cons_zero, Fin.cons_succ, Fin.cons_one]
    --> ⊢ ∫ (z : Space × (Fin (m + 1) → Space)), U (‖z.1 - z.2 0‖ ^ 2) * (g 0 z.1 * ∏ x, g x.succ (z.2 x)) ∂volume.prod volume = ER U (g 0) (g 1) * ((if True ∨ 0 = 1 then 1 else ∫ (y : Space), g 0 y) * ∏ i, if i.succ = 0 ∨ i.succ = 1 then 1 else ∫ (y : Space), g i.succ y)
    rw [integral_prod _ (BI.mul (BC.cmp u (h := fun z : Space × (Fin (m+1) → Space) => z.1 - z.2 0) (by fp)) I).2, ER, Measure.volume_eq_prod, integral_prod _ (ERb u (b 0) (b 1)).2, ← integral_mul_const]
    --> ⊢ ∫ (x : Space) (y : Fin (m + 1) → Space), U (‖(x, y).1 - (x, y).2 0‖ ^ 2) * (g 0 (x, y).1 * ∏ i, g i.succ ((x, y).2 i)) = ∫ (a : Space), (∫ (y : Space), U (‖(a, y).1 - (a, y).2‖ ^ 2) * (g 0 (a, y).1 * g 1 (a, y).2)) * …
    refine icg fun y => ?_
    --> y : Space
    --> ⊢ ∫ (y_1 : Fin (m + 1) → Space), U (‖(y, y_1).1 - (y, y_1).2 0‖ ^ 2) * (g 0 (y, y_1).1 * ∏ i, g i.succ ((y, y_1).2 i)) = (∫ (y_1 : Space), U (‖(y, y_1).1 - (y, y_1).2‖ ^ 2) * (g 0 (y, y_1).1 * g 1 (y, y_1).2)) * …
    rw [icons]; simp [Fin.prod_univ_succ, Fin.succ_succ_ne_one]
    --> ⊢ ∫ (z : Space × (Fin m → Space)), U (‖y - z.1‖ ^ 2) * (g 0 y * (g 1 z.1 * ∏ x, g x.succ.succ (z.2 x))) ∂volume.prod volume = (∫ (y_1 : Space), U (‖y - y_1‖ ^ 2) * (g 0 y * g 1 y_1)) * ∏ x, ∫ (y : Space), g x.succ.succ y
    rw [← integral_fintype_prod_volume_eq_prod, ← integral_prod_mul]; /-> ⊢ … = ∫ (z : Space × (Fin m → Space)), U (‖y - z.1‖ ^ 2) * (g 0 y * g 1 z.1) * ∏ i, g i.succ.succ (z.2 i) ∂volume.prod volume -/ exact icg fun _ => by ring
  obtain ⟨σ, rfl, rfl⟩ : ∃ σ : Equiv.Perm (Fin 11), σ 0 = p ∧ σ 1 = q := ⟨Equiv.swap 0 p * Equiv.swap 1 (Equiv.swap 0 p q), by revert p q; /-> ⊢ ∀ {p q : Fin 11}, p ≠ q → (Equiv.swap 0 p * Equiv.swap 1 ((Equiv.swap 0 p) q)) 0 = p ∧ (Equiv.swap 0 p * Equiv.swap 1 ((Equiv.swap 0 p) q)) 1 = q -/ decide +kernel⟩
  --> ⊢ ∫ (x : Cf), U (‖x (σ 0) - x (σ 1)‖ ^ 2) * ∏ i, g i (x i) = ER U (g (σ 0)) (g (σ 1)) * ∏ i, if i = σ 0 ∨ i = σ 1 then 1 else ∫ (y : Space), g i y
  rw [← Equiv.prod_comp σ]; simp only [σ.injective.eq_iff]
  --> ⊢ … = ER U (g (σ 0)) (g (σ 1)) * ∏ x, if x = 0 ∨ x = 1 then 1 else ∫ (y : Space), g (σ x) y
  refine Eq.trans (Eq.trans (icg fun x => ?_) (iperm volume σ _)) (k 9 (fun i => g (σ i)) fun i => b _)
  --> x : Cf
  --> ⊢ U (‖x (σ 0) - x (σ 1)‖ ^ 2) * ∏ i, g i (x i) = U (‖(x ∘ ⇑σ) 0 - (x ∘ ⇑σ) 1‖ ^ 2) * ∏ i, g (σ i) ((x ∘ ⇑σ) i)
  rw [← Equiv.prod_comp σ]; /-> ⊢ U (‖x (σ 0) - x (σ 1)‖ ^ 2) * ∏ i, g (σ i) (x (σ i)) = … -/ rfl
section
open Equiv Classical
variable {n : ℕ}
def Spin (σ : Perm (Fin n)) : Prop := ∀ i, (σ i).val / 6 = i.val / 6
def wt (σ : Perm (Fin n)) : ℝ := if Spin σ then ((Perm.sign σ : ℤ) : ℝ) else 0
lemma wts {σ : Perm (Fin n)} (h : wt σ ≠ 0) : Spin σ := by by_contra a; /-> a : ¬Spin σ  ⊢ False -/ simp [wt, a] at h
lemma wtm (σ : Perm (Fin n)) {p q : Fin n} (h : p ≠ q) (e : p.val/6 = q.val/6) : wt (σ * swap p q) = -wt σ := by
  have k i : (swap p q i).val/6 = i.val/6 := by rw [swap_apply_def]; /-> ⊢ ↑(if i = p then q else if i = q then p else i) / 6 = ↑i / 6 -/ split_ifs <;> simp [*]
  have : Spin (σ * swap p q) ↔ Spin σ := ⟨fun a i => by simpa [k] using a (swap p q i), fun a i => (a _).trans (k i)⟩
  simp only [wt, this]; /-> ⊢ (if Spin σ then ↑↑(Perm.sign (σ * swap p q)) else 0) = -if Spin σ then ↑↑(Perm.sign σ) else 0 -/ split_ifs <;> simp [h]
def Sl (A : Fin n → Fin n → Space → ℝ) (x : Fin n → Space) := ∑ σ : Perm (Fin n), wt σ * ∏ i, A i (σ i) (x i)
def NS (n : ℕ) := ∑ σ : Perm (Fin n), wt σ^2
lemma NSp : 0 < NS n := sum_pos' (fun _ _ => sq_nonneg _) ⟨1, mem_univ _, by simp [wt, Spin]⟩
lemma Slb {A : Fin n → Fin n → Space → ℝ} (b : ∀ i j, BI (A i j)) : BI (Sl A) := BI.sum _ fun σ _ => BI.mul (BC.const _) (BI.pi fun i => b i _)
lemma Sl2 {A : Fin n → Fin n → Space → ℝ} (b : ∀ i j, BI (A i j)) {g} (c : BC g) : ∫ x, g x * Sl A x^2 = ∑ σ, wt σ * ∑ τ, wt τ * ∫ x : Fin n → Space, g x * ∏ i, (A i (σ i) (x i) * A i (τ i) (x i)) := by
  have B (σ τ : Perm (Fin n)) := BI.mul (BC.const (wt σ * wt τ)) (BI.mul c (BI.pi fun i => BI.mul (b i (σ i)).1 (b i (τ i))))
  --> B : ∀ (σ τ : Perm (Fin n)), BI fun x => wt σ * wt τ * (g x * ∏ i, A i (σ i) (x i) * A i (τ i) (x i))
  refine (icg fun x => ?_).trans ((isum univ fun σ => BI.sum univ fun τ _ => B σ τ).trans (scg fun σ => ?_))
  --> x : Fin n → Space
  --> ⊢ g x * Sl A x ^ 2 = ∑ i, ∑ i_1, wt i * wt i_1 * (g x * ∏ i_2, A i_2 (i i_2) (x i_2) * A i_2 (i_1 i_2) (x i_2))
  · rw [Sl, sq, sum_mul_sum]; simp only [prod_mul_distrib]; /-> ⊢ g x * ∑ i, ∑ j, (wt i * ∏ i_1, A i_1 (i i_1) (x i_1)) * (wt j * ∏ i, A i (j i) (x i)) = ∑ x_1, ∑ x_2, wt x_1 * wt x_2 * (g x * ((∏ x_3, A x_3 (x_1 x_3) (x x_3)) * ∏ x_3, A x_3 (x_2 x_3) (x x_3))) -/ sring
  --> σ : Perm (Fin n)
  --> ⊢ ∫ (x : Fin n → Space), ∑ i, wt σ * wt i * (g x * ∏ i_1, A i_1 (σ i_1) (x i_1) * A i_1 (i i_1) (x i_1)) = …
  · rw [isum _ (B σ)]; simp only [integral_const_mul]; /-> ⊢ ∑ x, wt σ * wt x * ∫ (a : Fin n → Space), g a * ∏ i, A i (σ i) (a i) * A i (x i) (a i) = … -/ sring
def ON (f : Fin n → Space → ℝ) : Prop := (∀ i, BI (f i)) ∧ ∀ i j : Fin n, i.val/6 = j.val/6 → ∫ y, f i y * f j y = if i = j then 1 else 0
variable {f : Fin n → Space → ℝ}
lemma pz (o : ON f) {σ τ : Perm (Fin n)} (a : wt σ ≠ 0) (b : wt τ ≠ 0) {i} (h : σ i ≠ τ i) : ∫ y, f (σ i) y * f (τ i) y = 0 := by
  rw [o.2 _ _ ((wts a i).trans (wts b i).symm), if_neg h]
lemma pe1 {σ τ : Perm (Fin n)} {p} (h : ∀ i ≠ p, σ i = τ i) : τ = σ := Equiv.ext fun i => by
  obtain ⟨j, e⟩ := σ.surjective (τ p)
  have := τ.injective (a₁ := j) (a₂ := p)
  grind
lemma Sl1 (o : ON f) {h : Fin n → Space → ℝ} (b : ∀ i, BI (h i)) {g : Space → ℝ} (c : BC g) :
    ∑ p, ∫ x : Fin n → Space, g (x p) * Sl (fun i => if i = p then h else f) x^2 = NS n * ∑ a, ∫ y, g y * (h a y * h a y) := by
  rw [scg fun p => Sl2 (fun i j => by split_ifs; exacts [b j, o.1 j]) (c.cmp (continuous_apply p)), sum_comm, NS, sum_mul]; refine scg fun σ => ?_
  --> σ : Perm (Fin n)
  --> ⊢ ∑ x, wt σ * ∑ τ, wt τ * ∫ (x_1 : Fin n → Space), g (x_1 x) * ∏ i, (if i = x then h else f) (σ i) (x_1 i) * (if i = x then h else f) (τ i) (x_1 i) = wt σ ^ 2 * …
  by_cases a : wt σ = 0
  --> a : wt σ = 0
  · simp [a]
  --> a : ¬wt σ = 0
  rw [← Equiv.sum_comp σ fun a => ∫ y, g y * (h a y * h a y), mul_sum]; refine scg fun p => ?_
  --> p : Fin n
  --> ⊢ wt σ * ∑ τ, wt τ * ∫ (x : Fin n → Space), g (x p) * ∏ i, (if i = p then h else f) (σ i) (x i) * (if i = p then h else f) (τ i) (x i) = wt σ ^ 2 * ∫ (y : Space), g y * (h (σ p) y * h (σ p) y)
  have e (F : Fin n → Space → ℝ) : ∫ x : Fin n → Space, g (x p) * ∏ i, F i (x i) = ∏ i, ∫ y, (if i = p then g y else 1) * F i y := by
    rw [← integral_fintype_prod_volume_eq_prod]; /-> ⊢ … = ∫ (x : Fin n → Space), ∏ i, (if i = p then g (x i) else 1) * F i (x i) -/ simp only [prod_mul_distrib, prod_ite_eq', mem_univ, if_true]
  replace e (τ : Perm (Fin n)) := e fun i y => (if i = p then h else f) (σ i) y * (if i = p then h else f) (τ i) y
  --> e : ∀ (τ : Perm (Fin n)), ∫ (x : Fin n → Space), g (x p) * ∏ i, (if i = p then h else f) (σ i) (x i) * (if i = p then h else f) (τ i) (x i) = ∏ i, ∫ (y : Space), (if i = p then g y else 1) * ((if i = p then h else f) (σ i) y * (if i = p then h else f) (τ i) y)
  simp only [e]
  --> ⊢ wt σ * ∑ x, wt x * ∏ i, ∫ (y : Space), (if i = p then g y else 1) * ((if i = p then h else f) (σ i) y * (if i = p then h else f) (x i) y) = …
  rw [Fintype.sum_eq_single σ, Fintype.prod_eq_single p]
  --> ⊢ wt σ * (wt σ * ∫ (y : Space), (if p = p then g y else 1) * ((if p = p then h else f) (σ p) y * (if p = p then h else f) (σ p) y)) = …
  · simp; /-> ⊢ wt σ * (wt σ * …) = wt σ ^ 2 * ∫ (y : Space), g y * (h (σ p) y * h (σ p) y) -/ ring
  --> ⊢ ∀ (x : Fin n), x ≠ p → ∫ (y : Space), (if x = p then g y else 1) * ((if x = p then h else f) (σ x) y * (if x = p then h else f) (σ x) y) = 1
  · intro i hi; /-> i : Fin n;  hi : i ≠ p  ⊢ ∫ (y : Space), (if i = p then g y else 1) * ((if i = p then h else f) (σ i) y * (if i = p then h else f) (σ i) y) = 1 -/ simp [hi, o.2]
  --> ⊢ ∀ (x : Perm (Fin n)), x ≠ σ → … = 0
  · intro τ k
    --> τ : Perm (Fin n);  k : τ ≠ σ
    --> ⊢ wt τ * ∏ i, ∫ (y : Space), (if i = p then g y else 1) * ((if i = p then h else f) (σ i) y * (if i = p then h else f) (τ i) y) = 0
    obtain ⟨i, hi, l⟩ : ∃ i ≠ p, σ i ≠ τ i := by by_contra! z; /-> z : ∀ (i : Fin n), i ≠ p → σ i = τ i  ⊢ False -/ exact k (pe1 z)
    exact mul_eq_zero.2 (or_iff_not_imp_left.2 fun b => prod_eq_zero (mem_univ i) (by simpa [hi] using pz o a b l))
def JK (U) (f : Fin n → Space → ℝ) (a b : Fin n) := ER U (fun y => f a y * f a y) (fun y => f b y * f b y) - if a.val/6 = b.val/6 then ER U (fun y => f a y * f b y) (fun y => f a y * f b y) else 0
lemma Sl3 (hn : n = 11) (o : ON f) {U} (u : RU U) : ∑ p, ∑ q ∈ univ.erase p, ∫ x : Fin n → Space, U (‖x p - x q‖^2) * Sl (fun _ => f) x^2 = NS n * ∑ a, ∑ b, JK U f a b := by
  have mg (g : Fin n → Space → ℝ) (b : ∀ i, BI (g i)) p q (h : p ≠ q) : ∫ x : Fin n → Space, U (‖x p - x q‖^2) * ∏ i, g i (x i) = ER U (g p) (g q) * ∏ i, if i = p ∨ i = q then 1 else ∫ y, g i y := by subst hn; /-> f g : Fin 11 → Space → ℝ;  b : ∀ (i : Fin 11), BI (g i);  p q : Fin 11  ⊢ ∫ (x : Fin 11 → Space), … = … -/ exact marg u b h
  clear hn
  have k p q (h : q ∈ univ.erase p) : ∫ x : Fin n → Space, U (‖x p - x q‖^2) * Sl (fun _ => f) x^2 = ∑ σ : Perm (Fin n), wt σ^2 * JK U f (σ p) (σ q) := by
    have h := (ne_of_mem_erase h).symm
    --> h : p ≠ q
    rw [Sl2 (fun _ => o.1) (BC.cmp u (h := fun x : Fin n → Space => x p - x q) (by fp))]; refine scg fun σ => ?_
    --> σ : Perm (Fin n)
    --> ⊢ wt σ * ∑ τ, wt τ * ∫ (x : Fin n → Space), U (‖x p - x q‖ ^ 2) * ∏ i, f (σ i) (x i) * f (τ i) (x i) = wt σ ^ 2 * JK U f (σ p) (σ q)
    by_cases a : wt σ = 0
    --> a : wt σ = 0
    · simp [a]
    --> a : ¬wt σ = 0
    have e (τ : Perm (Fin n)) := mg _ (fun i => BI.mul (o.1 (σ i)).1 (o.1 (τ i))) p q h
    --> e : ∀ (τ : Perm (Fin n)), ∫ (x : Fin n → Space), U (‖x p - x q‖ ^ 2) * ∏ i, f (σ i) (x i) * f (τ i) (x i) = (ER U (fun x => f (σ p) x * f (τ p) x) fun x => f (σ q) x * f (τ q) x) * ∏ i, if i = p ∨ i = q then 1 else ∫ (y : Space), f (σ i) y * f (τ i) y
    simp only [e]
    --> ⊢ wt σ * ∑ x, wt x * ((ER U (fun x_1 => f (σ p) x_1 * f (x p) x_1) fun x_1 => f (σ q) x_1 * f (x q) x_1) * ∏ i, if i = p ∨ i = q then 1 else ∫ (y : Space), f (σ i) y * f (x i) y) = wt σ ^ 2 * JK U f (σ p) (σ q)
    rw [Fintype.sum_eq_add σ (σ * swap p q) (by simp [h]), prod_eq_one fun i _ => by simp [o.2], prod_eq_one fun i _ => by simp +contextual [o.2, swap_apply_of_ne_of_ne]]
    --> ⊢ wt σ * (wt σ * ((ER U (fun x => f (σ p) x * f (σ p) x) fun x => f (σ q) x * f (σ q) x) * 1) + wt (σ * swap p q) * ((ER U (fun x => f (σ p) x * f ((σ * swap p q) p) x) fun x => f (σ q) x * f ((σ * swap p q) q) x) * 1)) = wt σ ^ 2 * JK U f (σ p) (σ q)
    · simp only [JK, wts a p, wts a q, Perm.mul_apply, swap_apply_left, swap_apply_right, mul_comm (f (σ q) _) (f (σ p) _)]; split_ifs with s
      --> s : ↑p / 6 = ↑q / 6
      --> ⊢ wt σ * (… + wt (σ * swap p q) * ((ER U (fun x => f (σ p) x * f (σ q) x) fun x => f (σ p) x * f (σ q) x) * 1)) = wt σ ^ 2 * ((ER U (fun x => f (σ p) x * f (σ p) x) fun x => f (σ q) x * f (σ q) x) - ER U (fun x => f (σ p) x * f (σ q) x) fun x => f (σ p) x * f (σ q) x)
      · rw [wtm σ h s]; /-> ⊢ wt σ * (… + -wt σ * …) = … -/ ring
      --> s : ¬↑p / 6 = ↑q / 6
      --> ⊢ wt σ * (… + wt (σ * swap p q) * ((ER U (fun x => f (σ p) x * f (σ q) x) fun x => f (σ p) x * f (σ q) x) * 1)) = wt σ ^ 2 * ((ER U (fun x => f (σ p) x * f (σ p) x) fun x => f (σ q) x * f (σ q) x) - 0)
      · rw [show wt (σ * swap p q) = 0 by by_contra z; exact s (by simpa [wts a p] using wts z q)]; /-> ⊢ wt σ * (… + 0 * …) = … -/ ring
    --> ⊢ ∀ (x : Perm (Fin n)), x ≠ σ ∧ x ≠ σ * swap p q → … = 0
    · intro τ k
      --> τ : Perm (Fin n);  k : τ ≠ σ ∧ τ ≠ σ * swap p q
      --> ⊢ wt τ * ((ER U (fun x => f (σ p) x * f (τ p) x) fun x => f (σ q) x * f (τ q) x) * ∏ i, if i = p ∨ i = q then 1 else ∫ (y : Space), f (σ i) y * f (τ i) y) = 0
      obtain ⟨i, hi, l⟩ : ∃ i, ¬(i = p ∨ i = q) ∧ σ i ≠ τ i := by
        by_contra! z
        --> z : ∀ (i : Fin n), i ≠ p ∧ i ≠ q → σ i = τ i  ⊢ False
        obtain ⟨j, e⟩ := σ.surjective (τ q)
        --> j : Fin n;  e : σ j = τ q
        have := τ.injective (a₁ := j) (a₂ := q)
        --> this : τ j = τ q → j = q
        clear mg
        by_cases w : j = p
        --> w : j = p
        · exact k.2 (pe1 (p := p) fun i hi => by simp only [Perm.mul_apply, swap_apply_def]; /-> i : Fin n;  hi : i ≠ p  ⊢ σ (if i = p then q else if i = q then p else i) = τ i -/ grind)
        --> w : ¬j = p
        · exact k.1 (pe1 (p := p) fun i hi => by grind)
      exact mul_eq_zero.2 (or_iff_not_imp_left.2 fun b => mul_eq_zero_of_right _ (prod_eq_zero (mem_univ i) (by rw [if_neg hi, pz o a b l])))
  --> k : ∀ (p q : Fin n), q ∈ univ.erase p → ∫ (x : Fin n → Space), U (‖x p - x q‖ ^ 2) * Sl (fun x => f) x ^ 2 = ∑ σ, wt σ ^ 2 * JK U f (σ p) (σ q)
  rw [scg fun p => ((sum_congr rfl (k p)).trans (sum_erase _ (by simp [JK]))).trans sum_comm, sum_comm, NS, sum_mul]; refine scg fun σ => ?_
  --> σ : Perm (Fin n)  ⊢ ∑ x, ∑ x_1, wt σ ^ 2 * JK U f (σ x) (σ x_1) = wt σ ^ 2 * ∑ a, ∑ b, JK U f a b
  simp only [← mul_sum]; rw [← Equiv.sum_comp σ fun a => ∑ b, JK U f a b]; congr 1; /-> ⊢ ∑ i, ∑ i_1, JK U f (σ i) (σ i_1) = ∑ i, ∑ b, JK U f (σ i) b -/ exact scg fun p => Equiv.sum_comp σ _
lemma Sls (c : ∀ i, ContDiff ℝ (⊤ : ℕ∞) (f i)) : ContDiff ℝ (⊤ : ℕ∞) (Sl fun _ => f) :=
  ContDiff.sum fun σ _ => contDiff_const.mul (contDiff_prod fun i _ => (c _).comp (contDiff_apply ℝ _ i))
lemma Slp (hn : n ≤ 12) : Pauli 6 (Sl fun _ => f) := fun i j h e x => by
  --> ⊢ Sl (fun x => f) (x ∘ ⇑(swap i j)) = -Sl (fun x => f) x
  rw [Sl, Sl, ← Equiv.sum_comp (Equiv.mulRight (swap i j)), ← sum_neg_distrib]; refine scg fun σ => ?_
  --> σ : Perm (Fin n)
  --> ⊢ wt ((Equiv.mulRight (swap i j)) σ) * ∏ i_1, f (((Equiv.mulRight (swap i j)) σ) i_1) ((x ∘ ⇑(swap i j)) i_1) = -(wt σ * ∏ i, f (σ i) (x i))
  rw [coe_mulRight, wtm σ h (by omega), ← Equiv.prod_comp (swap i j)]; /-> ⊢ -wt σ * ∏ i_1, f (((fun x => x * swap i j) σ) ((swap i j) i_1)) ((x ∘ ⇑(swap i j)) ((swap i j) i_1)) = -(wt σ * ∏ i, f (σ i) (x i)) -/ simp
lemma Sld {v} {h : Fin n → Space → ℝ} (d : ∀ i, HD v (f i) (h i)) (p) : HD (Pi.single p v) (Sl fun _ => f) (Sl fun i => if i = p then h else f) := by
  refine HD.sum _ _ fun σ x => ?_
  --> σ : Perm (Fin n);  x : Fin n → Space
  --> ⊢ HasDerivAt (fun t => ∏ i, (fun x => f) i (σ i) ((x + t • Pi.single p v) i)) (∏ i, (fun i => if i = p then h else f) i (σ i) (x i)) 0
  simp only [← mul_prod_erase univ _ (mem_univ p)]
  --> ⊢ HasDerivAt (fun t => f (σ p) ((x + t • Pi.single p v) p) * ∏ x_1 ∈ univ.erase p, f (σ x_1) ((x + t • Pi.single p v) x_1)) ((if True then h else f) (σ p) (x p) * ∏ x_1 ∈ univ.erase p, (if x_1 = p then h else f) (σ x_1) (x x_1)) 0
  refine (((d (σ p) (x p)).mul_const (∏ i ∈ univ.erase p, f (σ i) (x i))).congr_deriv ?_).congr_of_eventuallyEq (.of_forall fun t => ?_) <;>
    exact congrArg₂ _ (by simp) (prod_congr rfl fun i hi => by simp [ne_of_mem_erase hi])
end
lemma slater {f : Fin 11 → Space → ℝ} {d : Fin 11 → Fin 3 → Space → ℝ} (o : ON f) (c : ∀ i, ContDiff ℝ (⊤ : ℕ∞) (f i)) (ok : ∀ i, Ok ee (f i) (d i))
    {U L} {E : ℝ} (u : RU U) (l : RU L) (hu : ∀ s, 0 ≤ s → Vr 0.00003 0.00003 s ≤ U s) (hl : ∀ s, 0 ≤ s → L s ≤ 1 / √(s + 0.00000001^2) + 0)
    (H : 0.500075 * (∑ a, ∑ k, ∫ y, d a k y * d a k y) - (∑ a, ∫ y, VG L 1 y * (f a y * f a y)) + (∑ a, ∑ b, JK U f a b)/2 + VN ≤ E) : curve 1 ≤ E := by
  have D p k := HD.dd (Sld (fun i => (ok i).2.2 k) p) (Sls c)
  --> D : ∀ (p : Fin 11) (k : Fin 3), dd (Sl fun x => f) p k = Sl fun i => if i = p then fun i => d i k else f
  have N : Nm (Sl fun _ => f) = NS 11 := by
    have := Sl1 o o.1 (BC.const 1)
    --> this : ∑ p, ∫ (x : Fin 11 → Space), 1 * Sl (fun i => if i = p then f else f) x ^ 2 = NS 11 * ∑ a, ∫ (y : Space), 1 * (f a y * f a y)
    simp [o.2] at this; unfold Nm; /-> this : 11 * ∫ (x : Fin 11 → Space), Sl (fun i => f) x ^ 2 = NS 11 * 11  ⊢ ∫ (x : Cf), Sl (fun x => f) x ^ 2 = NS 11 -/ linarith
  --> N : Nm (Sl fun x => f) = NS 11
  refine upper u l hu hl (Sls c) (Slp (by norm_num)) (Slb fun _ => o.1) (fun p k => by rw [D]; exact Slb fun i j => by split_ifs; exacts [(ok j).2.1 k, o.1 j]) (by rw [N]; exact NSp) ?_
  --> ⊢ EU U L (Sl fun x => f) ≤ E * Nm (Sl fun x => f)
  have K k := Sl1 o (fun i => (ok i).2.1 k) (BC.const 1)
  --> K : ∀ (k : Fin 3), ∑ p, ∫ (x : Fin 11 → Space), 1 * Sl (fun i => if i = p then fun i => d i k else f) x ^ 2 = NS 11 * ∑ a, ∫ (y : Space), 1 * (d a k y * d a k y)
  have V := Sl1 o o.1 (VGb l 1)
  --> V : ∑ p, ∫ (x : Fin 11 → Space), VG L 1 (x p) * Sl (fun i => if i = p then f else f) x ^ 2 = NS 11 * ∑ a, ∫ (y : Space), VG L 1 y * (f a y * f a y)
  simp only [one_mul, ite_self] at K V
  --> K : ∀ (k : Fin 3), ∑ x, ∫ (x_1 : Fin 11 → Space), Sl (fun i => if i = x then fun i => d i k else f) x_1 ^ 2 = NS 11 * ∑ x, ∫ (y : Space), d x k y * d x k y
  --> V : ∑ x, ∫ (x_1 : Fin 11 → Space), VG L 1 (x_1 x) * Sl (fun i => f) x_1 ^ 2 = …
  rw [EU, N, V, Sl3 rfl o u, KE, sum_comm]; simp only [D, K]; rw [← mul_sum, sum_comm]
  --> ⊢ (0.500075 * (NS 11 * ∑ y, ∑ x, ∫ (y_1 : Space), d y x y_1 * d y x y_1) - NS 11 * ∑ a, ∫ (y : Space), VG L 1 y * (f a y * f a y)) + (NS 11 * ∑ a, ∑ b, JK U f a b) / 2 + VN * NS 11 ≤ E * NS 11
  have := NSp (n := 11)
  --> this : 0 < NS 11
  generalize NS 11 = z at this ⊢
  --> z : ℝ;  this : 0 < z
  --> ⊢ (0.500075 * (z * …) - z * …) + (z * ∑ a, ∑ b, JK U f a b) / 2 + VN * z ≤ E * z
  linarith [mul_le_mul_of_nonneg_left H this.le]
lemma cae {p l h : ℝ} (hp : 0 < p) (a : l < h) (b) : ∫ x, g1 p b x ∂un l h = ca p b l h := by
  have e (x : ℝ) : HasDerivAt Numerics.erf _ x := ((show Continuous fun t : ℝ => Real.exp (-t^2) by fp).integral_hasStrictDerivAt 0 x).hasDerivAt.const_mul (2/√Real.pi)
  --> e : ∀ (x : ℝ), HasDerivAt erf (2 / √Real.pi * Real.exp (-x ^ 2)) x
  rw [unf a (F := fun x => Real.exp (b^2/p) * √Real.pi / (2*√p) * Numerics.erf (√p * (x-b/p))) (fun x => ?_) (g1c p b), ca, ← mul_sub]
  --> x : ℝ
  --> ⊢ HasDerivAt (fun x => Real.exp (b ^ 2 / p) * √Real.pi / (2 * √p) * erf (√p * (x - b / p))) (g1 p b x) x
  refine (((e _).comp x (((hasDerivAt_id' x).sub_const (b/p)).const_mul √p)).const_mul _).congr_deriv ?_
  --> ⊢ … * (2 / √Real.pi * Real.exp (-(√p * (x - b / p)) ^ 2) * (√p * 1)) = g1 p b x
  rw [g1e hp, mul_pow, Real.sq_sqrt hp.le, neg_mul]; /-> ⊢ … * (2 / √Real.pi * Real.exp (-(p * (x - b / p) ^ 2)) * (√p * 1)) = Real.exp (b ^ 2 / p) * Real.exp (-(p * (x - b / p) ^ 2)) -/ field_simp
lemma cle {p l h : ℝ} (hp : 0 < p) (a : l < h) (b q c) : ∫ x, l1 q c x * g1 p b x ∂un l h = cl p b q c l h := by
  have k : Continuous fun x => l1 q c x * g1 p b x := by unfold l1; /-> ⊢ Continuous fun x => (2 * q - 4 * (c - q * x) ^ 2) * g1 p b x -/ fp
  have := unf a (F := cb p b q c) (f := fun x => l1 q c x * g1 p b x - m1 p b q c * g1 p b x) (fun x =>
    ((((((hasDerivAt_id' x).const_mul q).add_const (q*b/p)).sub_const (2*c)).const_mul (2*q/p)).fun_mul (g1d p b x)).congr_deriv (by unfold l1 m1; field_simp; ring)) (k.sub (by fp))
  --> this : ∫ (x : ℝ), l1 q c x * g1 p b x - m1 p b q c * g1 p b x ∂un l h = (cb p b q c h - cb p b q c l) / (h - l)
  rw [gsub k (by fp), integral_const_mul, cae hp a] at this; rw [cl]; /-> this : ∫ (x : ℝ), l1 q c x * g1 p b x ∂un l h - m1 p b q c * ca p b l h = (cb p b q c h - cb p b q c l) / (h - l)  ⊢ ∫ (x : ℝ), l1 q c x * g1 p b x ∂un l h = m1 p b q c * ca p b l h + (cb p b q c h - cb p b q c l) / (h - l) -/ linarith
lemma cpr (l h) (f : Fin 3 → ℝ → ℝ) : ∫ x, ∏ k, f k (x k) ∂cm l h = ∏ k : Fin 3, ∫ x, f k x ∂un (l k) (h k) := by rw [cme]; /-> ⊢ (∫ (x : Fin 3 → ℝ), ∏ k, f k ((WithLp.toLp 2 x).ofLp k) ∂Measure.pi fun k => un (l ↑k) (h ↑k)) = … -/ exact integral_fintype_prod_eq_prod f
lemma cGG {l h v : ℕ → ℝ} (a : ∀ k : Fin 3, l k < h k) (hv : 0 < v 3) : ∫ x, GG v x ∂cm l h = Real.exp (-v 4) * ∏ k ∈ range 3, ca (v 3) (v k) (l k) (h k) := by
  simp only [GG, integral_const_mul]; rw [cpr l h fun k => g1 (v 3) (v k)]; /-> ⊢ Real.exp (-v 4) * ∏ k, ∫ (x : ℝ), g1 (v 3) (v ↑k) x ∂un (l ↑k) (h ↑k) = … -/ simp only [cae hv (a _), prod_range]
lemma cGL {l h v : ℕ → ℝ} (a : ∀ k : Fin 3, l k < h k) (hv : 0 < v 3) (w) : ∫ x, Lp3 w x * GG v x ∂cm l h =
    Real.exp (-v 4) * ∑ j ∈ range 3, ∏ k ∈ range 3, if k = j then cl (v 3) (v k) (w 3) (w k) (l k) (h k) else ca (v 3) (v k) (l k) (h k) := by
  simp only [Lp3, sum_mul, sum_range, prod_range, mul_sum, Fin.val_inj]; rw [gsum _ (by unfold l1; fp)]; refine scg fun j => ?_
  --> j : Fin 3
  --> ⊢ ∫ (x : Space), l1 (w 3) (w ↑j) (x.ofLp j) * GG v x ∂cm l h = Real.exp (-v 4) * ∏ x, if x = j then cl (v 3) (v ↑x) (w 3) (w ↑x) (l ↑x) (h ↑x) else ca (v 3) (v ↑x) (l ↑x) (h ↑x)
  have := cpr l h fun k x => (if k = j then l1 (w 3) (w k) x else 1) * g1 (v 3) (v k) x
  --> this : ∫ (x : Space), ∏ k, (if k = j then l1 (w 3) (w ↑k) (x.ofLp k) else 1) * g1 (v 3) (v ↑k) (x.ofLp k) ∂cm l h = ∏ k, ∫ (x : ℝ), (if k = j then l1 (w 3) (w ↑k) x else 1) * g1 (v 3) (v ↑k) x ∂un (l ↑k) (h ↑k)
  simp only [prod_mul_distrib, prod_ite_eq', mem_univ, if_true] at this
  --> this : ∫ (x : Space), l1 (w 3) (w ↑j) (x.ofLp j) * ∏ x_1, g1 (v 3) (v ↑x_1) (x.ofLp x_1) ∂cm l h = …
  simp only [GG, mul_left_comm (l1 _ _ _), integral_const_mul, this]; congr 2; ext k; /-> k : Fin 3  ⊢ ∫ (x : ℝ), (if k = j then l1 (w 3) (w ↑k) x else 1) * g1 (v 3) (v ↑k) x ∂un (l ↑k) (h ↑k) = if k = j then cl (v 3) (v ↑k) (w 3) (w ↑k) (l ↑k) (h ↑k) else ca (v 3) (v ↑k) (l ↑k) (h ↑k) -/ split_ifs <;> simp [cle hv (a k), cae hv (a k)]
lemma Qtri {ι : Type} [Fintype ι] (f : ι → ℕ) {G : ι → ι → ℝ} (h : ∀ i j, G i j = G j i) : ∑ i, ∑ j, tri (f i) (f j) * G i j = ∑ i, ∑ j, G i j := by
  have t a b : tri a b + tri b a = 2 := by unfold tri; norm_cast; /-> ⊢ ((if a < b then 0 else if a = b then 1 else 2) + if b < a then 0 else if b = a then 1 else 2) = 2 -/ grind
  have : ∑ i, ∑ j, tri (f i) (f j) * G i j + ∑ j, ∑ i, tri (f i) (f j) * G i j = 2 * ∑ i, ∑ j, G i j := by
    simp only [← sum_add_distrib, mul_sum]; /-> ⊢ ∑ x, ∑ x_1, (tri (f x) (f x_1) * G x x_1 + tri (f x_1) (f x) * G x_1 x) = ∑ x, ∑ i, 2 * G x i -/ exact scg fun i => scg fun j => by rw [h j i, ← add_mul, t]
  nth_rw 2 [sum_comm] at this; /-> this : ∑ i, ∑ j, tri (f i) (f j) * G i j + ∑ y, ∑ x, tri (f y) (f x) * G y x = 2 * ∑ i, ∑ j, G i j -/ linarith
def AG (ka : ℝ) (V : Space → ℝ) (a : ℕ → ℝ) (x : Space) := ka * (Lp3 a x * GG a x) + V x * GG a x
def Tl (ka : ℝ) (V f : Space → ℝ) (df : Fin 3 → Space → ℝ) (a : Space → ℝ) : Prop := Ok ee f df ∧ BI a ∧ ∀ u d, Ok ee u d → ∫ x, a x * u x = ka * (∑ k, ∫ x, df k x * d k x) + ∫ x, f x * (V x * u x)
lemma AGt (ka) {V} (b : BC V) {a : ℕ → ℝ} (h : 0 < a 3) : Tl ka V (GG a) (dG a) (AG ka V a) := by
  have b1 := BI.mul (BC.const ka) (GGl h a).1
  --> b1 : BI fun x => ka * (Lp3 a x * GG a x)
  have b2 := BI.mul b (GGi h).1
  --> b2 : BI fun x => V x * GG a x
  refine ⟨GGok h, b1.add b2, fun u d ok => ?_⟩
  --> u : Space → ℝ;  d : Fin 3 → Space → ℝ;  ok : Ok ee u d
  --> ⊢ ∫ (x : Space), AG ka V a x * u x = (ka * ∑ k, ∫ (x : Space), dG a k x * d k x) + ∫ (x : Space), GG a x * (V x * u x)
  simp only [AG, add_mul]; rw [iadd (b1.mul' ok.1.1) (b2.mul' ok.1.1), GGlap h ok, ← integral_const_mul]; /-> ⊢ (∫ (x : Space), ka * (Lp3 a x * GG a x) * u x) + ∫ (x : Space), V x * GG a x * u x = (∫ (a_1 : Space), ka * (Lp3 a a_1 * GG a a_1 * u a_1)) + ∫ (x : Space), GG a x * (V x * u x) -/ congr 1 <;> exact icg fun _ => by ring
lemma combt {ka V n} {f a : ℕ → Space → ℝ} {df : ℕ → Fin 3 → Space → ℝ} (b : BC V) (h : ∀ i < n, Tl ka V (f i) (df i) (a i)) (c) : Tl ka V (comb n c f) (fun k => comb n c (df · k)) (comb n c a) := by
  refine ⟨combok (fun i l => (h i l).1) c, combb (fun i l => (h i l).2.1) c, fun u d ok => ?_⟩
  --> u : Space → ℝ;  d : Fin 3 → Space → ℝ;  ok : Ok ee u d
  --> ⊢ ∫ (x : Space), comb n c a x * u x = (ka * ∑ k, ∫ (x : Space), (fun k => comb n c fun x => df x k) k x * d k x) + ∫ (x : Space), comb n c f x * (V x * u x)
  rw [combi (fun i l => (h i l).2.1) ok.1.1, combi (fun i l => (h i l).1.1) (b.mul ok.1.1), scg fun k => combi (fun i l => (h i l).1.2.1 k) (ok.2.1 k).1 c, sum_comm, mul_sum, ← sum_add_distrib]
  --> ⊢ ∑ i, c ↑i * ∫ (x : Space), a (↑i) x * u x = ∑ x, ((ka * ∑ x_1, c ↑x * ∫ (x_2 : Space), df (↑x) x_1 x_2 * d x_1 x_2) + c ↑x * ∫ (x_1 : Space), f (↑x) x_1 * (V x_1 * u x_1))
  exact scg fun i => by rw [(h i i.2).2.2 u d ok, ← mul_sum]; /-> i : Fin n  ⊢ c ↑i * ((ka * ∑ k, ∫ (x : Space), df (↑i) k x * d k x) + ∫ (x : Space), f (↑i) x * (V x * u x)) = ka * (c ↑i * ∑ i_1, ∫ (x : Space), df (↑i) i_1 x * d i_1 x) + c ↑i * ∫ (x : Space), f (↑i) x * (V x * u x) -/ ring
section
variable {n : ℕ} {vc : ℕ → ℝ} {vp : ℕ → ℕ → ℝ} {q w a b : ℕ → ℝ} {ka : ℝ}
def VV (n : ℕ) (vc : ℕ → ℝ) (vp : ℕ → ℕ → ℝ) (x : Space) := ∑ j : Fin n, vc j * GG (vp j) x
lemma iV1 (f : Space → ℝ) (v : Fin n → ℝ) (H : ∀ j : Fin n, BI (fun x => f x * GG (fun t => q t + vp j t) x) ∧ ∫ x, f x * GG (fun t => q t + vp j t) x = v j) :
    BI (fun x => f x * GG q x * VV n vc vp x) ∧ ∫ x, f x * GG q x * VV n vc vp x = ∑ j : Fin n, vc j * v j := by
  have e x : f x * GG q x * VV n vc vp x = ∑ j : Fin n, vc j * (f x * GG (fun t => q t + vp j t) x) := by simp only [VV, GGm]; /-> ⊢ f x * GG q x * ∑ j, vc ↑j * GG (vp ↑j) x = ∑ x_1, vc ↑x_1 * (f x * (GG q x * GG (vp ↑x_1) x)) -/ sring
  have B (j : Fin n) := BI.mul (BC.const (vc j)) (H j).1
  --> B : ∀ (j : Fin n), BI fun x => vc ↑j * (f x * GG (fun t => q t + vp (↑j) t) x)
  simp only [e]; /-> ⊢ (BI fun x => ∑ j, vc ↑j * (f x * GG (fun t => q t + vp (↑j) t) x)) ∧ ∫ (x : Space), ∑ j, vc ↑j * (f x * GG (fun t => q t + vp (↑j) t) x) = ∑ j, vc ↑j * v j -/ exact ⟨BI.sum _ fun j _ => B j, (isum _ B).trans (by simp only [integral_const_mul, H])⟩
variable (hv : ∀ j < n, 0 ≤ vp j 3) (hq : 0 < q 3)
include hv hq
lemma iV : BI (fun x => GG q x * VV n vc vp x) ∧ ∫ x, GG q x * VV n vc vp x = ∑ j ∈ range n, vc j * JJ fun t => q t + vp j t := by
  simpa only [one_mul, sum_range] using iV1 (n := n) (q := q) (vc := vc) (vp := vp) (fun _ => 1) (fun j => JJ fun t => q t + vp j t) fun j => by simp only [one_mul]; /-> j : Fin n  ⊢ (BI fun x => GG (fun t => q t + vp (↑j) t) x) ∧ ∫ (x : Space), GG (fun t => q t + vp (↑j) t) x = JJ fun t => q t + vp (↑j) t -/ exact GGi (add_pos_of_pos_of_nonneg hq (hv j j.2))
lemma iLV (a) : BI (fun x => Lp3 a x * GG q x * VV n vc vp x) ∧ ∫ x, Lp3 a x * GG q x * VV n vc vp x = ∑ j ∈ range n, vc j * (JJ (fun t => q t + vp j t) * ∑ k ∈ range 3, m1 (q 3 + vp j 3) (q k + vp j k) (a 3) (a k)) := by
  rw [sum_range]; /-> ⊢ … ∧ … = ∑ i, vc ↑i * ((JJ fun t => q t + vp (↑i) t) * ∑ k ∈ range 3, m1 (q 3 + vp (↑i) 3) (q k + vp (↑i) k) (a 3) (a k)) -/ exact iV1 _ _ fun j => GGl (v := fun t => q t + vp j t) (add_pos_of_pos_of_nonneg hq (hv j j.2)) a
lemma iVV : BI (fun x => VV n vc vp x * GG q x * VV n vc vp x) ∧ ∫ x, VV n vc vp x * GG q x * VV n vc vp x = ∑ j ∈ range n, ∑ k ∈ range (j+1), tri j k * (vc j * vc k) * JJ fun t => q t + (vp j t + vp k t) := by
  have := iV1 (n := n) (q := q) (vc := vc) (vp := vp) (VV n vc vp) (fun j => ∑ k ∈ range n, vc k * JJ fun t => q t + vp j t + vp k t) fun j => by
    --> j : Fin n
    --> ⊢ (BI fun x => VV n vc vp x * GG (fun t => q t + vp (↑j) t) x) ∧ ∫ (x : Space), VV n vc vp x * GG (fun t => q t + vp (↑j) t) x = ∑ k ∈ range n, vc k * JJ fun t => q t + vp (↑j) t + vp k t
    simp only [mul_comm (VV _ _ _ _)]; /-> ⊢ (BI fun x => GG (fun t => q t + vp (↑j) t) x * VV n vc vp x) ∧ ∫ (x : Space), GG (fun t => q t + vp (↑j) t) x * VV n vc vp x = … -/ exact iV hv (add_pos_of_pos_of_nonneg hq (hv j j.2))
  --> this : (BI fun x => VV n vc vp x * GG q x * VV n vc vp x) ∧ ∫ (x : Space), VV n vc vp x * GG q x * VV n vc vp x = ∑ j, vc ↑j * ∑ k ∈ range n, vc k * JJ fun t => q t + vp (↑j) t + vp k t
  refine ⟨this.1, this.2.trans ?_⟩
  --> ⊢ (∑ j, vc ↑j * ∑ k ∈ range n, vc k * JJ fun t => q t + vp (↑j) t + vp k t) = …
  simp only [sum_range (n := n), mul_sum, add_assoc]
  --> ⊢ ∑ x, ∑ i, vc ↑x * (vc ↑i * JJ fun t => q t + (vp (↑x) t + vp (↑i) t)) = ∑ i, ∑ k ∈ range (↑i + 1), tri (↑i) k * (vc ↑i * vc k) * JJ fun t => q t + (vp (↑i) t + vp k t)
  rw [← Qtri Fin.val fun i j => by simp only [add_comm (vp i _)]; ring]; refine scg fun j => ?_
  --> j : Fin n
  --> ⊢ ∑ j_1, tri ↑j ↑j_1 * (vc ↑j * (vc ↑j_1 * JJ fun t => q t + (vp (↑j) t + vp (↑j_1) t))) = ∑ k ∈ range (↑j + 1), tri (↑j) k * (vc ↑j * vc k) * JJ fun t => q t + (vp (↑j) t + vp k t)
  rw [sum_subset (range_subset_range.2 (Nat.succ_le_of_lt j.2)) fun k _ h => by simp at h; simp [tri, h], sum_range]; scg; /-> ⊢ tri ↑j ↑x✝ * (vc ↑j * (vc ↑x✝ * JJ fun t => q t + (vp (↑j) t + vp (↑x✝) t))) = tri ↑j ↑x✝ * (vc ↑j * vc ↑x✝) * JJ fun t => q t + (vp (↑j) t + vp (↑x✝) t) -/ ring
lemma iAG (e : ∀ x, GG q x = GG w x * GG a x * GG b x) : ∫ x, AG ka (VV n vc vp) a x * (GG w x * GG b x) =
    ka * (JJ q * ∑ k ∈ range 3, m1 (q 3) (q k) (a 3) (a k)) + ∑ j ∈ range n, vc j * JJ fun t => q t + vp j t := by
  rw [← (iV hv hq).2, ← (GGl hq a).2, ← integral_const_mul, ← iadd (BI.mul (BC.const _) (GGl hq a).1) (iV hv hq).1]; /-> ⊢ … = ∫ (x : Space), ka * (Lp3 a x * GG q x) + GG q x * VV n vc vp x -/ exact icg fun x => by rw [e, AG]; /-> x : Space  ⊢ (ka * (Lp3 a x * GG a x) + VV n vc vp x * GG a x) * (GG w x * GG b x) = ka * (Lp3 a x * (GG w x * GG a x * GG b x)) + GG w x * GG a x * GG b x * VV n vc vp x -/ ring
lemma iAA (e : ∀ x, GG q x = GG w x * GG a x * GG b x) (ha : 0 < a 3) (hb : 0 < b 3) (hw : BC (GG w)) : ∫ x, AG ka (VV n vc vp) a x * (GG w x * AG ka (VV n vc vp) b x) =
    ka^2 * (∫ x, Lp3 a x * Lp3 b x * GG q x) + ka * ((∫ x, Lp3 a x * GG q x * VV n vc vp x) + ∫ x, Lp3 b x * GG q x * VV n vc vp x) + ∫ x, VV n vc vp x * GG q x * VV n vc vp x := by
  have i1 : BI fun x => ka^2 * (Lp3 a x * Lp3 b x * GG q x) := BI.mul (BC.const _) ((BI.mul (hw.mul (GGl ha a).1.1) (GGl hb b).1).cg fun x => by rw [e]; /-> x : Space  ⊢ Lp3 a x * Lp3 b x * (GG w x * GG a x * GG b x) = GG w x * (Lp3 a x * GG a x) * (Lp3 b x * GG b x) -/ ring)
  have i2 c := (iLV (vc := vc) hv hq c).1
  --> i2 : ∀ (c : ℕ → ℝ), BI fun x => Lp3 c x * GG q x * VV n vc vp x
  have i3 := BI.mul (BC.const ka) ((i2 a).add (i2 b))
  --> i3 : BI fun x => ka * (Lp3 a x * GG q x * VV n vc vp x + Lp3 b x * GG q x * VV n vc vp x)
  rw [← iadd (i2 a) (i2 b), ← integral_const_mul, ← integral_const_mul, ← iadd i1 i3, ← iadd (i1.add i3) (iVV hv hq).1]; /-> ⊢ … = ∫ (x : Space), ka ^ 2 * (Lp3 a x * Lp3 b x * GG q x) + ka * (Lp3 a x * GG q x * VV n vc vp x + Lp3 b x * GG q x * VV n vc vp x) + … -/ exact icg fun x => by simp only [e, AG]; /-> x : Space  ⊢ (ka * (Lp3 a x * GG a x) + VV n vc vp x * GG a x) * (GG w x * (ka * (Lp3 b x * GG b x) + VV n vc vp x * GG b x)) = ka ^ 2 * (Lp3 a x * Lp3 b x * (GG w x * GG a x * GG b x)) + ka * (Lp3 a x * (GG w x * GG a x * GG b x) * VV n vc vp x + Lp3 b x * (GG w x * GG a x * GG b x) * VV n vc vp x) + VV n vc vp x * (GG w x * GG a x * GG b x) * VV n vc vp x -/ ring
lemma cAG {l h : ℕ → ℝ} (lt : ∀ k : Fin 3, l k < h k) (e : ∀ x, GG q x = GG w x * GG a x) : ∫ x, AG ka (VV n vc vp) a x * GG w x ∂cm l h = ka * (∫ x, Lp3 a x * GG q x ∂cm l h) +
    ∑ j ∈ range n, vc j * Real.exp (-(q 4 + vp j 4)) * (ca (q 3 + vp j 3) (q 0 + vp j 0) (l 0) (h 0) * ca (q 3 + vp j 3) (q 1 + vp j 1) (l 1) (h 1) * ca (q 3 + vp j 3) (q 2 + vp j 2) (l 2) (h 2)) := by
  rw [icg (g := fun x => ka * (Lp3 a x * GG q x) + ∑ j : Fin n, vc j * GG (fun t => q t + vp j t) x) fun x => by simp only [AG, GGm, e, VV, add_mul]; congr 1; ring; sring, gadd (by fp) (by fp), gsum _ (by fp), sum_range]
  --> ⊢ ∫ (x : Space), ka * (Lp3 a x * GG q x) ∂cm l h + ∑ i, ∫ (x : Space), vc ↑i * GG (fun t => q t + vp (↑i) t) x ∂cm l h = … + ∑ i, vc ↑i * Real.exp (-(q 4 + vp (↑i) 4)) * (ca (q 3 + vp (↑i) 3) (q 0 + vp (↑i) 0) (l 0) (h 0) * ca (q 3 + vp (↑i) 3) (q 1 + vp (↑i) 1) (l 1) (h 1) * ca (q 3 + vp (↑i) 3) (q 2 + vp (↑i) 2) (l 2) (h 2))
  simp only [integral_const_mul]; congr 1; refine scg fun j => ?_
  --> j : Fin n
  --> ⊢ vc ↑j * ∫ (a : Space), GG (fun t => q t + vp (↑j) t) a ∂cm l h = vc ↑j * Real.exp (-(q 4 + vp (↑j) 4)) * (ca (q 3 + vp (↑j) 3) (q 0 + vp (↑j) 0) (l 0) (h 0) * ca (q 3 + vp (↑j) 3) (q 1 + vp (↑j) 1) (l 1) (h 1) * ca (q 3 + vp (↑j) 3) (q 2 + vp (↑j) 2) (l 2) (h 2))
  rw [cGG lt (add_pos_of_pos_of_nonneg hq (hv j j.2))]; /-> ⊢ vc ↑j * (Real.exp (-(q 4 + vp (↑j) 4)) * ∏ k ∈ range 3, ca (q 3 + vp (↑j) 3) (q k + vp (↑j) k) (l k) (h k)) = … -/ simp [prod_range_succ, mul_assoc]
end
lemma combg {n f g} (μ : Measure Space) [Gd μ] (h : ∀ i < n, BI (f i)) (b : Continuous g) (c) : ∫ x, comb n c f x * g x ∂μ = ∑ i : Fin n, c i * ∫ x, f i x * g x ∂μ := by
  simp only [comb, sum_mul, mul_assoc]; rw [gsum _ fun i : Fin n => ((h i i.2).cont.fun_mul b).const_mul _]; /-> ⊢ ∑ i, ∫ (x : Space), c ↑i * (f (↑i) x * g x) ∂μ = ∑ i, c ↑i * ∫ (x : Space), f (↑i) x * g x ∂μ -/ simp only [integral_const_mul]
def LA (N : ℕ) (nx : ℕ → ℕ → ℕ) (gg : ℕ → ℕ → ℝ) (vol Vc : ℕ → ℝ) (i j : ℕ) :=
  (if i = j then (∑ k ∈ range 3, ∑ c ∈ range N, if nx k c = i then gg k c else 0) + ∑ k ∈ range 3, gg k i - vol i * Vc i else 0) - 2 * ∑ k ∈ range 3, if nx k i = j then gg k i else 0
def LatB (N : ℕ) (lo hi L : ℕ → ℕ → ℝ) (vol : ℕ → ℝ) (ω r u : Space → ℝ) := Qf (fun i j : Fin N => L i j) (fun c => ∫ x, u x ∂cm (lo c) (hi c)) +
  ∑ c : Fin N, vol c * (2 * (∫ x, u x ∂cm (lo c) (hi c)) * (∫ x, r x ∂cm (lo c) (hi c)) + (∫ x, ω x * r x ∂cm (lo c) (hi c))^2 / ∫ x, ω x ∂cm (lo c) (hi c))
lemma lattice {N : ℕ} {lo hi gg tau : ℕ → ℕ → ℝ} {nx : ℕ → ℕ → ℕ} {vol Vc dc : ℕ → ℝ} {k0 : ℝ} {W ω r u d} (ok : Ok ee u d) (bW : BC W) (bω : BC ω) (br : BI r)
    (lt : ∀ c < N, ∀ k : Fin 3, lo c k < hi c k) (hvol : ∀ c, vol c = ∏ k ∈ range 3, (hi c k - lo c k)) (htau : ∀ c k, tau c k = k0 - max (Vc c + dc c) 0 * ((hi c k - lo c k)/3.14)^2)
    (pos : 0 ≤ k0 ∧ ∀ c < N, ∀ k < 3, 0 < tau c k) (ω0 : ∀ x, 0 < ω x) (n1 : ∀ k c, nx k c < N) (n2 : ∀ k, ∀ c < N, ∀ e < N, nx k c = nx k e → c = e)
    (dis : ∀ c < N, ∀ e < N, ∀ x ∈ Bx (lo c) (hi c), x ∈ Bx (lo e) (hi e) → c = e) (out : ∀ x, (∀ c < N, x ∉ Bx (lo c) (hi c)) → W x + 1/ω x ≤ 0)
    (inn : ∀ c < N, ∀ x ∈ Bx (lo c) (hi c), W x ≤ Vc c ∧ 0 < ω x ∧ 1/ω x ≤ dc c)
    (ed : ∀ c < N, ∀ k : Fin 3, gg k c = 0 ∨ 0 ≤ gg k c ∧ lo (nx k c) k = hi c k ∧ (∀ i : Fin 3, i ≠ k → lo c i = lo (nx k c) i ∧ hi c i = hi (nx k c) i) ∧
      gg k c * ((hi c k - lo c k)^2 / (vol c * tau c k) + (hi (nx k c) k - lo (nx k c) k)^2 / (vol (nx k c) * tau (nx k c) k)) ≤ 2) :
    LatB N lo hi (LA N nx gg vol Vc) vol ω r u ≤ ∫ x, (k0 * ∑ k, d k x^2 - W x * u x^2 + 2 * (r x * u x) + ω x * r x * r x) := by
  have bu := ok.1
  --> bu : BI u
  have bd := ok.2.1
  --> bd : ∀ (k : Fin 3), BI (d k)
  have v0 c (h : c < N) : 0 < vol c := by rw [hvol, prod_range]; /-> ⊢ 0 < ∏ i, (hi c ↑i - lo c ↑i) -/ exact prod_pos fun k _ => sub_pos.2 (lt c h k)
  have I : BI fun x => k0 * ∑ k, d k x^2 - W x * u x^2 + 2 * (r x * u x) + ω x * r x * r x := by fp
  have m := MeasurableSet.iUnion fun c : Fin N => Bxm (lo c) (hi c)
  --> m : MeasurableSet (⋃ b, Bx (lo ↑b) (hi ↑b))
  rw [← integral_add_compl m I.2]; refine le_add_of_le_of_nonneg ?_ (setIntegral_nonneg m.compl fun x hx => ?_)
  swap
  --> x : Space;  hx : x ∈ (⋃ b, Bx (lo ↑b) (hi ↑b))ᶜ
  --> ⊢ 0 ≤ k0 * ∑ k, d k x ^ 2 - W x * u x ^ 2 + 2 * (r x * u x) + ω x * r x * r x
  · have h := mul_le_mul_of_nonneg_right (out x fun c h k => hx (Set.mem_iUnion.2 ⟨⟨c, h⟩, k⟩)) (sq_nonneg (u x))
    --> h : (W x + 1 / ω x) * u x ^ 2 ≤ 0 * u x ^ 2
    have := ω0 x
    --> this : 0 < ω x
    have : 0 ≤ 1/ω x * u x^2 + 2*u x*r x + ω x*r x^2 := le_of_le_of_eq (b := (u x+ω x*r x)^2/ω x) (by positivity) (by field_simp; /-> ⊢ (u x + ω x * r x) ^ 2 = u x * (u x + ω x * r x * 2) + ω x ^ 2 * r x ^ 2 -/ ring)
    linarith [mul_nonneg pos.1 (show 0 ≤ ∑ k, d k x^2 by positivity)]
  --> ⊢ … ≤ ∫ (x : Space) in ⋃ b, Bx (lo ↑b) (hi ↑b), … ∂volume
  rw [integral_iUnion_fintype (fun _ => Bxm _ _) (fun c e h => Set.disjoint_left.2 fun x a b => h (Fin.ext (dis c c.2 e e.2 x a b))) fun _ => I.2.integrableOn]
  --> ⊢ … ≤ ∑ i, ∫ (x : Space) in Bx (lo ↑i) (hi ↑i), … ∂volume
  rw [scg fun c : Fin N => cmvol (lt c c.2) _]; simp only [← hvol]
  --> ⊢ … ≤ ∑ x, vol ↑x * ∫ (x : Space), … ∂cm (lo ↑x) (hi ↑x)
  refine le_trans ?_ (sum_le_sum fun (c : Fin N) _ => mul_le_mul_of_nonneg_left (cellb (lt c c.2) ok bW.1 bω.1 br.cont (inn c c.2)) (v0 c c.2).le)
  --> ⊢ … ≤ ∑ i, vol ↑i * (∑ k, (k0 - max (Vc ↑i + dc ↑i) 0 * ((hi ↑i ↑k - lo ↑i ↑k) / 3.14) ^ 2) * ∫ (x : Space), d k x ^ 2 ∂cm (lo ↑i) (hi ↑i) - Vc ↑i * (∫ (x : Space), u x ∂cm (lo ↑i) (hi ↑i)) ^ 2 + (2 * ∫ (x : Space), u x ∂cm (lo ↑i) (hi ↑i)) * ∫ (x : Space), r x ∂cm (lo ↑i) (hi ↑i) + (∫ (x : Space), ω x * r x ∂cm (lo ↑i) (hi ↑i)) ^ 2 / ∫ (x : Space), ω x ∂cm (lo ↑i) (hi ↑i))
  obtain ⟨z, hz⟩ : ∃ z : Fin N → ℝ, ∀ c : Fin N, ∫ x, u x ∂cm (lo c) (hi c) = z c := ⟨_, fun _ => rfl⟩
  obtain ⟨X, hX⟩ : ∃ X : Fin 3 → Fin N → Fin N, ∀ (k : Fin 3) (c : Fin N), nx k c = X k c := ⟨fun k c => ⟨_, n1 k c⟩, fun _ _ => rfl⟩
  have E (k : Fin 3) : ∑ c : Fin N, gg k c * (z c - z (X k c))^2 ≤ ∑ c : Fin N, vol c * (tau c k * ∫ x, d k x^2 ∂cm (lo c) (hi c)) := by
    let w (c : Fin N) := (hi c k - lo c k)^2 / (vol c * tau c k)
    have w1 (c : Fin N) := mul_pos (v0 c c.2) (pos.2 c c.2 k k.2)
    --> w1 : ∀ (c : Fin N), 0 < vol ↑c * tau ↑c ↑k
    have w0 (c : Fin N) : 0 < w c := div_pos (pow_pos (sub_pos.2 (lt c c.2 k)) 2) (w1 c)
    let A (c : Fin N) := ∫ x, (x k - lo c k) * d k x ∂cm (lo c) (hi c)
    let B (c : Fin N) := ∫ x, (x k - hi c k) * d k x ∂cm (lo c) (hi c)
    trans ∑ c, (2 * A c^2 / w c + 2 * B (X k c)^2 / w (X k c))
    --> ⊢ ∑ c, gg ↑k ↑c * (z c - z (X k c)) ^ 2 ≤ ∑ c, (2 * A c ^ 2 / w c + 2 * B (X k c) ^ 2 / w (X k c))
    · refine sum_le_sum fun c _ => ?_
      --> c : Fin N;  x✝ : c ∈ univ
      --> ⊢ gg ↑k ↑c * (z c - z (X k c)) ^ 2 ≤ 2 * A c ^ 2 / w c + 2 * B (X k c) ^ 2 / w (X k c)
      have p := w0 c; have q := w0 (X k c)
      --> p : 0 < w c;  q : 0 < w (X k c)
      obtain h | h := ed c c.2 k
      --> h : gg ↑k ↑c = 0
      · rw [h, zero_mul]; /-> ⊢ 0 ≤ 2 * A c ^ 2 / w c + 2 * B (X k c) ^ 2 / w (X k c) -/ positivity
      --> h : 0 ≤ gg ↑k ↑c ∧ lo (nx ↑k ↑c) ↑k = hi ↑c ↑k ∧ (∀ (i : Fin 3), i ≠ k → lo ↑c ↑i = lo (nx ↑k ↑c) ↑i ∧ hi ↑c ↑i = hi (nx ↑k ↑c) ↑i) ∧ gg ↑k ↑c * ((hi ↑c ↑k - lo ↑c ↑k) ^ 2 / (vol ↑c * tau ↑c ↑k) + (hi (nx ↑k ↑c) ↑k - lo (nx ↑k ↑c) ↑k) ^ 2 / (vol (nx ↑k ↑c) * tau (nx ↑k ↑c) ↑k)) ≤ 2
      rw [hX] at h
      --> h : 0 ≤ gg ↑k ↑c ∧ lo ↑(X k c) ↑k = hi ↑c ↑k ∧ (∀ (i : Fin 3), i ≠ k → lo ↑c ↑i = lo ↑(X k c) ↑i ∧ hi ↑c ↑i = hi ↑(X k c) ↑i) ∧ gg ↑k ↑c * (… + (hi ↑(X k c) ↑k - lo ↑(X k c) ↑k) ^ 2 / (vol ↑(X k c) * tau ↑(X k c) ↑k)) ≤ 2
      have e := edge (lt c c.2) ok k (lt _ (X k c).2 k) h.2.1 h.2.2.1
      --> e : ∫ (x : Space), (x.ofLp k - lo ↑c ↑k) * d k x + u x ∂cm (lo ↑c) (hi ↑c) = ∫ (x : Space), (x.ofLp k - hi ↑(X k c) ↑k) * d k x + u x ∂cm (lo ↑(X k c)) (hi ↑(X k c))
      glin at e; rw [hz, hz] at e
      --> e : ∫ (x : Space), (x.ofLp k - lo ↑c ↑k) * d k x ∂cm (lo ↑c) (hi ↑c) + z c = ∫ (x : Space), (x.ofLp k - hi ↑(X k c) ↑k) * d k x ∂cm (lo ↑(X k c)) (hi ↑(X k c)) + z (X k c)
      rw [show z c - z (X k c) = B (X k c) - A c by simp only [A, B]; /-> ⊢ z c - z (X k c) = ∫ (x : Space), (x.ofLp k - hi ↑(X k c) ↑k) * d k x ∂cm (lo ↑(X k c)) (hi ↑(X k c)) - ∫ (x : Space), (x.ofLp k - lo ↑c ↑k) * d k x ∂cm (lo ↑c) (hi ↑c) -/ linarith]
      --> ⊢ gg ↑k ↑c * (B (X k c) - A c) ^ 2 ≤ 2 * A c ^ 2 / w c + 2 * B (X k c) ^ 2 / w (X k c)
      have l : gg k c ≤ 2 / (w c + w (X k c)) := (le_div_iff₀ (add_pos p q)).2 h.2.2.2
      grw [l]; clear_value A B w; field_simp; /-> ⊢ w c * w (X k c) * (B (X k c) - A c) ^ 2 ≤ (w c + w (X k c)) * (w (X k c) * A c ^ 2 + w c * B (X k c) ^ 2) -/ linarith [sq_nonneg (A c * w (X k c) + B (X k c) * w c)]
    --> ⊢ ∑ c, (2 * A c ^ 2 / w c + 2 * B (X k c) ^ 2 / w (X k c)) ≤ …
    rw [sum_add_distrib, (Function.Injective.bijective_of_finite (f := X k) fun c e h => Fin.ext (n2 k c c.2 e e.2 (by rw [hX, hX, h]))).sum_comp fun c => 2 * B c^2 / w c, ← sum_add_distrib]
    --> ⊢ ∑ x, (2 * A x ^ 2 / w x + 2 * B x ^ 2 / w x) ≤ …
    refine sum_le_sum fun c _ => ?_
    --> c : Fin N;  x✝ : c ∈ univ
    --> ⊢ 2 * A c ^ 2 / w c + 2 * B c ^ 2 / w c ≤ vol ↑c * (tau ↑c ↑k * ∫ (x : Space), d k x ^ 2 ∂cm (lo ↑c) (hi ↑c))
    rw [← mul_assoc]; refine le_of_eq_of_le ?_ (mul_le_mul_of_nonneg_left (halves (lt c c.2) (bd k).cont k) (w1 c).le)
    --> ⊢ … = vol ↑c * tau ↑c ↑k * (2 * ((∫ (x : Space), (x.ofLp k - lo ↑c ↑k) * d k x ∂cm (lo ↑c) (hi ↑c)) ^ 2 + (∫ (x : Space), (x.ofLp k - hi ↑c ↑k) * d k x ∂cm (lo ↑c) (hi ↑c)) ^ 2) / (hi ↑c ↑k - lo ↑c ↑k) ^ 2)
    simp only [A, B, w, div_div_eq_mul_div]; /-> ⊢ 2 * … * (vol ↑c * tau ↑c ↑k) / (hi ↑c ↑k - lo ↑c ↑k) ^ 2 + 2 * … * (vol ↑c * tau ↑c ↑k) / (hi ↑c ↑k - lo ↑c ↑k) ^ 2 = vol ↑c * tau ↑c ↑k * (2 * ((∫ (x : Space), (x.ofLp k - lo ↑c ↑k) * d k x ∂cm (lo ↑c) (hi ↑c)) ^ 2 + (∫ (x : Space), (x.ofLp k - hi ↑c ↑k) * d k x ∂cm (lo ↑c) (hi ↑c)) ^ 2) / (hi ↑c ↑k - lo ↑c ↑k) ^ 2) -/ ring
  have L : Qf (fun i j : Fin N => LA N nx gg vol Vc i j) z = ∑ k : Fin 3, ∑ c : Fin N, gg k c * (z c - z (X k c))^2 - ∑ c : Fin N, vol c * Vc c * z c^2 := by
    simp only [LA, sum_range, hX, Fin.val_inj, Qsub, Qd, Qmul, Qsum, sub_mul, add_mul, sum_add_distrib, sum_sub_distrib, sum_mul]
    --> ⊢ ∑ x, ∑ x_1, ∑ i, (if X x_1 i = x then gg ↑x_1 ↑i else 0) * z x ^ 2 + ∑ x, ∑ i, gg ↑i ↑x * z x ^ 2 - ∑ x, vol ↑x * Vc ↑x * z x ^ 2 - 2 * ∑ k, Qf (fun i j => if X k i = j then gg ↑k ↑i else 0) z = …
    simp only [sum_comm (s := (univ : Finset (Fin N))) (t := (univ : Finset (Fin 3)))]
    --> ⊢ ∑ y, ∑ x, ∑ i, (if X y i = x then gg ↑y ↑i else 0) * z x ^ 2 + ∑ y, ∑ x, gg ↑y ↑x * z x ^ 2 - ∑ x, vol ↑x * Vc ↑x * z x ^ 2 - … = …
    rw [sub_right_comm, mul_sum, ← sum_add_distrib, ← sum_sub_distrib]; congr 1; refine scg fun k => ?_
    --> k : Fin 3
    --> ⊢ ∑ x, ∑ i, (if X k i = x then gg ↑k ↑i else 0) * z x ^ 2 + ∑ x, gg ↑k ↑x * z x ^ 2 - 2 * … = …
    rw [sum_comm]; simp [Qf]; /-> ⊢ ∑ x, gg ↑k ↑x * z (X k x) ^ 2 + ∑ x, gg ↑k ↑x * z x ^ 2 - 2 * ∑ x, z x * gg ↑k ↑x * z (X k x) = … -/ sring
  have E := (sum_le_sum fun k (_ : k ∈ univ) => E k).trans_eq sum_comm
  --> E : ∑ i, ∑ c, gg ↑i ↑c * (z c - z (X i c)) ^ 2 ≤ ∑ y, ∑ x, vol ↑y * (tau ↑y ↑x * ∫ (x_1 : Space), d x x_1 ^ 2 ∂cm (lo ↑y) (hi ↑y))
  simp only [LatB, hz, L, ← htau]; grw [E]; simp only [← mul_sum, ← sum_sub_distrib, ← sum_add_distrib]; exact (scg fun _ => by ring).le
lemma blocks {N m M : ℕ} {L rb CC la K Lz Ly ph Pn Q : ℕ → ℕ → ℝ} {vol : ℕ → ℝ}
    (hP : ∀ i k, Pn i k = if i < N then Lz k i else if i - N < m then ∑ c ∈ range N, Lz k c * ph (i-N) c - dl k (i-N) else Ly k (i-N-m))
    (hQ : ∀ i j, Q i j = if i < N then (if j < N then L i j else if j-N < m then 2 * vol i * rb (j-N) i else 0) else if i-N < m then (if j < N then 0 else if j-N < m then CC (i-N) (j-N) else -2 * la (i-N) (j-N-m)) else (if j < N then 0 else if j-N < m then 0 else -K (i-N-m) (j-N-m)))
    (H : psd (N+m+M) fun i j => Q i j + if i < j then 0 else 4 * tri i j * ∑ k ∈ range m, Pn i k * Pn j k) (z : Fin N → ℝ) (y : Fin M → ℝ) :
    ∃ c : ℕ → ℝ, ∀ w : Fin N → ℝ, (∀ i, w i = z i - ∑ k : Fin m, c k * ph k i) → Qf (fun a b : Fin M => K a b) y ≤ Qf (fun a b : Fin N => L a b) w +
      ∑ i : Fin N, vol i * (2 * w i * ∑ k : Fin m, c k * rb k i) + Qf (fun a b : Fin m => CC a b) (c ·) - 2 * ∑ k : Fin m, c k * ∑ a : Fin M, la k a * y a := by
  obtain ⟨c, hc⟩ : ∃ c : ℕ → ℝ, ∀ k, c k = ∑ i : Fin N, z i * Lz k i + ∑ a : Fin M, y a * Ly k a := ⟨_, fun _ => rfl⟩
  refine ⟨c, fun w hw => ?_⟩
  --> w : Fin N → ℝ;  hw : ∀ (i : Fin N), w i = z i - ∑ k, c ↑k * ph ↑k ↑i
  let f : Fin N ⊕ Fin m ⊕ Fin M → ℕ := Sum.elim (·) (Sum.elim (N + ·) (fun a => N + (m + a)))
  let v : Fin N ⊕ Fin m ⊕ Fin M → ℝ := Sum.elim w (Sum.elim (c ·) y)
  have := psdQ H f (by rintro (i|i|i) <;> simp [f] <;> omega) v
  --> this : 0 ≤ Qf (fun i j => Q (f i) (f j) + if f i < f j then 0 else 4 * tri (f i) (f j) * ∑ k ∈ range m, Pn (f i) k * Pn (f j) k) v
  have Z (k : Fin m) : ∑ i, v i * Pn (f i) k = 0 := by
    simp [Fintype.sum_sum_type, v, f, hP, dl, Fin.val_inj, mul_sub, hw, sub_mul, sum_range]
    --> ⊢ ∑ x, z x * Lz ↑k ↑x - ∑ x, (∑ k, c ↑k * ph ↑k ↑x) * Lz ↑k ↑x + (∑ x, c ↑x * ∑ x_1, Lz ↑k ↑x_1 * ph ↑x ↑x_1 - c ↑k + ∑ x, y x * Ly ↑k ↑x) = 0
    have : ∑ i : Fin N, (∑ l : Fin m, c l * ph l i) * Lz k i = ∑ l : Fin m, c l * ∑ i : Fin N, Lz k i * ph l i := by simp only [sum_mul]; rw [sum_comm]; /-> ⊢ ∑ y, ∑ x, c ↑y * ph ↑y ↑x * Lz ↑k ↑x = ∑ l, c ↑l * ∑ i, Lz ↑k ↑i * ph ↑l ↑i -/ sring
    linarith [hc k]
  have e : Qf (fun i j => if f i < f j then 0 else 4 * tri (f i) (f j) * ∑ k ∈ range m, Pn (f i) k * Pn (f j) k) v = Qf (fun i j => 4 * ∑ k : Fin m, Pn (f i) k * Pn (f j) k) v := by
    unfold Qf; symm; rw [← Qtri f fun i j => by sring]; refine scg fun i => scg fun j => ?_
    --> i j : Fin N ⊕ Fin m ⊕ Fin M
    --> ⊢ tri (f i) (f j) * (v i * … i j * v j) = v i * (fun i j => if f i < f j then 0 else 4 * tri (f i) (f j) * ∑ k ∈ range m, Pn (f i) k * Pn (f j) k) i j * v j
    dsimp only; split_ifs with h; simp [tri, h]; rw [sum_range]; /-> h : ¬f i < f j  ⊢ tri (f i) (f j) * (v i * (4 * ∑ k, Pn (f i) ↑k * Pn (f j) ↑k) * v j) = v i * (4 * tri (f i) (f j) * ∑ i_1, Pn (f i) ↑i_1 * Pn (f j) ↑i_1) * v j -/ ring
  rw [Qadd, e] at this; simp only [Qmul, Qsum, Qr, Z] at this
  --> this : 0 ≤ Qf (fun i j => Q (f i) (f j)) v + 4 * ∑ x, 0 * 0
  simp [Qf, Fintype.sum_sum_type, v, f, hQ, sum_add_distrib] at this
  --> this : 0 ≤ ∑ x, ∑ a₁, w x * L ↑x ↑a₁ * w a₁ + ∑ x, ∑ x_1, w x * (2 * vol ↑x * rb ↑x_1 ↑x) * c ↑x_1 + (∑ x, ∑ x_1, c ↑x * CC ↑x ↑x_1 * c ↑x_1 + -∑ x, ∑ x_1, c ↑x * (2 * la ↑x ↑x_1) * y x_1 + -∑ x, ∑ x_1, y x * K ↑x ↑x_1 * y x_1)
  have e1 : ∑ i : Fin N, vol i * (2 * w i * ∑ k : Fin m, c k * rb k i) = ∑ i : Fin N, ∑ k : Fin m, w i * (2 * vol i * rb k i) * c k := by sring
  have e2 : 2 * ∑ k : Fin m, c k * ∑ a : Fin M, la k a * y a = ∑ k : Fin m, ∑ a : Fin M, c k * (2 * la k a) * y a := by sring
  unfold Qf; /-> ⊢ ∑ i, ∑ j, y i * (fun a b => K ↑a ↑b) i j * y j ≤ ∑ i, ∑ j, w i * (fun a b => L ↑a ↑b) i j * w j + … + ∑ i, ∑ j, (fun x => c ↑x) i * (fun a b => CC ↑a ↑b) i j * (fun x => c ↑x) j - 2 * ∑ k, c ↑k * ∑ a, la ↑k ↑a * y a -/ linarith
lemma onebody {N m M : ℕ} {lo hi L rb rw CC la K ph : ℕ → ℕ → ℝ} {vol ov : ℕ → ℝ} {ka : ℝ} {V ω u d} {f a s : ℕ → Space → ℝ} {df : ℕ → Fin 3 → Space → ℝ} {y : Fin M → ℝ} (ok : Ok ee u d) (bV : BC V) (bω : BC ω)
    (T : ∀ k, Tl ka V (f k) (df k) (a k)) (bs : ∀ k, BI (s k))
    (R : ∀ r u d, Ok ee u d → BI r → LatB N lo hi L vol ω r u ≤ (∫ x, (ka * ∑ k, d k x^2 + V x * u x^2)) + 2 * (∫ x, r x * u x) + ∫ x, ω x * r x * r x)
    (B : ∀ (z : Fin N → ℝ) (y : Fin M → ℝ), ∃ c : ℕ → ℝ, ∀ w : Fin N → ℝ, (∀ i, w i = z i - ∑ k : Fin m, c k * ph k i) → Qf (fun a b : Fin M => K a b) y ≤ Qf (fun a b : Fin N => L a b) w +
      ∑ i : Fin N, vol i * (2 * w i * ∑ k : Fin m, c k * rb k i) + Qf (fun a b : Fin m => CC a b) (c ·) - 2 * ∑ k : Fin m, c k * ∑ a : Fin M, la k a * y a)
    (h1 : ∀ k (c : Fin N), ∫ x, f k x ∂cm (lo c) (hi c) = ph k c) (h2 : ∀ k (c : Fin N), ∫ x, (a k x + s k x) ∂cm (lo c) (hi c) = rb k c)
    (h3 : ∀ k (c : Fin N), ∫ x, ω x * (a k x + s k x) ∂cm (lo c) (hi c) = rw k c) (h4 : ∀ c : Fin N, ∫ x, ω x ∂cm (lo c) (hi c) = ov c)
    (h5 : ∀ k, ∫ x, s k x * u x = ∑ a : Fin M, la k a * y a)
    (h6 : ∀ k l, CC k l = (∫ x, (a k x + s k x + s k x) * f l x) - (∫ x, ω x * (a k x + s k x) * (a l x + s l x)) + ∑ c ∈ range N, vol c / ov c * (rw k c * rw l c)) :
    Qf (fun a b : Fin M => K a b) y ≤ ∫ x, (ka * ∑ k, d k x^2 + V x * u x^2) := by
  obtain ⟨c, hc⟩ := B (fun c => ∫ x, u x ∂cm (lo c) (hi c)) y
  --> c : ℕ → ℝ
  --> hc : ∀ (w : Fin N → ℝ), (∀ (i : Fin N), w i = ∫ (x : Space), u x ∂cm (lo ↑i) (hi ↑i) - ∑ k, c ↑k * ph ↑k ↑i) → Qf (fun a b => K ↑a ↑b) y ≤ (Qf (fun a b => L ↑a ↑b) w + ∑ i, vol ↑i * (2 * w i * ∑ k, c ↑k * rb ↑k ↑i) + Qf (fun a b => CC ↑a ↑b) fun x => c ↑x) - 2 * ∑ k, c ↑k * ∑ a, la ↑k ↑a * y a
  have bu := ok.1; have bd := ok.2.1
  --> bu : BI u;  bd : ∀ (k : Fin 3), BI (d k)
  have bf k := (T k).1.1; have ba k := (T k).2.1
  --> bf : ∀ (k : ℕ), BI (f k);  ba : ∀ (k : ℕ), BI (a k)
  have br k := (ba k).add (bs k)
  --> br : ∀ (k : ℕ), BI fun x => a k x + s k x
  have t := combt (n := m) bV (fun k _ => T k) c
  --> t : Tl ka V (comb m c f) (fun k => comb m c fun x => df x k) (comb m c a)
  have ow : Ok ee (fun x => u x - comb m c f x) fun k x => d k x - comb m c (df · k) x := ⟨bu.sub t.1.1, fun k => (bd k).sub (t.1.2.1 k), fun k x => (ok.2.2 k x).sub (t.1.2.2 k x)⟩
  have R := R _ _ _ ow (combb (n := m) (fun k _ => br k) c)
  --> R : (LatB N lo hi L vol ω (comb m c fun k x => a k x + s k x) fun x => u x - comb m c f x) ≤ ((∫ (x : Space), ka * ∑ k, (d k x - comb m c (fun x => df x k) x) ^ 2 + V x * (u x - comb m c f x) ^ 2) + 2 * ∫ (x : Space), comb m c (fun k x => a k x + s k x) x * (u x - comb m c f x)) + ∫ (x : Space), ω x * comb m c (fun k x => a k x + s k x) x * comb m c (fun k x => a k x + s k x) x
  have av {g : ℕ → Space → ℝ} (b : ∀ k, BI (g k)) l h : ∫ x, comb m c g x ∂cm l h = ∑ k : Fin m, c k * ∫ x, g k x ∂cm l h := by unfold comb; /-> ⊢ ∫ (x : Space), ∑ i, c ↑i * g (↑i) x ∂cm l h = ∑ k, c ↑k * ∫ (x : Space), g (↑k) x ∂cm l h -/ glin
  have eω x : ω x * comb m c (fun k x => a k x + s k x) x = comb m c (fun k x => ω x * (a k x + s k x)) x := by unfold comb; /-> ⊢ ω x * ∑ i, c ↑i * (fun k x => a k x + s k x) (↑i) x = ∑ i, c ↑i * (fun k x => ω x * (a k x + s k x)) (↑i) x -/ sring
  have hc := hc (fun i => ∫ x, (u x - comb m c f x) ∂cm (lo i) (hi i)) fun i => by rw [gsub bu.cont t.1.1.cont, av bf]; /-> i : Fin N  ⊢ ∫ (x : Space), u x ∂cm (lo ↑i) (hi ↑i) - ∑ k, c ↑k * ∫ (x : Space), f (↑k) x ∂cm (lo ↑i) (hi ↑i) = ∫ (x : Space), u x ∂cm (lo ↑i) (hi ↑i) - ∑ k, c ↑k * ph ↑k ↑i -/ simp only [h1]
  --> hc : Qf (fun a b => K ↑a ↑b) y ≤ ((Qf (fun a b => L ↑a ↑b) fun i => ∫ (x : Space), u x - comb m c f x ∂cm (lo ↑i) (hi ↑i)) + ∑ i, vol ↑i * ((2 * ∫ (x : Space), u x - comb m c f x ∂cm (lo ↑i) (hi ↑i)) * ∑ k, c ↑k * rb ↑k ↑i) + …) - 2 * ∑ k, c ↑k * ∑ a, la ↑k ↑a * y a
  have q2 {g h : ℕ → Space → ℝ} (b : ∀ k, BI (g k)) (e : ∀ k, BI (h k)) : Qf (fun k l : Fin m => ∫ x, g k x * h l x) (c ·) = ∫ x, comb m c g x * comb m c h x := by
    rw [comb2 (fun k _ => b k) fun k _ => e k, Qf]; scg; /-> x✝¹ x✝ : Fin m  ⊢ (c ↑x✝¹ * ∫ (x : Space), g (↑x✝¹) x * h (↑x✝) x) * c ↑x✝ = c ↑x✝¹ * c ↑x✝ * ∫ (x : Space), g (↑x✝¹) x * h (↑x✝) x -/ ring
  simp only [LatB, eω, av br, av fun k => BI.mul bω (br k), h2, h3, h4, mul_add (vol _), sum_add_distrib] at R
  --> R : (Qf (fun i j => L ↑i ↑j) fun c_1 => ∫ (x : Space), u x - comb m c f x ∂cm (lo ↑c_1) (hi ↑c_1)) + (∑ x, vol ↑x * ((2 * ∫ (x : Space), u x - comb m c f x ∂cm (lo ↑x) (hi ↑x)) * ∑ x_1, c ↑x_1 * rb ↑x_1 ↑x) + ∑ x, vol ↑x * ((∑ x_1, c ↑x_1 * rw ↑x_1 ↑x) ^ 2 / ov ↑x)) ≤ … + ∫ (x : Space), comb m c (fun k x => ω x * (a k x + s k x)) x * …
  simp only [h6, Qadd, Qsub, sum_range, Qsum, Qmul, Qr, ← h5] at hc
  --> hc : Qf (fun a b => K ↑a ↑b) y ≤ … + (((Qf (fun i j => ∫ (x : Space), (a (↑i) x + s (↑i) x + s (↑i) x) * f (↑j) x) fun x => c ↑x) - Qf (fun i j => ∫ (x : Space), ω x * (a (↑i) x + s (↑i) x) * (a (↑j) x + s (↑j) x)) fun x => c ↑x) + ∑ x, vol ↑x / ov ↑x * ((∑ i, c ↑i * rw ↑i ↑x) * ∑ i, c ↑i * rw ↑i ↑x)) - 2 * ∑ x, c ↑x * ∫ (x_1 : Space), s (↑x) x_1 * u x_1
  rw [q2 (fun k => (br k).add (bs k)) bf, q2 (fun k => BI.mul bω (br k)) br, ← combi (fun k _ => bs k) bu.1] at hc
  --> hc : Qf (fun a b => K ↑a ↑b) y ≤ … + (((∫ (x : Space), comb m c (fun k x => a k x + s k x + s k x) x * comb m c f x) - ∫ (x : Space), comb m c (fun k x => ω x * (a k x + s k x)) x * comb m c (fun k x => a k x + s k x) x) + …) - 2 * ∫ (x : Space), comb m c s x * u x
  have e1 : ∑ i : Fin N, vol i / ov i * ((∑ k : Fin m, c k * rw k i) * ∑ k : Fin m, c k * rw k i) = ∑ i : Fin N, vol i * ((∑ k : Fin m, c k * rw k i)^2 / ov i) := scg fun _ => by ring
  suffices (∫ x, (ka * ∑ k, (d k x - comb m c (df · k) x)^2 + V x * (u x - comb m c f x)^2)) + 2 * (∫ x, comb m c (fun k x => a k x + s k x) x * (u x - comb m c f x)) + (∫ x, comb m c (fun k x => a k x + s k x + s k x) x * comb m c f x) - 2 * (∫ x, comb m c s x * u x) = ∫ x, (ka * ∑ k, d k x^2 + V x * u x^2) by linarith
  have ad (g h : ℕ → Space → ℝ) x : comb m c (fun k x => g k x + h k x) x = comb m c g x + comb m c h x := by unfold comb; /-> ⊢ ∑ i, c ↑i * (fun k x => g k x + h k x) (↑i) x = ∑ i, c ↑i * g (↑i) x + ∑ i, c ↑i * h (↑i) x -/ sring
  have bS := combb (n := m) (fun k _ => bs k) c
  --> bS : BI (comb m c s)
  obtain ⟨D, hD⟩ : ∃ D : Fin 3 → Space → ℝ, ∀ k, comb m c (df · k) = D k := ⟨_, fun _ => rfl⟩
  simp only [ad, hD] at t ⊢
  --> t : Tl ka V (comb m c f) (fun k => D k) (comb m c a)
  --> ⊢ (((∫ (x : Space), ka * ∑ x_1, (d x_1 x - D x_1 x) ^ 2 + V x * (u x - comb m c f x) ^ 2) + 2 * ∫ (x : Space), (comb m c a x + comb m c s x) * (u x - comb m c f x)) + ∫ (x : Space), (comb m c a x + comb m c s x + comb m c s x) * comb m c f x) - … = …
  clear R hc ow; generalize comb m c f = F at *; generalize comb m c a = A at *; generalize comb m c s = S at *
  --> R : ∀ (r u : Space → ℝ) (d : Fin 3 → Space → ℝ), Ok ee u d → BI r → LatB N lo hi L vol ω r u ≤ ((∫ (x : Space), ka * ∑ k, d k x ^ 2 + V x * u x ^ 2) + 2 * ∫ (x : Space), r x * u x) + ∫ (x : Space), ω x * r x * r x
  --> hc : ∀ (w : Fin N → ℝ), (∀ (i : Fin N), w i = ∫ (x : Space), u x ∂cm (lo ↑i) (hi ↑i) - ∑ k, c ↑k * ph ↑k ↑i) → Qf (fun a b => K ↑a ↑b) y ≤ (Qf (fun a b => L ↑a ↑b) w + ∑ i, vol ↑i * (2 * w i * ∑ k, c ↑k * rb ↑k ↑i) + Qf (fun a b => CC ↑a ↑b) fun x => c ↑x) - 2 * ∑ k, c ↑k * ∑ a, la ↑k ↑a * y a
  --> F A : Space → ℝ;  t : Tl ka V F (fun k => D k) A;  S : Space → ℝ;  bS : BI S
  --> ⊢ (((∫ (x : Space), ka * ∑ x_1, (d x_1 x - D x_1 x) ^ 2 + V x * (u x - F x) ^ 2) + 2 * ∫ (x : Space), (A x + S x) * (u x - F x)) + ∫ (x : Space), (A x + S x + S x) * F x) - 2 * ∫ (x : Space), S x * u x = …
  have k1 := t.2.2 _ _ ok; have k2 := t.2.2 _ _ t.1
  --> k1 : ∫ (x : Space), A x * u x = (ka * ∑ k, ∫ (x : Space), (fun k => D k) k x * d k x) + ∫ (x : Space), F x * (V x * u x)
  --> k2 : ∫ (x : Space), A x * F x = (ka * ∑ k, ∫ (x : Space), (fun k => D k) k x * D k x) + ∫ (x : Space), F x * (V x * F x)
  obtain ⟨⟨bF, bD, -⟩, bA, -⟩ := t
  --> bF : BI F;  bD : ∀ (k : Fin 3), BI ((fun k => D k) k);  bA : BI A
  have bD : ∀ k, BI (D k) := bD
  have x1 k x : (d k x - D k x)^2 = d k x^2 - 2 * (D k x * d k x) + D k x * D k x := by ring
  have x2 x : V x * (u x - F x)^2 = V x * u x^2 - 2 * (F x * (V x * u x)) + F x * (V x * F x) := by ring
  simp only [x1, x2, add_mul, mul_sub]; ilin; simp only [Fin.sum_univ_three] at k1 k2 ⊢; /-> k1 : ∫ (x : Space), A x * u x = ka * (((∫ (x : Space), D 0 x * d 0 x) + ∫ (x : Space), D 1 x * d 1 x) + ∫ (x : Space), D 2 x * d 2 x) + ∫ (x : Space), F x * (V x * u x);  k2 : ∫ (x : Space), A x * F x = ka * (((∫ (x : Space), D 0 x * D 0 x) + ∫ (x : Space), D 1 x * D 1 x) + ∫ (x : Space), D 2 x * D 2 x) + ∫ (x : Space), F x * (V x * F x)  ⊢ (long) -/ linarith
lemma rough {u d U} (ok : Ok ee u d) (hU : RU U) (l : ∀ s, 0 ≤ s → U s ≤ 1.02 / √(s + 0.00000001^2) + 0.01) (t) {ta ro : ℕ → ℝ} (h : ∀ a : Fin 7, 0 < ta a ∧ 0.00000001 ≤ ro a) :
    ∫ x, VG U t x * u x^2 ≤ 1.02 * (∑ a : Fin 7, ZZ a * ta a) / 2 * (∑ k, ∫ x, d k x^2) + ∫ x, (∑ a : Fin 7, ZZ a * (1.02 * Vr (ta a) (ro a) (‖x - RN t a‖^2) + 0.01)) * u x^2 := by
  have b1 a := BI.mul (BC.cmp hU (continuous_sub_right (RN t a))) ok.1.sq
  --> b1 : ∀ (a : ℕ), BI fun x => U (‖x - RN t a‖ ^ 2) * u x ^ 2
  have b2 (a : Fin 7) := bcVr (s := fun x : Space => ‖x - RN t a‖^2) (by fp) (fun _ => sq_nonneg _) (h a).1 (lt_of_lt_of_le (by norm_num) (h a).2)
  --> b2 : ∀ (a : Fin 7), BC fun x => Vr (ta ↑a) (ro ↑a) (‖x - RN t ↑a‖ ^ 2)
  have b3 (a : Fin 7) := BI.mul (bcq (s := fun x : Space => ‖x - RN t a‖^2) (o := 0.00000001) (by fp) (fun _ => sq_nonneg _) (by norm_num)) ok.1.sq
  --> b3 : ∀ (a : Fin 7), BI fun x => 1 / √(‖x - RN t ↑a‖ ^ 2 + 1e-8 ^ 2) * u x ^ 2
  have c (a : ℝ) {f : Space → ℝ} (b : BI f) := BI.mul (BC.const a) b
  --> c : ∀ (a : ℝ) {f : Space → ℝ}, BI f → BI fun x => a * f x
  simp only [VG, sum_mul, mul_assoc, add_mul, mul_sum (s := (univ : Finset (Fin 7))), sum_div]
  --> ⊢ ∫ (x : Space), ∑ x_1, ZZ ↑x_1 * (U (‖x - RN t ↑x_1‖ ^ 2) * u x ^ 2) ≤ (∑ i, 1.02 * (ZZ ↑i * ta ↑i) / 2 * ∑ k, ∫ (x : Space), d k x ^ 2) + ∫ (x : Space), ∑ x_1, ZZ ↑x_1 * (1.02 * (Vr (ta ↑x_1) (ro ↑x_1) (‖x - RN t ↑x_1‖ ^ 2) * u x ^ 2) + 1e-2 * u x ^ 2)
  rw [isum _ fun a : Fin 7 => c _ (b1 a), isum _ fun a => c _ ((c _ (BI.mul (b2 a) ok.1.sq)).add (c _ ok.1.sq)), ← sum_add_distrib]; refine sum_le_sum fun a _ => ?_
  --> a : Fin 7;  x✝ : a ∈ univ
  --> ⊢ ∫ (x : Space), ZZ ↑a * (U (‖x - RN t ↑a‖ ^ 2) * u x ^ 2) ≤ (1.02 * (ZZ ↑a * ta ↑a) / 2 * ∑ k, ∫ (x : Space), d k x ^ 2) + ∫ (x : Space), ZZ ↑a * (1.02 * (Vr (ta ↑a) (ro ↑a) (‖x - RN t ↑a‖ ^ 2) * u x ^ 2) + 1e-2 * u x ^ 2)
  have H := hardy ok (fun k x => (x - RN t a) k) (by fp) (by intro k l x s; simp [ee]; ring) (h a).1 (by norm_num) (h a).2
  --> H : ∫ (x : Space), 1 / √(∑ k, (x - RN t ↑a).ofLp k ^ 2 + 1e-8 ^ 2) * u x ^ 2 ≤ (ta ↑a / 2 * ∑ k, ∫ (x : Space), d k x ^ 2) + ∫ (x : Space), Vr (ta ↑a) (ro ↑a) (∑ k, (x - RN t ↑a).ofLp k ^ 2) * u x ^ 2
  simp only [← EuclideanSpace.real_norm_sq_eq] at H
  --> H : ∫ (x : Space), 1 / √(‖x - RN t ↑a‖ ^ 2 + 1e-8 ^ 2) * u x ^ 2 ≤ … + ∫ (x : Space), Vr (ta ↑a) (ro ↑a) (‖x - RN t ↑a‖ ^ 2) * u x ^ 2
  have := imono (fun x => (mul_le_mul_of_nonneg_right (l _ (sq_nonneg _)) (sq_nonneg _)).trans_eq (by ring)) (b1 a) ((c 1.02 (b3 a)).add (c 0.01 ok.1.sq))
  --> this : ∫ (x : Space), U (‖x - RN t ↑a‖ ^ 2) * u x ^ 2 ≤ ∫ (x : Space), 1.02 * (1 / √(‖x - RN t ↑a‖ ^ 2 + 1e-8 ^ 2) * u x ^ 2) + 1e-2 * u x ^ 2
  rw [iadd (c _ (b3 a)) (c _ ok.1.sq)] at this
  --> this : … ≤ (∫ (x : Space), …) + ∫ (x : Space), 1e-2 * u x ^ 2
  simp only [integral_const_mul, iadd (c _ (BI.mul (b2 a) ok.1.sq)) (c _ ok.1.sq)] at this ⊢
  --> this : … ≤ (1.02 * ∫ (a_1 : Space), 1 / √(‖a_1 - RN t ↑a‖ ^ 2 + 1e-8 ^ 2) * u a_1 ^ 2) + 1e-2 * ∫ (a : Space), u a ^ 2
  --> ⊢ ZZ ↑a * ∫ (a_1 : Space), U (‖a_1 - RN t ↑a‖ ^ 2) * u a_1 ^ 2 ≤ … + ZZ ↑a * ((1.02 * ∫ (a_1 : Space), Vr (ta ↑a) (ro ↑a) (‖a_1 - RN t ↑a‖ ^ 2) * u a_1 ^ 2) + 1e-2 * ∫ (a : Space), u a ^ 2)
  linarith [mul_le_mul_of_nonneg_left this (ZZ0 a), mul_le_mul_of_nonneg_left H (ZZ0 a)]
lemma dlo_le {l h x : ℝ} (a : x ∈ Set.Icc l h) (c) : dlo l h c ≤ (x-c)^2 := by
  rw [dlo, ← sq_abs (x-c)]; /-> ⊢ max 0 (max (l - c) (c - h)) ^ 2 ≤ |x - c| ^ 2 -/ exact pow_le_pow_left₀ (le_max_left _ _) (by grind) 2
lemma le_dhi {l h x : ℝ} (a : x ∈ Set.Icc l h) (c) : (x-c)^2 ≤ dhi l h c := by
  rw [dhi, ← sq_abs (x-c)]; /-> ⊢ |x - c| ^ 2 ≤ max (h - c) (c - l) ^ 2 -/ exact pow_le_pow_left₀ (abs_nonneg _) (by grind) 2
def In (x : Space) (a b c d e f : ℝ) : Prop := x 0 ∈ Set.Icc a b ∧ x 1 ∈ Set.Icc c d ∧ x 2 ∈ Set.Icc e f
lemma In.lo {x a b c d e f} (h : In x a b c d e f) (R : ℕ → ℝ) : dlo a b (R 0) + dlo c d (R 1) + dlo e f (R 2) ≤ ‖x - pt R‖^2 := by
  rw [nsq]; /-> ⊢ … ≤ (x.ofLp 0 - (pt R).ofLp 0) ^ 2 + (x.ofLp 1 - (pt R).ofLp 1) ^ 2 + (x.ofLp 2 - (pt R).ofLp 2) ^ 2 -/ exact add_le_add_three (dlo_le h.1 _) (dlo_le h.2.1 _) (dlo_le h.2.2 _)
lemma In.hi {x a b c d e f} (h : In x a b c d e f) (R : ℕ → ℝ) : ‖x - pt R‖^2 ≤ dhi a b (R 0) + dhi c d (R 1) + dhi e f (R 2) := by
  rw [nsq]; /-> ⊢ (x.ofLp 0 - (pt R).ofLp 0) ^ 2 + (x.ofLp 1 - (pt R).ofLp 1) ^ 2 + (x.ofLp 2 - (pt R).ofLp 2) ^ 2 ≤ … -/ exact add_le_add_three (le_dhi h.1 _) (le_dhi h.2.1 _) (le_dhi h.2.2 _)
lemma half {a b x : ℝ} (h : x ∈ Set.Icc a b) : ∃ j : ℕ, j < 2 ∧ x ∈ Set.Icc (a + (b-a)*j/2) (a + (b-a)*(j+1 : ℕ)/2) := by
  by_cases k : x ≤ (a+b)/2
  --> k : x ≤ (a + b) / 2
  · exact ⟨0, by simp; /-> ⊢ a ≤ x ∧ x ≤ a + (b - a) / 2 -/ grind⟩
  --> k : ¬x ≤ (a + b) / 2
  · exact ⟨1, by simp; /-> ⊢ a + (b - a) / 2 ≤ x ∧ x ≤ b -/ grind⟩
lemma sfl (n m : ℕ) (f : ℕ → ℝ) : ∑ i ∈ range (n*m), f i = ∑ i : Fin n, ∑ j : Fin m, f (i*m+j) := by
  rw [sum_range, ← finProdFinEquiv.sum_comp, Fintype.sum_prod_type]; /-> ⊢ ∑ x, ∑ y, f ↑(finProdFinEquiv (x, y)) = ∑ i, ∑ j, f (↑i * m + ↑j) -/ simp [mul_comm, add_comm]
lemma lin0 (a x y z) : lin a x y z 3 = a := rfl
lemma lowsum {ψ} (h : Adm ψ) (n : Nm ψ = 1) {U G W : ℝ → ℝ} {S : Space → ℝ} {t τ Z La C : ℝ} (hU : RU U) (U0 : ∀ s, 0 ≤ s → 0 < U s) (hG : RU G) (bS : BC S) (cW : Continuous W) (ht : 0 < τ)
    (l : ∀ s, 0 ≤ s → Vr τ τ s ≤ G s) (w : ∀ s, 0 < s → W s + 1/U s ≤ 1/√s + 0.00054) (o : ∀ x : Cf, 2 * ∑ p, S (x p) - C ≤ ∑ p, ∑ q ∈ univ.erase p, W (‖x p - x q‖^2))
    (H : 0 ≤ Z * (∫ x, ψ x^2) + ∑ p, (∫ x, ((1-12*τ)/2 * ∑ k, dd ψ p k x^2 + (S (x p) - La - VG G t (x p)) * ψ x^2)) + 1/2 * ∑ p, ∑ q ∈ univ.erase p, ∫ x, 1 / U (‖x p - x q‖^2) * ψ x^2) :
    11 * La - C/2 - 55 * 0.00054 - Z + VN/t ≤ En t ψ := by
  have h1 := Vneu h ht hG l t
  --> h1 : Vne t ψ ≤ 6 * τ * KE ψ + ∑ p, ∫ (x : Cf), VG G t (x p) * ψ x ^ 2
  have b := h.bi; have d p k := (h.ok p).2.1 k
  --> b : BI ψ;  d : ∀ (p : Fin 11) (k : Fin 3), BI (dd ψ p k)
  have cU : Continuous fun y : Space => 1/U (‖y‖^2) := continuous_const.div hU.1 fun _ => (U0 _ (sq_nonneg _)).ne'
  have iW (p q : Fin 11) := h.cm (g := fun x => W (‖x p - x q‖^2)) (by fp)
  --> iW : ∀ (p q : Fin 11), BI fun x => W (‖x p - x q‖ ^ 2) * ψ x ^ 2
  have iS (p : Fin 11) := BI.mul (bS.cmp (continuous_apply p)) b.sq
  --> iS : ∀ (p : Fin 11), BI fun x => S (x p) * ψ x ^ 2
  have iG (p : Fin 11) := BI.mul ((VGb hG t).cmp (continuous_apply p)) b.sq
  --> iG : ∀ (p : Fin 11), BI fun x => VG G t (x p) * ψ x ^ 2
  have c (a : ℝ) {f : Cf → ℝ} (b : BI f) := BI.mul (BC.const a) b
  --> c : ∀ (a : ℝ) {f : Cf → ℝ}, BI f → BI fun x => a * f x
  rw [En, n]; unfold Nm at n
  --> n : ∫ (x : Cf), ψ x ^ 2 = 1
  --> ⊢ 11 * La - C / 2 - 55 * 54e-5 - Z + VN / t ≤ KE ψ / 2 + Vee ψ / 2 - Vne t ψ + VN / t * 1
  have h2 p q (e : q ∈ univ.erase p) : (∫ x : Cf, W (‖x p - x q‖^2) * ψ x^2) + (∫ x : Cf, 1/U (‖x p - x q‖^2) * ψ x^2) - 0.00054 ≤ ∫ x : Cf, 1/‖x p - x q‖ * ψ x^2 := by
    have iU := h.cm (g := fun x => 1/U (‖x p - x q‖^2)) (cU.comp (h.he e).1)
    --> iU : BI fun x => 1 / U (‖x p - x q‖ ^ 2) * ψ x ^ 2
    refine le_of_eq_of_le ?_ ((h.he e).low h (aee e) (U := fun y => W (‖y‖^2) + 1/U (‖y‖^2) - 0.00054) ((Continuous.add (by fp) cU).sub continuous_const) fun s hs => by
      --> s : Space;  hs : s ≠ 0  ⊢ W (‖s‖ ^ 2) + 1 / U (‖s‖ ^ 2) - 54e-5 ≤ 1 / ‖s‖
      have := w (‖s‖^2) (by positivity); rw [Real.sqrt_sq (norm_nonneg _)] at this; /-> this : W (‖s‖ ^ 2) + 1 / U (‖s‖ ^ 2) ≤ 1 / ‖s‖ + 54e-5 -/ linarith)
    --> ⊢ … = ∫ (x : Cf), (W (‖x p - x q‖ ^ 2) + 1 / U (‖x p - x q‖ ^ 2) - 54e-5) * ψ x ^ 2
    simp only [sub_mul, add_mul]; /-> ⊢ … = ∫ (x : Cf), W (‖x p - x q‖ ^ 2) * ψ x ^ 2 + 1 / U (‖x p - x q‖ ^ 2) * ψ x ^ 2 - 54e-5 * ψ x ^ 2 -/ rw [isub ((iW p q).add iU) (c _ b.sq), iadd (iW p q) iU, integral_const_mul, n, mul_one]
  have h2 := sum_le_sum fun p (_ : p ∈ univ) => sum_le_sum (h2 p)
  --> h2 : ∑ i, ∑ i_1 ∈ univ.erase i, (((∫ (x : Cf), W (‖x i - x i_1‖ ^ 2) * ψ x ^ 2) + ∫ (x : Cf), 1 / U (‖x i - x i_1‖ ^ 2) * ψ x ^ 2) - 54e-5) ≤ ∑ i, ∑ i_1 ∈ univ.erase i, ∫ (x : Cf), 1 / ‖x i - x i_1‖ * ψ x ^ 2
  have i1 := c 2 (BI.sum univ fun p _ => iS p)
  --> i1 : BI fun x => 2 * ∑ i, S (x i) * ψ x ^ 2
  have i2 p := BI.sum (univ.erase p) fun q _ => iW p q
  --> i2 : ∀ (p : Fin 11), BI fun x => ∑ i ∈ univ.erase p, W (‖x p - x i‖ ^ 2) * ψ x ^ 2
  have h3 := imono (fun x => by simp only [← sum_mul]; linarith [mul_le_mul_of_nonneg_right (o x) (sq_nonneg (ψ x))]) (i1.sub (c C b.sq)) (BI.sum univ fun p _ => i2 p)
  --> h3 : ∫ (x : Cf), 2 * ∑ i, S (x i) * ψ x ^ 2 - C * ψ x ^ 2 ≤ ∫ (x : Cf), ∑ i, ∑ i_1 ∈ univ.erase i, W (‖x i - x i_1‖ ^ 2) * ψ x ^ 2
  rw [isub i1 (c _ b.sq), isum _ i2] at h3; simp only [integral_const_mul, isum _ iS, isum _ (iW _), n] at h3
  --> h3 : (2 * ∑ i, ∫ (x : Cf), S (x i) * ψ x ^ 2) - C * 1 ≤ ∑ x, ∑ i ∈ univ.erase x, ∫ (x_1 : Cf), W (‖x_1 x - x_1 i‖ ^ 2) * ψ x_1 ^ 2
  have e p : ∫ x, ((1-12*τ)/2 * ∑ k, dd ψ p k x^2 + (S (x p) - La - VG G t (x p)) * ψ x^2) = (1-12*τ)/2 * (∑ k, ∫ x, dd ψ p k x^2) + ((∫ x : Cf, S (x p) * ψ x^2) - La - ∫ x : Cf, VG G t (x p) * ψ x^2) := by
    have i := (iS p).sub (c La b.sq)
    --> i : BI fun x => S (x p) * ψ x ^ 2 - La * ψ x ^ 2
    simp only [sub_mul]; rw [iadd (by fp) (i.sub (iG p)), isub i (iG p), isub (iS p) (c _ b.sq)]; ilin; /-> ⊢ ((1 - 12 * τ) / 2 * ∑ i, ∫ (x : Cf), dd ψ p i x ^ 2) + (((∫ (x : Cf), S (x p) * ψ x ^ 2) - La * ∫ (a : Cf), ψ a ^ 2) - ∫ (x : Cf), VG G t (x p) * ψ x ^ 2) = ((1 - 12 * τ) / 2 * ∑ i, ∫ (x : Cf), dd ψ p i x ^ 2) + … -/ rw [n, mul_one]
  simp only [e, n, sum_add_distrib, sum_sub_distrib, sum_const, card_erase_of_mem (mem_univ _), card_univ, Fintype.card_fin, nsmul_eq_mul, ← mul_sum] at H h2
  --> H : 0 ≤ Z * 1 + (((1 - 12 * τ) / 2 * ∑ i, ∑ k, ∫ (x : Cf), dd ψ i k x ^ 2) + ((∑ x, ∫ (x_1 : Cf), S (x_1 x) * ψ x_1 ^ 2) - ↑11 * La - ∑ x, ∫ (x_1 : Cf), VG G t (x_1 x) * ψ x_1 ^ 2)) + …
  --> h2 : ((∑ x, ∑ x_1 ∈ univ.erase x, ∫ (x_2 : Cf), W (‖x_2 x - x_2 x_1‖ ^ 2) * ψ x_2 ^ 2) + ∑ x, ∑ x_1 ∈ univ.erase x, ∫ (x_2 : Cf), 1 / U (‖x_2 x - x_2 x_1‖ ^ 2) * ψ x_2 ^ 2) - ↑11 * (↑(11 - 1) * 54e-5) ≤ …
  unfold KE at *; unfold Vee; push_cast at H h2; /-> h1 : Vne t ψ ≤ (6 * τ * ∑ p, ∑ k, ∫ (x : Cf), dd ψ p k x ^ 2) + ∑ p, ∫ (x : Cf), VG G t (x p) * ψ x ^ 2;  H : 0 ≤ Z * 1 + (… + (… - 11 * La - …)) + …;  h2 : … - 11 * (10 * 54e-5) ≤ …  ⊢ … ≤ (∑ p, ∑ k, ∫ (x : Cf), dd ψ p k x ^ 2) / 2 + (∑ p, ∑ q ∈ univ.erase p, ∫ (x : Cf), 1 / ‖x p - x q‖ * ψ x ^ 2) / 2 - Vne t ψ + VN / t * 1 -/ linarith
section
variable (F : Facts)
include F

lemma gp0u {i} (h : i < 54) : 0 < gpu i 3 := (F.1) i h
lemma gbu (i) (h : i < 54) : BI (GG (gpu i)) := (GGi (gp0u F (by omega))).1
lemma gqu {i j} (h : i < 54) (k : j < 54) : 0 < (fun t => gpu i t + gpu j t) 3 := add_pos (gp0u F (by omega)) (gp0u F (by omega))
def orbu (c : ℕ → ℝ) := comb 54 c fun i => GG (gpu i)
lemma orbbu (c) : BI (orbu c) := combb (gbu F) c
lemma orbSu (c d) : ∫ x, orbu c x * orbu d x = ∑ i ∈ range 54, ∑ j ∈ range 54, c i * d j * Su i j := by
  rw [orbu, orbu, comb2 (gbu F) (gbu F)]; simp only [sum_range, ← GGm]; /-> ⊢ ∑ x, ∑ x_1, c ↑x * d ↑x_1 * ∫ (x_2 : Space), GG (fun t => gpu (↑x) t + gpu (↑x_1) t) x_2 = ∑ i, ∑ i_1, c ↑i * d ↑i_1 * Su ↑i ↑i_1 -/ exact scg fun i => scg fun j => congrArg _ (GGi (gqu F i.2 j.2)).2
lemma eriu (hb : ∀ j < 28, 0 ≤ Uub j) (a b c d) : ER Uu (fun x => orbu (Cu a) x * orbu (Cu b) x) (fun x => orbu (Cu c) x * orbu (Cu d) x) = e4u a b c d := by
  have u : RU Uu := RUs hb
  have mm (f : ℕ → Space → ℝ) i j x : f (max i j) x * f (min i j) x = f i x * f j x := by rcases le_total i j with h | h <;> simp [h, mul_comm]
  have r {i j k l} (hi : i < 54) (hj : j < 54) (hk : k < 54) (hl : l < 54) : eru i j k l = ER Uu (fun x => GG (gpu i) x * GG (gpu j) x) (fun x => GG (gpu k) x * GG (gpu l) x) := by
    simp only [← GGm]; /-> ⊢ eru i j k l = ER Uu (fun x => GG (fun t => gpu i t + gpu j t) x) fun x => GG (fun t => gpu k t + gpu l t) x -/ exact (ERG (v := fun t => gpu i t + gpu j t) (w := fun t => gpu k t + gpu l t) hb (gqu F hi hj) (gqu F hk hl)).symm
  have P := (F.2.2.2.2.2.2.1)
  --> P : ∀ i < 54, ∀ j < 54, pau (pku i j) = max i j ∧ pbu (pku i j) = min i j
  have r2 (i j k l : Fin 54) (h : pku k l ≤ pku i j) : e0u (pku i j) (pku k l) = ER Uu (fun x => GG (gpu i) x * GG (gpu j) x) (fun x => GG (gpu k) x * GG (gpu l) x) := by
    rw [e0u, if_neg h.not_gt, (P i i.2 j j.2).1, (P i i.2 j j.2).2, (P k k.2 l l.2).1, (P k k.2 l l.2).2, r (by omega) (by omega) (by omega) (by omega)]; /-> ⊢ (ER Uu (fun x => GG (gpu (max ↑i ↑j)) x * GG (gpu (min ↑i ↑j)) x) fun x => GG (gpu (max ↑k ↑l)) x * GG (gpu (min ↑k ↑l)) x) = … -/ simp only [mm fun i => GG (gpu i)]
  rw [ERs]; refine (ERc u (BI.mul (orbbu F _).1 (orbbu F _)) (gbu F) _ _).trans ?_
  --> ⊢ (∑ i, Cu a ↑i * ∑ j, Cu b ↑j * ER Uu (fun x => orbu (Cu c) x * orbu (Cu d) x) fun x => GG (gpu ↑i) x * GG (gpu ↑j) x) = e4u a b c d
  simp only [e4u, e3u, sum_range]; refine scg fun i => congrArg _ (scg fun j => congrArg _ ?_)
  --> i j : Fin 54  ⊢ (ER Uu … …) = e2u (max c d) (min c d) (pku ↑i ↑j)
  rw [ERs, e2u, if_neg (by omega), ← funext (mm (fun a => orbu (Cu a)) c d)]
  --> ⊢ (ER Uu (fun x => GG (gpu ↑i) x * GG (gpu ↑j) x) fun x => orbu (Cu (max c d)) x * orbu (Cu (min c d)) x) = ∑ k ∈ range 54, Cu (max c d) k * e1u (pku ↑i ↑j) k (min c d)
  refine (ERc u (BI.mul (gbu F i i.2).1 (gbu F j j.2)) (gbu F) _ _).trans ?_
  --> ⊢ (∑ i_1, Cu (max c d) ↑i_1 * ∑ j_1, Cu (min c d) ↑j_1 * ER Uu … fun x => GG (gpu ↑i_1) x * GG (gpu ↑j_1) x) = …
  simp only [e1u, sum_range]; refine scg fun k => congrArg _ (scg fun l => congrArg _ ?_)
  --> k l : Fin 54
  --> ⊢ (ER Uu … fun x => GG (gpu ↑k) x * GG (gpu ↑l) x) = e0u (max (pku ↑i ↑j) (pku ↑k ↑l)) (min (pku ↑i ↑j) (pku ↑k ↑l))
  rcases le_total (pku k l) (pku i j) with h | h
  --> h : pku ↑k ↑l ≤ pku ↑i ↑j
  · rw [max_eq_left h, min_eq_right h, r2 _ _ _ _ h]
  --> h : pku ↑i ↑j ≤ pku ↑k ↑l
  · rw [max_eq_right h, min_eq_left h, r2 _ _ _ _ h, ERs]

lemma gp0A {i} (h : i < 190) : 0 < gpA i 3 := (F.2.2.2.2.2.2.2.2.1) i h
lemma gbA (i) (h : i < 52) : BI (GG (gpA i)) := (GGi (gp0A F (by omega))).1
lemma gqA {i j} (h : i < 52) (k : j < 52) : 0 < (fun t => gpA i t + gpA j t) 3 := add_pos (gp0A F (by omega)) (gp0A F (by omega))
def orbA (c : ℕ → ℝ) := comb 52 c fun i => GG (gpA i)
lemma orbbA (c) : BI (orbA c) := combb (gbA F) c
lemma orbSA (c d) : ∫ x, orbA c x * orbA d x = ∑ i ∈ range 52, ∑ j ∈ range 52, c i * d j * SA i j := by
  rw [orbA, orbA, comb2 (gbA F) (gbA F)]; simp only [sum_range, ← GGm]; /-> ⊢ ∑ x, ∑ x_1, c ↑x * d ↑x_1 * ∫ (x_2 : Space), GG (fun t => gpA (↑x) t + gpA (↑x_1) t) x_2 = ∑ i, ∑ i_1, c ↑i * d ↑i_1 * SA ↑i ↑i_1 -/ exact scg fun i => scg fun j => congrArg _ (GGi (gqA F i.2 j.2)).2
lemma eriA (hb : ∀ j < 10, 0 ≤ UAb j) (a b c d) : ER UA (fun x => orbA (CA a) x * orbA (CA b) x) (fun x => orbA (CA c) x * orbA (CA d) x) = e4A a b c d := by
  have u : RU UA := RUs hb
  have mm (f : ℕ → Space → ℝ) i j x : f (max i j) x * f (min i j) x = f i x * f j x := by rcases le_total i j with h | h <;> simp [h, mul_comm]
  have r {i j k l} (hi : i < 52) (hj : j < 52) (hk : k < 52) (hl : l < 52) : erA i j k l = ER UA (fun x => GG (gpA i) x * GG (gpA j) x) (fun x => GG (gpA k) x * GG (gpA l) x) := by
    simp only [← GGm]; /-> ⊢ erA i j k l = ER UA (fun x => GG (fun t => gpA i t + gpA j t) x) fun x => GG (fun t => gpA k t + gpA l t) x -/ exact (ERG (v := fun t => gpA i t + gpA j t) (w := fun t => gpA k t + gpA l t) hb (gqA F hi hj) (gqA F hk hl)).symm
  have P := (F.2.2.2.2.2.2.2.2.2.2.2.2.2.2.2.2.2.2.2.1)
  --> P : ∀ i < 52, ∀ j < 52, paA (pkA i j) = max i j ∧ pbA (pkA i j) = min i j
  have r2 (i j k l : Fin 52) (h : pkA k l ≤ pkA i j) : e0A (pkA i j) (pkA k l) = ER UA (fun x => GG (gpA i) x * GG (gpA j) x) (fun x => GG (gpA k) x * GG (gpA l) x) := by
    rw [e0A, if_neg h.not_gt, (P i i.2 j j.2).1, (P i i.2 j j.2).2, (P k k.2 l l.2).1, (P k k.2 l l.2).2, r (by omega) (by omega) (by omega) (by omega)]; /-> ⊢ (ER UA (fun x => GG (gpA (max ↑i ↑j)) x * GG (gpA (min ↑i ↑j)) x) fun x => GG (gpA (max ↑k ↑l)) x * GG (gpA (min ↑k ↑l)) x) = … -/ simp only [mm fun i => GG (gpA i)]
  rw [ERs]; refine (ERc u (BI.mul (orbbA F _).1 (orbbA F _)) (gbA F) _ _).trans ?_
  --> ⊢ (∑ i, CA a ↑i * ∑ j, CA b ↑j * ER UA (fun x => orbA (CA c) x * orbA (CA d) x) fun x => GG (gpA ↑i) x * GG (gpA ↑j) x) = e4A a b c d
  simp only [e4A, e3A, sum_range]; refine scg fun i => congrArg _ (scg fun j => congrArg _ ?_)
  --> i j : Fin 52  ⊢ (ER UA … …) = e2A (max c d) (min c d) (pkA ↑i ↑j)
  rw [ERs, e2A, if_neg (by omega), ← funext (mm (fun a => orbA (CA a)) c d)]
  --> ⊢ (ER UA (fun x => GG (gpA ↑i) x * GG (gpA ↑j) x) fun x => orbA (CA (max c d)) x * orbA (CA (min c d)) x) = ∑ k ∈ range 52, CA (max c d) k * e1A (pkA ↑i ↑j) k (min c d)
  refine (ERc u (BI.mul (gbA F i i.2).1 (gbA F j j.2)) (gbA F) _ _).trans ?_
  --> ⊢ (∑ i_1, CA (max c d) ↑i_1 * ∑ j_1, CA (min c d) ↑j_1 * ER UA … fun x => GG (gpA ↑i_1) x * GG (gpA ↑j_1) x) = …
  simp only [e1A, sum_range]; refine scg fun k => congrArg _ (scg fun l => congrArg _ ?_)
  --> k l : Fin 52
  --> ⊢ (ER UA … fun x => GG (gpA ↑k) x * GG (gpA ↑l) x) = e0A (max (pkA ↑i ↑j) (pkA ↑k ↑l)) (min (pkA ↑i ↑j) (pkA ↑k ↑l))
  rcases le_total (pkA k l) (pkA i j) with h | h
  --> h : pkA ↑k ↑l ≤ pkA ↑i ↑j
  · rw [max_eq_left h, min_eq_right h, r2 _ _ _ _ h]
  --> h : pkA ↑i ↑j ≤ pkA ↑k ↑l
  · rw [max_eq_right h, min_eq_left h, r2 _ _ _ _ h, ERs]

lemma gp0B {i} (h : i < 270) : 0 < gpB i 3 := (F.2.2.2.2.2.2.2.2.2.2.2.2.2.2.2.2.2.2.2.2.2.2.2.2.2.2.2.2.2.2.2.1) i h
lemma gbB (i) (h : i < 102) : BI (GG (gpB i)) := (GGi (gp0B F (by omega))).1
lemma gqB {i j} (h : i < 102) (k : j < 102) : 0 < (fun t => gpB i t + gpB j t) 3 := add_pos (gp0B F (by omega)) (gp0B F (by omega))
def orbB (c : ℕ → ℝ) := comb 102 c fun i => GG (gpB i)
lemma orbbB (c) : BI (orbB c) := combb (gbB F) c
lemma orbSB (c d) : ∫ x, orbB c x * orbB d x = ∑ i ∈ range 102, ∑ j ∈ range 102, c i * d j * SB i j := by
  rw [orbB, orbB, comb2 (gbB F) (gbB F)]; simp only [sum_range, ← GGm]; /-> ⊢ ∑ x, ∑ x_1, c ↑x * d ↑x_1 * ∫ (x_2 : Space), GG (fun t => gpB (↑x) t + gpB (↑x_1) t) x_2 = ∑ i, ∑ i_1, c ↑i * d ↑i_1 * SB ↑i ↑i_1 -/ exact scg fun i => scg fun j => congrArg _ (GGi (gqB F i.2 j.2)).2
lemma eriB (hb : ∀ j < 10, 0 ≤ UBb j) (a b c d) : ER UB (fun x => orbB (CB a) x * orbB (CB b) x) (fun x => orbB (CB c) x * orbB (CB d) x) = e4B a b c d := by
  have u : RU UB := RUs hb
  have mm (f : ℕ → Space → ℝ) i j x : f (max i j) x * f (min i j) x = f i x * f j x := by rcases le_total i j with h | h <;> simp [h, mul_comm]
  have r {i j k l} (hi : i < 102) (hj : j < 102) (hk : k < 102) (hl : l < 102) : erB i j k l = ER UB (fun x => GG (gpB i) x * GG (gpB j) x) (fun x => GG (gpB k) x * GG (gpB l) x) := by
    simp only [← GGm]; /-> ⊢ erB i j k l = ER UB (fun x => GG (fun t => gpB i t + gpB j t) x) fun x => GG (fun t => gpB k t + gpB l t) x -/ exact (ERG (v := fun t => gpB i t + gpB j t) (w := fun t => gpB k t + gpB l t) hb (gqB F hi hj) (gqB F hk hl)).symm
  have P := (F.2.2.2.2.2.2.2.2.2.2.2.2.2.2.2.2.2.2.2.2.2.2.2.2.2.2.2.2.2.2.2.2.2.2.2.2.2.2.2.2.2.2.1)
  --> P : ∀ i < 102, ∀ j < 102, paB (pkB i j) = max i j ∧ pbB (pkB i j) = min i j
  have r2 (i j k l : Fin 102) (h : pkB k l ≤ pkB i j) : e0B (pkB i j) (pkB k l) = ER UB (fun x => GG (gpB i) x * GG (gpB j) x) (fun x => GG (gpB k) x * GG (gpB l) x) := by
    rw [e0B, if_neg h.not_gt, (P i i.2 j j.2).1, (P i i.2 j j.2).2, (P k k.2 l l.2).1, (P k k.2 l l.2).2, r (by omega) (by omega) (by omega) (by omega)]; /-> ⊢ (ER UB (fun x => GG (gpB (max ↑i ↑j)) x * GG (gpB (min ↑i ↑j)) x) fun x => GG (gpB (max ↑k ↑l)) x * GG (gpB (min ↑k ↑l)) x) = … -/ simp only [mm fun i => GG (gpB i)]
  rw [ERs]; refine (ERc u (BI.mul (orbbB F _).1 (orbbB F _)) (gbB F) _ _).trans ?_
  --> ⊢ (∑ i, CB a ↑i * ∑ j, CB b ↑j * ER UB (fun x => orbB (CB c) x * orbB (CB d) x) fun x => GG (gpB ↑i) x * GG (gpB ↑j) x) = e4B a b c d
  simp only [e4B, e3B, sum_range]; refine scg fun i => congrArg _ (scg fun j => congrArg _ ?_)
  --> i j : Fin 102  ⊢ (ER UB … …) = e2B (max c d) (min c d) (pkB ↑i ↑j)
  rw [ERs, e2B, if_neg (by omega), ← funext (mm (fun a => orbB (CB a)) c d)]
  --> ⊢ (ER UB (fun x => GG (gpB ↑i) x * GG (gpB ↑j) x) fun x => orbB (CB (max c d)) x * orbB (CB (min c d)) x) = ∑ k ∈ range 102, CB (max c d) k * e1B (pkB ↑i ↑j) k (min c d)
  refine (ERc u (BI.mul (gbB F i i.2).1 (gbB F j j.2)) (gbB F) _ _).trans ?_
  --> ⊢ (∑ i_1, CB (max c d) ↑i_1 * ∑ j_1, CB (min c d) ↑j_1 * ER UB … fun x => GG (gpB ↑i_1) x * GG (gpB ↑j_1) x) = …
  simp only [e1B, sum_range]; refine scg fun k => congrArg _ (scg fun l => congrArg _ ?_)
  --> k l : Fin 102
  --> ⊢ (ER UB … fun x => GG (gpB ↑k) x * GG (gpB ↑l) x) = e0B (max (pkB ↑i ↑j) (pkB ↑k ↑l)) (min (pkB ↑i ↑j) (pkB ↑k ↑l))
  rcases le_total (pkB k l) (pkB i j) with h | h
  --> h : pkB ↑k ↑l ≤ pkB ↑i ↑j
  · rw [max_eq_left h, min_eq_right h, r2 _ _ _ _ h]
  --> h : pkB ↑i ↑j ≤ pkB ↑k ↑l
  · rw [max_eq_right h, min_eq_left h, r2 _ _ _ _ h, ERs]


lemma gsn (a) : ∫ x, orbu (GS a) x * orbu (GS a) x = GN a := orbSu F _ _
lemma gso (a) (h : a < 6) : ∀ b < a, ∫ x, orbu (GS a) x * orbu (GS b) x = 0 := by
  induction a using Nat.strong_induction_on with | _ a ih => ?_
  --> ih : ∀ m < a, m < 6 → ∀ b < m, ∫ (x : Space), orbu (GS m) x * orbu (GS b) x = 0
  intro b hb
  --> b : ℕ;  hb : b < a
  obtain ⟨w, hw⟩ : ∃ w : ℕ → ℝ, w = fun c => (∫ x, orbu (Du a) x * orbu (GS c) x) / GN c := ⟨_, rfl⟩
  have e i : GS a i = Du a i - ∑ c ∈ range a, w c * GS c i := by rw [GS]; /-> ⊢ Du a i - ∑ b ∈ range a, ((∑ k ∈ range 54, ∑ l ∈ range 54, Du a k * GS b l * Su k l) / ∑ k ∈ range 54, ∑ l ∈ range 54, GS b k * GS b l * Su k l) * GS b i = … -/ simp only [hw, orbSu F, GN]
  have e x : orbu (GS a) x = orbu (Du a) x - ∑ c ∈ range a, w c * orbu (GS c) x := by
    simp only [orbu, comb, e, sub_mul, sum_sub_distrib, sum_mul, mul_sum, mul_assoc]; /-> ⊢ ∑ x_1, Du a ↑x_1 * GG (gpu ↑x_1) x - ∑ x_1, ∑ x_2 ∈ range a, w x_2 * (GS x_2 ↑x_1 * GG (gpu ↑x_1) x) = ∑ x_1, Du a ↑x_1 * GG (gpu ↑x_1) x - ∑ x_1 ∈ range a, ∑ i, w x_1 * (GS x_1 ↑i * GG (gpu ↑i) x) -/ rw [sum_comm]
  have B := orbbu F
  --> B : ∀ (c : ℕ → ℝ), BI (orbu c)
  simp only [e, sub_mul, sum_mul, mul_assoc]; ilin
  --> ⊢ (∫ (x : Space), orbu (Du a) x * orbu (GS b) x) - ∑ x ∈ range a, w x * ∫ (a : Space), orbu (GS x) a * orbu (GS b) a = 0
  rw [sum_eq_single_of_mem b (mem_range.2 hb), gsn F, hw, div_mul_cancel₀ _ ((F.2.2.2.2.2.1) b (by omega)).ne', sub_self]
  --> ⊢ ∀ b_1 ∈ range a, b_1 ≠ b → w b_1 * ∫ (a : Space), orbu (GS b_1) a * orbu (GS b) a = 0
  intro c hc n; rw [mem_range] at hc; apply mul_eq_zero_of_right
  --> c : ℕ;  hc : c < a;  n : c ≠ b  ⊢ ∫ (a : Space), orbu (GS c) a * orbu (GS b) a = 0
  rcases n.lt_or_gt with l | l
  --> l : c < b
  · simpa only [mul_comm] using ih b hb (by omega) c l
  --> l : b < c
  · exact ih c hc (by omega) b l
lemma ubound : curve 1 ≤ -40.8782 := by
  have pU := (F.2.1); have pL := (F.2.2.2.1)
  --> pU : ∀ j < 28, 0 ≤ Uuc j ∧ 0 ≤ Uub j;  pL : ∀ j < 44, 0 ≤ GLc j ∧ 0 ≤ GLb j
  have l : RU Numerics.GL := RUs fun j h => (pL j h).2
  have ok c := combok (n := 54) (fun i h => GGok (gp0u F h)) c
  --> ok : ∀ (c : ℕ → ℝ), Ok ee (comb 54 c fun i => GG (gpu i)) fun k => comb 54 c fun x => dG (gpu x) k
  refine slater (f := fun a => orbu (Cu (a.val % 6))) (U := Uu) ⟨fun _ => orbbu F _, fun i j h => ?_⟩ (fun a => ?_) (fun a => ok _) (RUs fun j h => (pU j h).2) l (rup pU (by norm_num) (F.2.2.1)) (rlow pL one_pos (F.2.2.2.2.1)) (le_of_eq_of_le ?_ (F.2.2.2.2.2.2.2.1))
  --> i j : Fin 11;  h : ↑i / 6 = ↑j / 6
  --> ⊢ ∫ (y : Space), (fun a => orbu (Cu (↑a % 6))) i y * (fun a => orbu (Cu (↑a % 6))) j y = if i = j then 1 else 0
  · have e a x : orbu (Cu a) x = (√(GN a))⁻¹ * orbu (GS a) x := by simp only [orbu, comb, Cu]; /-> ⊢ ∑ i, GS a ↑i / √(GN a) * GG (gpu ↑i) x = (√(GN a))⁻¹ * ∑ x_1, GS a ↑x_1 * GG (gpu ↑x_1) x -/ sring
    simp only [e, mul_mul_mul_comm _ (orbu _ _), integral_const_mul]; split_ifs with k
    --> k : i = j
    --> ⊢ (√(GN (↑i % 6)))⁻¹ * (√(GN (↑j % 6)))⁻¹ * ∫ (a : Space), orbu (GS (↑i % 6)) a * orbu (GS (↑j % 6)) a = 1
    · have p := (F.2.2.2.2.2.1) (j.val%6) (by omega)
      --> p : 0 < GN (↑j % 6)
      rw [k, gsn F, ← mul_inv, Real.mul_self_sqrt p.le, inv_mul_cancel₀ p.ne']
    --> k : ¬i = j
    --> ⊢ (√(GN (↑i % 6)))⁻¹ * (√(GN (↑j % 6)))⁻¹ * ∫ (a : Space), orbu (GS (↑i % 6)) a * orbu (GS (↑j % 6)) a = 0
    · apply mul_eq_zero_of_right
      --> ⊢ ∫ (a : Space), orbu (GS (↑i % 6)) a * orbu (GS (↑j % 6)) a = 0
      rcases (show i.val%6 < j.val%6 ∨ j.val%6 < i.val%6 by omega) with l | l
      --> l : ↑i % 6 < ↑j % 6
      · simpa only [mul_comm] using gso F _ (by omega) _ l
      --> l : ↑j % 6 < ↑i % 6
      · exact gso F _ (by omega) _ l
  --> a : Fin 11  ⊢ ContDiff ℝ (↑⊤) (orbu (Cu (↑a % 6)))
  · unfold orbu comb; simp only [GGe]; /-> ⊢ ContDiff ℝ ↑⊤ fun x => ∑ x_1, Cu (↑a % 6) ↑x_1 * Real.exp (2 * (gpu (↑x_1) 0 * x.ofLp 0 + gpu (↑x_1) 1 * x.ofLp 1 + gpu (↑x_1) 2 * x.ofLp 2) - gpu (↑x_1) 3 * (x.ofLp 0 ^ 2 + x.ofLp 1 ^ 2 + x.ofLp 2 ^ 2) - gpu (↑x_1) 4) -/ fun_prop
  have T a : ∑ k, ∫ y, comb 54 (Cu a) (fun i => dG (gpu i) k) y * comb 54 (Cu a) (fun i => dG (gpu i) k) y = htu a := by
    have b k i (h : i < 54) := (GGok (gp0u F h)).2.1 k
    --> b : ∀ (k : Fin 3), ∀ i < 54, BI (dG (gpu i) k)
    rw [scg fun k => comb2 (b k) (b k) _ _, sum_comm, htu, sum_range]; refine scg fun i => ?_
    --> i : Fin 54
    --> ⊢ ∑ x, ∑ j, Cu a ↑i * Cu a ↑j * ∫ (x_1 : Space), dG (gpu ↑i) x x_1 * dG (gpu ↑j) x x_1 = ∑ j ∈ range 54, Cu a ↑i * Cu a j * Tu (↑i) j
    rw [sum_comm, sum_range]; refine scg fun j => ?_
    --> j : Fin 54
    --> ⊢ ∑ x, Cu a ↑i * Cu a ↑j * ∫ (x_1 : Space), dG (gpu ↑i) x x_1 * dG (gpu ↑j) x x_1 = Cu a ↑i * Cu a ↑j * Tu ↑i ↑j
    rw [← mul_sum, GGlap (gp0u F i.2) (GGok (gp0u F j.2))]; simp only [mul_assoc (Lp3 _ _), ← GGm]; /-> ⊢ Cu a ↑i * Cu a ↑j * ∫ (x : Space), Lp3 (gpu ↑i) x * GG (fun t => gpu (↑i) t + gpu (↑j) t) x = Cu a ↑i * Cu a ↑j * Tu ↑i ↑j -/ exact congrArg _ (GGl (gqu F i.2 j.2) _).2
  have V a : ∫ y, VG Numerics.GL 1 y * (orbu (Cu a) y * orbu (Cu a) y) = hvu a := by
    rw [icg (g := fun y => comb 54 (Cu a) (fun i y => VG Numerics.GL 1 y * GG (gpu i) y) y * orbu (Cu a) y) fun y => by rw [← mul_assoc]; congr 1; unfold orbu comb; sring, orbu, comb2 (fun i h => BI.mul (VGb l 1) (gbu F i h)) (gbu F), hvu, sum_range]
    --> ⊢ ∑ i, ∑ j, Cu a ↑i * Cu a ↑j * ∫ (x : Space), VG «GL» 1 x * GG (gpu ↑i) x * GG (gpu ↑j) x = ∑ i, ∑ j ∈ range 54, Cu a ↑i * Cu a j * Vu (↑i) j
    refine scg fun i => ?_; rw [sum_range]; refine scg fun j => congrArg _ ?_
    --> i j : Fin 54  ⊢ ∫ (x : Space), VG «GL» 1 x * GG (gpu ↑i) x * GG (gpu ↑j) x = Vu ↑i ↑j
    have q := GGi (v := fun t => gpu i t + gpu j t) (gqu F i.2 j.2)
    --> q : BI (GG fun t => gpu (↑i) t + gpu (↑j) t) ∧ ∫ (x : Space), GG (fun t => gpu (↑i) t + gpu (↑j) t) x = JJ fun t => gpu (↑i) t + gpu (↑j) t
    have r (a : ℕ) (k : Fin 44) := GGi (v := fun t => npu a k t + (gpu i t + gpu j t)) (add_pos_of_nonneg_of_pos (pL k k.2).2 (gqu F i.2 j.2))
    --> r : ∀ (a : ℕ) (k : Fin 44), BI (GG fun t => npu a (↑k) t + (gpu (↑i) t + gpu (↑j) t)) ∧ ∫ (x : Space), GG (fun t => npu a (↑k) t + (gpu (↑i) t + gpu (↑j) t)) x = JJ fun t => npu a (↑k) t + (gpu (↑i) t + gpu (↑j) t)
    have g a k y : GG (npu a k) y = _ := gal' (GLb k) (Ru a) y
    --> g : ∀ (a k : ℕ) (y : Space), GG (npu a k) y = ga (GLb k) (pt (Ru a)) y
    have i1 := BI.mul (BC.const GLz) q.1
    --> i1 : BI fun x => GLz * GG (fun t => gpu (↑i) t + gpu (↑j) t) x
    have i2 a (k : Fin 44) := BI.mul (BC.const (GLc k)) (r a k).1
    --> i2 : ∀ (a : ℕ) (k : Fin 44), BI fun x => GLc ↑k * GG (fun t => npu a (↑k) t + (gpu (↑i) t + gpu (↑j) t)) x
    have i3 a := BI.sum univ fun k _ => i2 a k
    --> i3 : ∀ (a : ℕ), BI fun x => ∑ i_1, GLc ↑i_1 * GG (fun t => npu a (↑i_1) t + (gpu (↑i) t + gpu (↑j) t)) x
    refine (icg fun y => ?_).trans ((isum univ fun a : Fin 7 => BI.mul (BC.const (ZZ a)) (i1.add (i3 a))).trans ?_)
    --> y : Space
    --> ⊢ VG «GL» 1 y * GG (gpu ↑i) y * GG (gpu ↑j) y = ∑ i_1, ZZ ↑i_1 * (GLz * GG (fun t => gpu (↑i) t + gpu (↑j) t) y + ∑ i_2, GLc ↑i_2 * GG (fun t => npu (↑i_1) (↑i_2) t + (gpu (↑i) t + gpu (↑j) t)) y)
    · simp only [VG, Numerics.GL, sum_range, GGm, g, sum_mul, mul_assoc, add_mul]; /-> ⊢ ∑ x, ZZ ↑x * (GLz * (GG (gpu ↑i) y * GG (gpu ↑j) y) + ∑ x_1, GLc ↑x_1 * (Real.exp (-(GLb ↑x_1 * ‖y - RN 1 ↑x‖ ^ 2)) * (GG (gpu ↑i) y * GG (gpu ↑j) y))) = ∑ x, ZZ ↑x * (GLz * (GG (gpu ↑i) y * GG (gpu ↑j) y) + ∑ x_1, GLc ↑x_1 * (ga (GLb ↑x_1) (pt (Ru ↑x)) y * (GG (gpu ↑i) y * GG (gpu ↑j) y))) -/ rfl
    --> ⊢ ∑ i_1, ∫ (x : Space), ZZ ↑i_1 * (GLz * GG (fun t => gpu (↑i) t + gpu (↑j) t) x + ∑ i_2, GLc ↑i_2 * GG (fun t => npu (↑i_1) (↑i_2) t + (gpu (↑i) t + gpu (↑j) t)) x) = Vu ↑i ↑j
    · rw [Vu, sum_range]; refine scg fun a => ?_
      --> a : Fin 7
      --> ⊢ ∫ (x : Space), ZZ ↑a * (… + ∑ i_1, GLc ↑i_1 * GG (fun t => npu (↑a) (↑i_1) t + (gpu (↑i) t + gpu (↑j) t)) x) = ZZ ↑a * (GLz * Su ↑i ↑j + ∑ k ∈ range 44, GLc k * I0 (npu (↑a) k 0 + (gpu (↑i) 0 + gpu (↑j) 0)) (npu (↑a) k 1 + (gpu (↑i) 1 + gpu (↑j) 1)) (npu (↑a) k 2 + (gpu (↑i) 2 + gpu (↑j) 2)) (npu (↑a) k 3 + (gpu (↑i) 3 + gpu (↑j) 3)) (npu (↑a) k 4 + (gpu (↑i) 4 + gpu (↑j) 4)))
      rw [integral_const_mul, iadd i1 (i3 a), isum _ (i2 a), sum_range]; simp only [integral_const_mul, q.2, (r _ _).2]; /-> ⊢ ZZ ↑a * ((GLz * JJ fun t => gpu (↑i) t + gpu (↑j) t) + ∑ x, GLc ↑x * JJ fun t => npu (↑a) (↑x) t + (gpu (↑i) t + gpu (↑j) t)) = ZZ ↑a * (GLz * Su ↑i ↑j + ∑ i_1, GLc ↑i_1 * I0 (npu (↑a) (↑i_1) 0 + (gpu (↑i) 0 + gpu (↑j) 0)) (npu (↑a) (↑i_1) 1 + (gpu (↑i) 1 + gpu (↑j) 1)) (npu (↑a) (↑i_1) 2 + (gpu (↑i) 2 + gpu (↑j) 2)) (npu (↑a) (↑i_1) 3 + (gpu (↑i) 3 + gpu (↑j) 3)) (npu (↑a) (↑i_1) 4 + (gpu (↑i) 4 + gpu (↑j) 4))) -/ rfl
  simp only [T, V, JK, eriu F fun j h => (pU j h).2, sum_range]

end
section
variable (F : Facts)
include F

def ScA (x : Space) := ∑ s : Fin 12, svA s * ga (seA s) (pt (scA s)) x
def VfA := VV 167 vcA vpA
def WnA (x : Space) := ∑ a : Fin 7, ZZ a * (1.02 * Vr (taA a) (roA a) (‖x - RN 0.4 a‖^2) + 0.01)
def WfA (x : Space) := LamA + WnA x - ScA x
def OmA (x : Space) := omA (‖x - RN 0.4 0‖^2)
lemma GuA : RU GA := RUs fun j h => ((F.2.2.2.2.2.2.2.2.2.1) j h).2
lemma ScbA : BC ScA := BC.sum _ fun s _ => (BC.const _).mul (gabc ((F.2.2.2.2.2.2.2.2.2.2.2.2.2.2.2.2.2.2.2.2.2.2.2.1) s s.2).2 _)
lemma trA (a : Fin 7) : 0 < taA a ∧ 0 < roA a := have h := (F.2.2.2.2.2.2.2.2.2.2.2.2.2.2.2.2.2.2.2.2.2.2.1).2.2 a a.2; ⟨h.1, lt_of_lt_of_le (by norm_num) h.2.1⟩
lemma WnbA : BC WnA := BC.sum _ fun a _ => (BC.const _).mul (((BC.const _).mul (bcVr (by fp) (fun _ => sq_nonneg _) (trA F a).1 (trA F a).2)).add (BC.const _))
lemma OmbA : BC OmA := (BC.const _).sub ((BC.const _).mul (gabc (by norm_num) _))
lemma VfeA (x) : VfA x = ScA x - LamA - VG GA 0.4 x := by
  rw [VfA, VV, ← sum_range fun j => vcA j * GG (vpA j) x, show 167 = 1 + (12 + 7 * 22) from rfl, sum_range_add, sum_range_add, sfl, sum_range_one, sum_range]
  --> ⊢ vcA 0 * GG (vpA 0) x + (∑ i, vcA (1 + ↑i) * GG (vpA (1 + ↑i)) x + ∑ i, ∑ j, vcA (1 + (12 + (↑i * 22 + ↑j))) * GG (vpA (1 + (12 + (↑i * 22 + ↑j)))) x) = ScA x - LamA - VG GA 0.4 x
  have a : vcA 0 * GG (vpA 0) x = -LamA - 12 * GAz := by simp [vcA, vpA, GGe]
  have b (s : Fin 12) : vcA (1+s) * GG (vpA (1+s)) x = svA s * ga (seA s) (pt (scA s)) x := by rw [← gal']; unfold vpA; /-> ⊢ vcA (1 + ↑s) * GG (fun t => if 1 + ↑s < 1 then 0 else if 1 + ↑s - 1 < 12 then lin (seA (1 + ↑s - 1)) (scA (1 + ↑s - 1) 0) (scA (1 + ↑s - 1) 1) (scA (1 + ↑s - 1) 2) t else lin (GAb ((1 + ↑s - 1 - 12) % 22)) (RA ((1 + ↑s - 1 - 12) / 22) 0) (RA ((1 + ↑s - 1 - 12) / 22) 1) (RA ((1 + ↑s - 1 - 12) / 22) 2) t) x = svA ↑s * GG (lin (seA ↑s) (scA (↑s) 0) (scA (↑s) 1) (scA (↑s) 2)) x -/ simp [vcA]
  have c (a : Fin 7) (j : Fin 22) : vcA (1+(12+(a*22+j))) * GG (vpA (1+(12+(a*22+j)))) x = -(ZZ a * (GAc j * ga (GAb j) (pt (RA a)) x)) := by
    rw [← gal']; unfold vpA; simp only [vcA, Nat.add_sub_cancel_left, add_lt_iff_neg_left, Nat.not_lt_zero, if_false, show (a.val*22+j)/22 = a by omega, show (a.val*22+j)%22 = j by omega]; /-> ⊢ -(ZZ ↑a * GAc ↑j) * GG (fun t => lin (GAb ↑j) (RA (↑a) 0) (RA (↑a) 1) (RA (↑a) 2) t) x = -(ZZ ↑a * (GAc ↑j * GG (lin (GAb ↑j) (RA (↑a) 0) (RA (↑a) 1) (RA (↑a) 2)) x)) -/ ring
  simp only [a, b, c, ScA, VG, GA, mul_add, sum_add_distrib, ← sum_mul, ZZs, sum_neg_distrib, mul_sum, sum_range, ga, show ∀ a, pt (RA a) = RN 0.4 a from fun _ => rfl]; /-> ⊢ -LamA - 12 * GAz + (∑ i, svA ↑i * Real.exp (-(seA ↑i * ‖x - pt (scA ↑i)‖ ^ 2)) + -∑ x_1, ∑ x_2, ZZ ↑x_1 * (GAc ↑x_2 * Real.exp (-(GAb ↑x_2 * ‖x - RN 0.4 ↑x_1‖ ^ 2)))) = ∑ i, svA ↑i * Real.exp (-(seA ↑i * ‖x - pt (scA ↑i)‖ ^ 2)) - LamA - (12 * GAz + ∑ x_1, ∑ i, ZZ ↑x_1 * (GAc ↑i * Real.exp (-(GAb ↑i * ‖x - RN 0.4 ↑x_1‖ ^ 2)))) -/ ring
lemma VfbA : BC VfA := by rw [funext (VfeA F)]; /-> ⊢ BC fun x => ScA x - LamA - VG GA 0.4 x -/ exact ((ScbA F).sub (BC.const _)).sub (VGb (GuA F) _)
lemma vp0A (j) (h : j < 167) : 0 ≤ vpA j 3 := by
  unfold vpA; split_ifs with a b
  --> a : j < 1  ⊢ 0 ≤ 0
  exacts [le_rfl, ((F.2.2.2.2.2.2.2.2.2.2.2.2.2.2.2.2.2.2.2.2.2.2.2.1) _ b).2, ((F.2.2.2.2.2.2.2.2.2.1) _ (Nat.mod_lt _ (by norm_num))).2]
lemma om0A {s} (h : 0 ≤ s) : 0 < omA s := by
  have a := (F.2.2.2.2.2.2.2.2.2.2.2.2.2.2.2.2.2.2.2.2.2.2.1)
  --> a : 0 < o1A ∧ o1A < o0A ∧ ∀ a < 7, 0 < taA a ∧ 1e-8 ≤ roA a ∧ ∀ k < 3, |RA a k| ≤ 3
  have := mul_le_of_le_one_right a.1.le (Real.exp_le_one_iff.2 (show -(0.004*s) ≤ 0 by linarith))
  --> this : o1A * Real.exp (-(4e-3 * s)) ≤ o1A
  rw [omA]; /-> ⊢ 0 < o0A - o1A * Real.exp (-(4e-3 * s)) -/ linarith [a.2.1]
lemma om1A {s t} (h : 0 ≤ s) (l : s ≤ t) : 1/omA t ≤ 1/omA s := one_div_le_one_div_of_le (om0A F h) (by have := (F.2.2.2.2.2.2.2.2.2.2.2.2.2.2.2.2.2.2.2.2.2.2.1).1; unfold omA; /-> this : 0 < o1A  ⊢ o0A - o1A * Real.exp (-(4e-3 * s)) ≤ o0A - o1A * Real.exp (-(4e-3 * t)) -/ gcongr)
lemma WnlA {x} (s : ℕ → ℝ) (h : ∀ a : Fin 7, 0 ≤ s a ∧ s a ≤ ‖x - RN 0.4 a‖^2) : WnA x ≤ ∑ a ∈ range 7, ZZ a * (1.02 * Vr (taA a) (roA a) (s a) + 0.01) := by
  rw [sum_range]; /-> ⊢ WnA x ≤ ∑ i, ZZ ↑i * (1.02 * Vr (taA ↑i) (roA ↑i) (s ↑i) + 1e-2) -/ exact sum_le_sum fun a _ => mul_le_mul_of_nonneg_left (by linarith [Vr_anti (trA F a).1 (trA F a).2 (h a).1 (h a).2]) (ZZ0 _)
lemma dblA {x a b c d e f} (h : In x a b c d e f) : 1/OmA x ≤ dbA a b c d e f := om1A F (by unfold dlo; positivity) (h.lo (RA 0))
lemma bblA {x w v} (w0 : 0 ≤ w) (n) : ∀ {a b c d e f}, bbA n w v a b c d e f = 0 → In x a b c d e f → WfA x + w * (1/OmA x) ≤ v := by
  induction n with
  --> ⊢ ∀ {a b c d e f : ℝ}, bbA 0 w v a b c d e f = 0 → In x a b c d e f → WfA x + w * (1 / OmA x) ≤ v
  | zero => intro a b c d e f h; rw [bbA] at h; /-> a b c d e f : ℝ;  h : (if 0 = 0 then 1 else if nbA a b c d e f + w * dbA a b c d e f < v then 0 else ∑ j ∈ range 8, bbA (0 - 1) w v (spA a b (j % 2)) (spA a b (j % 2 + 1)) (spA c d (j / 2 % 2)) (spA c d (j / 2 % 2 + 1)) (spA e f (j / 4)) (spA e f (j / 4 + 1))) = 0 -/ simp at h
  | succ n ih =>
    --> ih : ∀ {a b c d e f : ℝ}, bbA n w v a b c d e f = 0 → In x a b c d e f → WfA x + w * (1 / OmA x) ≤ v
    --> ⊢ ∀ {a b c d e f : ℝ}, bbA (n + 1) w v a b c d e f = 0 → In x a b c d e f → WfA x + w * (1 / OmA x) ≤ v
    intro a b c d e f h I; rw [bbA, if_neg (by omega)] at h; split_ifs at h with k
    --> a b c d e f : ℝ;  I : In x a b c d e f;  k : nbA a b c d e f + w * dbA a b c d e f < v;  h : 0 = 0
    · refine le_trans (add_le_add (sub_le_sub (add_le_add le_rfl (WnlA F _ fun j => ⟨by unfold dlo; positivity, I.lo (RA j)⟩)) ?_) (mul_le_mul_of_nonneg_left (dblA F I) w0)) k.le
      --> ⊢ ∑ i ∈ range 12, svA i * Real.exp (-(seA i * (dhi a b (scA i 0) + dhi c d (scA i 1) + dhi e f (scA i 2)))) ≤ ScA x
      rw [sum_range]; refine sum_le_sum fun s _ => ?_
      --> s : Fin 12;  x✝ : s ∈ univ
      --> ⊢ svA ↑s * Real.exp (-(seA ↑s * (dhi a b (scA (↑s) 0) + dhi c d (scA (↑s) 1) + dhi e f (scA (↑s) 2)))) ≤ svA ↑s * ga (seA ↑s) (pt (scA ↑s)) x
      obtain ⟨p, q⟩ := (F.2.2.2.2.2.2.2.2.2.2.2.2.2.2.2.2.2.2.2.2.2.2.2.1) s s.2
      --> p : 0 ≤ svA ↑s;  q : 0 ≤ seA ↑s
      unfold ga; gcongr; /-> ⊢ ‖x - pt (scA ↑s)‖ ^ 2 ≤ dhi a b (scA (↑s) 0) + dhi c d (scA (↑s) 1) + dhi e f (scA (↑s) 2) -/ exact I.hi _
    --> a b c d e f : ℝ;  I : In x a b c d e f;  k : ¬nbA a b c d e f + w * dbA a b c d e f < v
    --> h : ∑ j ∈ range 8, bbA (n + 1 - 1) w v (spA a b (j % 2)) (spA a b (j % 2 + 1)) (spA c d (j / 2 % 2)) (spA c d (j / 2 % 2 + 1)) (spA e f (j / 4)) (spA e f (j / 4 + 1)) = 0
    obtain ⟨i, i2, hi⟩ := half I.1; obtain ⟨j, j2, hj⟩ := half I.2.1; obtain ⟨k, k2, hk⟩ := half I.2.2
    --> i : ℕ;  i2 : i < 2;  hi : x.ofLp 0 ∈ Set.Icc (a + (b - a) * ↑i / 2) (a + (b - a) * ↑(i + 1) / 2)
    --> j : ℕ;  j2 : j < 2;  hj : x.ofLp 1 ∈ Set.Icc (c + (d - c) * ↑j / 2) (c + (d - c) * ↑(j + 1) / 2)
    --> k : ℕ;  k2 : k < 2;  hk : x.ofLp 2 ∈ Set.Icc (e + (f - e) * ↑k / 2) (e + (f - e) * ↑(k + 1) / 2)
    obtain ⟨m, m8, rfl, rfl, rfl⟩ : ∃ m < 8, m%2 = i ∧ m/2%2 = j ∧ m/4 = k := ⟨i+2*j+4*k, by omega⟩
    exact ih (sum_eq_zero_iff.1 h m (mem_range.2 m8)) ⟨hi, hj, hk⟩
lemma dglA {c} (h : c < 4608) (k : Fin 3) : dgA c k < nsA k := by fin_cases k <;> simp [dgA, nsA] <;> omega
lemma ltA (c) (h : c < 4608) (k : Fin 3) : loA c k < hiA c k := (F.2.2.2.2.2.2.2.2.2.2.2.2.2.2.2.2.2.2.2.2.2.2.2.2.1) k k.2 _ (Nat.succ_lt_succ (dglA F h k)) _ (Nat.lt_succ_self _)
lemma outA (x) (h : ∀ c < 4608, x ∉ Bx (loA c) (hiA c)) : WfA x + 1/OmA x ≤ 0 := by
  by_cases! b : ∃ k, 64 < |x k|
  --> b : ∃ k, 64 < |x.ofLp k|
  · obtain ⟨k, hk⟩ := b
    --> k : Fin 3;  hk : 64 < |x.ofLp k|
    have D (a : Fin 7) : 3721 ≤ ‖x - RN 0.4 a‖^2 := by
      have p := ((F.2.2.2.2.2.2.2.2.2.2.2.2.2.2.2.2.2.2.2.2.2.2.1).2.2 a a.2).2.2 k k.2
      --> p : |RA ↑a ↑k| ≤ 3
      have q : |x k - RA a k| ≤ ‖x - RN 0.4 a‖ := PiLp.norm_apply_le (x - RN 0.4 a) k
      have : 61 ≤ ‖x - RN 0.4 a‖ := by linarith [abs_sub_abs_le_abs_sub (x k) (RA a k)]
      nlinarith
    have h1 := WnlA F (fun _ => 3721) fun a => ⟨by norm_num, D a⟩
    --> h1 : WnA x ≤ ∑ a ∈ range 7, ZZ a * (1.02 * Vr (taA a) (roA a) 3721 + 1e-2)
    have h2 : 1/OmA x ≤ _ := om1A F (by norm_num) (D 0)
    --> h2 : 1 / OmA x ≤ 1 / omA 3721
    have h3 : 0 ≤ ScA x := sum_nonneg fun s _ => mul_nonneg ((F.2.2.2.2.2.2.2.2.2.2.2.2.2.2.2.2.2.2.2.2.2.2.2.1) s s.2).1 (Real.exp_pos _).le
    have := (F.2.2.2.2.2.2.2.2.2.2.2.2.2.2.2.2.2.2.2.2.2.2.2.2.2.2.2.2.2.1); rw [WfA]; /-> this : LamA + ∑ j ∈ range 7, ZZ j * (1.02 * Vr (taA j) (roA j) 3721 + 1e-2) + 1 / omA 3721 ≤ 0  ⊢ LamA + WnA x - ScA x + 1 / OmA x ≤ 0 -/ linarith
  --> b : ∀ (k : Fin 3), |x.ofLp k| ≤ 64
  by_contra n
  --> n : ¬WfA x + 1 / OmA x ≤ 0  ⊢ False
  have K s (hs : s < 2) (k : Fin 3) (H : ∀ l : Fin 3, x l ∈ Set.Icc (olA s k l) (ohA s k l)) : False :=
    n (by simpa only [one_mul] using bblA F zero_le_one _ ((F.2.2.2.2.2.2.2.2.2.2.2.2.2.2.2.2.2.2.2.2.2.2.2.2.2.2.2.2.1) s hs k k.2) ⟨H 0, H 1, H 2⟩)
  have L (k : Fin 3) : ∃ i < nsA k, gxA k i ≤ x k ∧ x k < gxA k (i+1) :=
    (locate (gxA k) (le_of_not_ge fun a => K 0 (by omega) k fun l => by by_cases e : l = k <;> simp [olA, ohA, Fin.val_inj, e, a, abs_le.1 (b _)]) _).resolve_left
      fun a => K 1 (by omega) k fun l => by by_cases e : l = k <;> simp [olA, ohA, Fin.val_inj, e, a, abs_le.1 (b _)]
  choose i a e using L
  --> i : Fin 3 → ℕ;  a : ∀ (k : Fin 3), i k < nsA ↑k
  --> e : ∀ (k : Fin 3), gxA (↑k) (i k) ≤ x.ofLp k ∧ x.ofLp k < gxA (↑k) (i k + 1)
  have a0 : i 0 < 16 := a 0; have a1 : i 1 < 16 := a 1; have a2 : i 2 < 18 := a 2
  refine h (i 0*288+i 1*18+i 2) (by omega) fun k => ?_
  --> k : Fin 3
  --> ⊢ x.ofLp k ∈ Set.Ico (loA (i 0 * 288 + i 1 * 18 + i 2) ↑k) (hiA (i 0 * 288 + i 1 * 18 + i 2) ↑k)
  rw [loA, hiA, show dgA (i 0*288+i 1*18+i 2) k = i k by unfold dgA; fin_cases k <;> dsimp <;> omega]; /-> ⊢ x.ofLp k ∈ Set.Ico (gxA (↑k) (i k)) (gxA (↑k) (i k + 1)) -/ exact e k
lemma latA (r u d) (ok : Ok ee u d) (br : BI r) : LatB 4608 loA hiA LaA volA OmA r u ≤ (∫ x, (kaA * ∑ k, d k x^2 + VfA x * u x^2)) + 2 * (∫ x, r x * u x) + ∫ x, OmA x * r x * r x := by
  have b1 := WnbA F; have b2 := ScbA F; have b3 := OmbA F; have b4 := VGb (GuA F) 0.4; have b5 := ok.1; have b6 := ok.2.1
  --> b1 : BC WnA;  b2 : BC ScA;  b3 : BC OmA;  b4 : BC (VG GA 0.4);  b5 : BI u
  --> b6 : ∀ (k : Fin 3), BI (d k)
  rw [show LaA = LA 4608 nxA ggA volA VcA by ext i j; /-> i j : ℕ  ⊢ LaA i j = LA 4608 nxA ggA volA VcA i j -/ simp only [LaA, LA, diA]]
  --> ⊢ LatB 4608 loA hiA (LA 4608 nxA ggA volA VcA) volA OmA r u ≤ …
  refine (lattice (nx := nxA) (W := WfA) (dc := dcA) ok (((BC.const _).add b1).sub b2) b3 br (ltA F) (fun _ => rfl) (fun _ _ => rfl) (F.2.2.2.2.2.2.2.2.2.2.2.2.2.2.2.2.2.2.2.2.2.2.2.2.2.1) (fun _ => om0A F (sq_nonneg _)) (fun k c => Nat.mod_lt _ (by norm_num)) (fun k c _ e _ => by unfold nxA; /-> k c : ℕ;  x✝¹ : c < 4608;  e : ℕ;  x✝ : e < 4608  ⊢ (c + if k = 0 then 288 else if k = 1 then 18 else 1) % 4608 = (e + if k = 0 then 288 else if k = 1 then 18 else 1) % 4608 → c = e -/ omega)
    (fun c hc e he x a b => ?_) (outA F) (fun c hc x a => ?_) fun c hc k => ?_).trans ?_
  --> c : ℕ;  hc : c < 4608;  e : ℕ;  he : e < 4608;  x : Space;  a : x ∈ Bx (loA c) (hiA c)
  --> b : x ∈ Bx (loA e) (hiA e)  ⊢ c = e
  · have K c e (hc : c < 4608) (a : x ∈ Bx (loA c) (hiA c)) (b : x ∈ Bx (loA e) (hiA e)) (k : Fin 3) : dgA c k ≤ dgA e k := by
      have l : gxA k (dgA c k) < gxA k (dgA e k + 1) := (a k).1.trans_lt (b k).2
      by_contra! z
      --> z : dgA e ↑k < dgA c ↑k  ⊢ False
      rcases (Nat.succ_le_of_lt z).eq_or_lt with z | z
      --> z : (dgA e ↑k).succ = dgA c ↑k
      · rw [← z] at l; /-> l : gxA (↑k) (dgA e ↑k).succ < gxA (↑k) (dgA e ↑k + 1) -/ exact l.false
      --> z : (dgA e ↑k).succ < dgA c ↑k
      · exact l.asymm ((F.2.2.2.2.2.2.2.2.2.2.2.2.2.2.2.2.2.2.2.2.2.2.2.2.1) k k.2 _ (Nat.lt_succ_of_lt (dglA F hc k)) _ z)
    have K k := (K c e hc a b k).antisymm (K e c he b a k)
    --> K : ∀ (k : Fin 3), dgA c ↑k = dgA e ↑k
    have := K 0; have := K 1; have := K 2; clear K; simp [dgA] at *; /-> K : ∀ (c e : ℕ), c < 4608 → x ∈ Bx (loA c) (hiA c) → x ∈ Bx (loA e) (hiA e) → ∀ (k : Fin 3), (if k = 0 then c / 288 else if ↑k = 1 then c / 18 % 16 else c % 18) ≤ if k = 0 then e / 288 else if ↑k = 1 then e / 18 % 16 else e % 18;  this✝¹ : c / 288 = e / 288;  this✝ : c / 18 % 16 = e / 18 % 16;  this : c % 18 = e % 18 -/ omega
  --> c : ℕ;  hc : c < 4608;  x : Space;  a : x ∈ Bx (loA c) (hiA c)
  --> ⊢ WfA x ≤ VcA c ∧ 0 < OmA x ∧ 1 / OmA x ≤ dcA c
  · have J k := Set.Ico_subset_Icc_self (a k)
    --> J : ∀ (k : Fin 3), x.ofLp k ∈ Set.Icc (loA c ↑k) (hiA c ↑k)
    have I : In x (loA c 0) (hiA c 0) (loA c 1) (hiA c 1) (loA c 2) (hiA c 2) := ⟨J 0, J 1, J 2⟩
    exact ⟨by simpa using bblA F le_rfl _ ((F.2.2.2.2.2.2.2.2.2.2.2.2.2.2.2.2.2.2.2.2.2.2.2.2.2.2.2.1) c hc) I, om0A F (sq_nonneg _), dblA F I⟩
  --> c : ℕ;  hc : c < 4608;  k : Fin 3  ⊢ (long)
  · exact ((F.2.2.2.2.2.2.2.2.2.2.2.2.2.2.2.2.2.2.2.2.2.2.2.2.2.2.1) c hc k k.2).imp id fun ⟨a, b, e⟩ => ⟨a, by simp [loA, hiA, b k k.2], fun i n => by simp [loA, hiA, b i i.2, Fin.val_inj, n], e⟩
  --> ⊢ ∫ (x : Space), k0A * ∑ k, d k x ^ 2 - WfA x * u x ^ 2 + 2 * (r x * u x) + OmA x * r x * r x ≤ …
  have := rough (ta := taA) (ro := roA) ok (GuA F) (rlow (F.2.2.2.2.2.2.2.2.2.1) (by norm_num) (F.2.2.2.2.2.2.2.2.2.2.2.1)) 0.4 fun a => ((F.2.2.2.2.2.2.2.2.2.2.2.2.2.2.2.2.2.2.2.2.2.2.1).2.2 a a.2).imp id And.left
  --> this : ∫ (x : Space), VG GA 0.4 x * u x ^ 2 ≤ ((1.02 * ∑ a, ZZ ↑a * taA ↑a) / 2 * ∑ k, ∫ (x : Space), d k x ^ 2) + ∫ (x : Space), (∑ a, ZZ ↑a * (1.02 * Vr (taA ↑a) (roA ↑a) (‖x - RN 0.4 ↑a‖ ^ 2) + 1e-2)) * u x ^ 2
  simp only [← WnA.eq_1] at this
  --> this : … ≤ … + ∫ (x : Space), WnA x * u x ^ 2
  simp only [VfeA F, WfA, sub_mul, add_mul]; ilin; rw [k0A, sum_range]; linarith
def WoA (o : ℕ) := GG fun t => o * opA t
def ApA (i : ℕ) := AG kaA VfA (gpA i)
def RfA (k : ℕ) (x : Space) := comb 190 (XA k) ApA x + orbA (YA k) x
lemma WoeA (o : ℕ) : WoA o = ga (o*0.004) (pt (RA 0)) := by ext x; rw [← gal']; simp [WoA, GGe, opA, lin]; /-> x : Space  ⊢ (long) -/ ring
lemma WobA (o) : BC (WoA o) := by rw [WoeA F]; /-> ⊢ BC (ga (↑o * 4e-3) (pt (RA 0))) -/ exact gabc (by positivity) _
lemma Wo0A (x) : WoA 0 x = 1 := by simp [WoA, GG0]
lemma OmeA (x) : OmA x = o0A * WoA 0 x - o1A * WoA 1 x := by rw [Wo0A F, WoeA F, Nat.cast_one, one_mul, mul_one]; /-> ⊢ OmA x = o0A - o1A * ga 4e-3 (pt (RA 0)) x -/ rfl
lemma AptA (i) (h : i < 190) : Tl kaA VfA (GG (gpA i)) (dG (gpA i)) (ApA i) := AGt _ (VfbA F) (gp0A F h)
lemma ApbA (i) (h : i < 190) : BI (ApA i) := (AptA F i h).2.1
lemma gnA (i) (h : i < 190) : BI (GG (gpA i)) := (AptA F i h).1.1
lemma RfbA (k) : BI (RfA k) := (combb (ApbA F) _).add (orbbA F _)
lemma wp0A (o) {i} (h : i < 190) : 0 < wpA o i 3 := add_pos_of_nonneg_of_pos (by rw [opA, lin0]; positivity) (gp0A F h)
lemma wpeA (o i x) : GG (wpA o i) x = WoA o x * GG (gpA i) x := GGm _ _ _
lemma qp0A (o) {i j} (h : i < 190) (k : j < 190) : 0 < qpA o i j 3 := add_pos (wp0A F o h) (gp0A F k)
lemma qpeA (o i j x) : GG (qpA o i j) x = WoA o x * GG (gpA i) x * GG (gpA j) x := by rw [← wpeA F]; /-> ⊢ GG (qpA o i j) x = GG (wpA o i) x * GG (gpA j) x -/ exact GGm _ _ _
lemma iSA (o) {i j} (h : i < 190) (k : j < 190) : ∫ x, GG (gpA i) x * (WoA o x * GG (gpA j) x) = SWA o i j :=
  (icg fun x => by rw [qpeA F]; ring).trans (GGi (qp0A F o h k)).2
lemma iAgA (o) {i j} (h : i < 190) (k : j < 190) : ∫ x, ApA i x * (WoA o x * GG (gpA j) x) = AWA o i j := iAG (vp0A F) (qp0A F o h k) (qpeA F o i j)
lemma IVeA (x y z p c) : IVVA x y z p c = ∑ j ∈ range 167, ∑ k ∈ range (j+1), ccA j k * I0 (x + vvA j k 0) (y + vvA j k 1) (z + vvA j k 2) (p + vvA j k 3) (c + vvA j k 4) := by
  have e j : vpA (csA j) 3 = vpA j 3 := by
    simp only [vpA, lin0]
    --> ⊢ (if csA j < 1 then 0 else if csA j - 1 < 12 then seA (csA j - 1) else GAb ((csA j - 1 - 12) % 22)) = if j < 1 then 0 else if j - 1 < 12 then seA (j - 1) else GAb ((j - 1 - 12) % 22)
    by_cases h : j < 13
    --> h : j < 13
    · rw [csA, if_pos h]
    --> h : ¬j < 13
    rw [show csA j = 13 + (j-13) % 22 from if_neg h, if_neg (by omega), if_neg (by omega), if_neg (by omega), if_neg (by omega)]; /-> ⊢ GAb ((13 + (j - 13) % 22 - 1 - 12) % 22) = GAb ((j - 1 - 12) % 22) -/ exact congrArg _ (by omega)
  simp only [IVVA, e, mul_sum]; refine scg fun j => scg fun k => ?_
  --> j k : ℕ
  --> ⊢ Real.exp (-c) * (c2A j k * p32 (PI * (1 / (p + (vpA j 3 + vpA k 3)))) * Real.exp (((x * x + y * y + z * z) / 2 + 2 * (x * vpA j 0 + y * vpA j 1 + z * vpA j 2) + ((x * x + y * y + z * z) / 2 + 2 * (x * vpA k 0 + y * vpA k 1 + z * vpA k 2)) + n2A j k) * (1 / (p + (vpA j 3 + vpA k 3))))) = …
  have t (a b c d u v : ℝ) (h : d = a+b+c) : Real.exp a * (u * Real.exp b * v * Real.exp c) = u * (v * Real.exp d) := by rw [h, Real.exp_add, Real.exp_add]; /-> ⊢ Real.exp a * (u * Real.exp b * v * Real.exp c) = u * (v * (Real.exp a * Real.exp b * Real.exp c)) -/ ring
  simp only [c2A, n2A, I0, vvA, mul_one_div]; exact t _ _ _ _ _ _ (by ring)
lemma iRA (o) {i j} (h : i < 190) (k : j < 190) : ∫ x, ApA i x * (WoA o x * ApA j x) = RWA o i j := by
  have q := qp0A F o h k
  --> q : 0 < qpA o i j 3
  have s : qpA o j i = qpA o i j := by ext t; simp only [qpA, wpA]; /-> t : ℕ  ⊢ ↑o * opA t + gpA j t + gpA i t = ↑o * opA t + gpA i t + gpA j t -/ ring
  have m : qpA o (max i j) (min i j) = qpA o i j := by rcases le_total i j with h | h <;> simp [h, s]
  refine (iAA (vp0A F) q (qpeA F o i j) (gp0A F h) (gp0A F k) (WobA F o)).trans ?_
  --> ⊢ (kaA ^ 2 * ∫ (x : Space), Lp3 (gpA i) x * Lp3 (gpA j) x * GG (qpA o i j) x) + kaA * ((∫ (x : Space), Lp3 (gpA i) x * GG (qpA o i j) x * VV 167 vcA vpA x) + ∫ (x : Space), Lp3 (gpA j) x * GG (qpA o i j) x * VV 167 vcA vpA x) + ∫ (x : Space), VV 167 vcA vpA x * GG (qpA o i j) x * VV 167 vcA vpA x = RWA o i j
  rw [GGll q, (iLV (vp0A F) q _).2, (iLV (vp0A F) q _).2, (iVV (vp0A F) q).2, RWA, VVA, if_neg (by omega)]
  simp only [mlA, TVA, SWA, IVeA F, JJ, ccA, vvA, s, m]
lemma RfiA (k) {g} (b : BC g) : ∫ x, RfA k x * g x = ∑ i : Fin 190, XA k i * (∫ x, ApA i x * g x) + ∑ i : Fin 52, YA k i * ∫ x, GG (gpA i) x * g x := by
  simp only [RfA, add_mul]; /-> ⊢ ∫ (x : Space), comb 190 (XA k) ApA x * g x + orbA (YA k) x * g x = … -/ rw [iadd ((combb (ApbA F) _).mul' b) ((orbbA F _).mul' b), orbA, combi (ApbA F) b, combi (gbA F) b]
lemma ihgA (o k) {j} (h : j < 190) : ∫ x, RfA k x * (WoA o x * GG (gpA j) x) = hgA o k j := by
  rw [RfiA F k ((WobA F o).mul (gnA F j h).1), hgA, sum_range, sum_range]
  --> ⊢ (∑ i, XA k ↑i * ∫ (x : Space), ApA (↑i) x * (WoA o x * GG (gpA j) x)) + ∑ i, YA k ↑i * ∫ (x : Space), GG (gpA ↑i) x * (WoA o x * GG (gpA j) x) = ∑ i, XA k ↑i * AWA o (↑i) j + ∑ i, YA k ↑i * SWA o (↑i) j
  exact congrArg₂ _ (scg fun i => by rw [iAgA F o i.2 h]) (scg fun i => by rw [iSA F o (by omega) h])
lemma irrA (o k l) : ∫ x, RfA l x * (WoA o x * RfA k x) = rrA o k l := by
  rw [RfiA F l ((WobA F o).mul (RfbA F k).1), rrA, sum_range, sum_range]
  --> ⊢ (∑ i, XA l ↑i * ∫ (x : Space), ApA (↑i) x * (WoA o x * RfA k x)) + ∑ i, YA l ↑i * ∫ (x : Space), GG (gpA ↑i) x * (WoA o x * RfA k x) = ∑ i, XA l ↑i * haA o k ↑i + ∑ i, YA l ↑i * hgA o k ↑i
  have s (f g : Space → ℝ) : ∫ x, f x * (WoA o x * g x) = ∫ x, g x * (WoA o x * f x) := icg fun _ => by ring
  refine congrArg₂ _ (scg fun j => congrArg _ ?_) (scg fun j => by rw [s, ihgA F o k (by omega)])
  --> j : Fin 190  ⊢ ∫ (x : Space), ApA (↑j) x * (WoA o x * RfA k x) = haA o k ↑j
  rw [s, RfiA F k ((WobA F o).mul (ApbA F j j.2).1), haA, sum_range, sum_range]
  --> ⊢ (∑ i, XA k ↑i * ∫ (x : Space), ApA (↑i) x * (WoA o x * ApA (↑j) x)) + ∑ i, YA k ↑i * ∫ (x : Space), GG (gpA ↑i) x * (WoA o x * ApA (↑j) x) = ∑ i, XA k ↑i * RWA o ↑i ↑j + ∑ i, YA k ↑i * AWA o ↑j ↑i
  exact congrArg₂ _ (scg fun i => by rw [iRA F o i.2 j.2]) (scg fun i => by rw [s, iAgA F o j.2 (by omega)])
lemma icgA (o) (c : Fin 4608) {i} (h : i < 190) : ∫ x, GG (gpA i) x * WoA o x ∂cm (loA c) (hiA c) = cgA o c i :=
  (icg fun x => by rw [wpeA F]; ring).trans (cGG (ltA F c c.2) (wp0A F o h))
lemma irbA (o k) (c : Fin 4608) : ∫ x, RfA k x * WoA o x ∂cm (loA c) (hiA c) = rbA o k c := by
  have b := WobA F o
  --> b : BC (WoA o)
  simp only [RfA, add_mul]; rw [gadd ((combb (ApbA F) _).mul' b).cont ((orbbA F _).mul' b).cont, orbA, combg _ (ApbA F) b.1, combg _ (gbA F) b.1, rbA, sum_range, sum_range]
  --> ⊢ ∑ i, XA k ↑i * ∫ (x : Space), ApA (↑i) x * WoA o x ∂cm (loA ↑c) (hiA ↑c) + ∑ i, YA k ↑i * ∫ (x : Space), GG (gpA ↑i) x * WoA o x ∂cm (loA ↑c) (hiA ↑c) = ∑ i, XA k ↑i * crA o ↑c ↑i + ∑ i, YA k ↑i * cgA o ↑c ↑i
  refine congrArg₂ _ (scg fun i => congrArg _ ((cAG (vp0A F) (wp0A F o i.2) (ltA F c c.2) (wpeA F o i)).trans ?_)) (scg fun i => by rw [icgA F o c (by omega)])
  --> i : Fin 190
  --> ⊢ kaA * ∫ (x : Space), Lp3 (gpA ↑i) x * GG (wpA o ↑i) x ∂cm (loA ↑c) (hiA ↑c) + ∑ j ∈ range 167, vcA j * Real.exp (-(wpA o (↑i) 4 + vpA j 4)) * (ca (wpA o (↑i) 3 + vpA j 3) (wpA o (↑i) 0 + vpA j 0) (loA (↑c) 0) (hiA (↑c) 0) * ca (wpA o (↑i) 3 + vpA j 3) (wpA o (↑i) 1 + vpA j 1) (loA (↑c) 1) (hiA (↑c) 1) * ca (wpA o (↑i) 3 + vpA j 3) (wpA o (↑i) 2 + vpA j 2) (loA (↑c) 2) (hiA (↑c) 2)) = crA o ↑c ↑i
  rw [cGL (ltA F c c.2) (wp0A F o i.2)]; /-> ⊢ kaA * (Real.exp (-wpA o (↑i) 4) * ∑ j ∈ range 3, ∏ k ∈ range 3, if k = j then cl (wpA o (↑i) 3) (wpA o (↑i) k) (gpA (↑i) 3) (gpA (↑i) k) (loA (↑c) k) (hiA (↑c) k) else ca (wpA o (↑i) 3) (wpA o (↑i) k) (loA (↑c) k) (hiA (↑c) k)) + … = crA o ↑c ↑i -/ simp only [crA, f0A, f1A, f2A, f3A, loA, hiA]
lemma oneA (u d) (ok : Ok ee u d) : Qf (fun a b : Fin 20 => KA a b) (fun i => ∫ x, orbA (CA i) x * u x) ≤ ∫ x, (kaA * ∑ k, d k x^2 + VfA x * u x^2) := by
  have b1 := WobA F; have b2 := RfbA F
  --> b1 : ∀ (o : ℕ), BC (WoA o);  b2 : ∀ (k : ℕ), BI (RfA k)
  refine onebody (s := fun k => orbA (YA k)) (rw := rwA) (ov := ovA) ok (VfbA F) (OmbA F) (fun k => combt (VfbA F) (AptA F) (XA k)) (fun k => orbbA F _) (latA F)
    (blocks (N := 4608) (m := 111) (M := 20) (L := LaA) (rb := rbA 0) (CC := CCA) (la := laA) (K := KA) (Lz := LzA) (Ly := LyA) (ph := phA) (vol := volA) (Pn := PnA) (Q := QA) (fun _ _ => by rw [PnA]) (fun _ _ => by rw [QA]) (F.2.2.2.2.2.2.2.2.2.2.2.2.2.2.2.2.2.2.2.2.2.2.2.2.2.2.2.2.2.2.1)) (fun k c => ?_) (fun k c => ?_) (fun k c => ?_) (fun c => ?_) (fun k => ?_) fun k l => ?_
  --> k : ℕ;  c : Fin 4608
  --> ⊢ ∫ (x : Space), comb 190 (XA k) (fun i => GG (gpA i)) x ∂cm (loA ↑c) (hiA ↑c) = phA k ↑c
  · have := combg (cm (loA c) (hiA c)) (gnA F) (b1 0).1 (XA k)
    --> this : ∫ (x : Space), comb 190 (XA k) (fun i => GG (gpA i)) x * WoA 0 x ∂cm (loA ↑c) (hiA ↑c) = ∑ i, XA k ↑i * ∫ (x : Space), GG (gpA ↑i) x * WoA 0 x ∂cm (loA ↑c) (hiA ↑c)
    simp only [icgA F 0 c (Fin.isLt _)] at this; /-> this : … = ∑ x, XA k ↑x * cgA 0 ↑c ↑x -/ simpa only [Wo0A F, mul_one, phA, sum_range] using this
  --> k : ℕ;  c : Fin 4608
  --> ⊢ ∫ (x : Space), comb 190 (XA k) ApA x + orbA (YA k) x ∂cm (loA ↑c) (hiA ↑c) = rbA 0 k ↑c
  · simpa only [Wo0A F, mul_one, RfA] using irbA F 0 k c
  --> k : ℕ;  c : Fin 4608
  --> ⊢ ∫ (x : Space), OmA x * (comb 190 (XA k) ApA x + orbA (YA k) x) ∂cm (loA ↑c) (hiA ↑c) = rwA k ↑c
  · simp only [← RfA.eq_1, OmeA F, sub_mul, mul_assoc, mul_comm (WoA _ _)]; glin; /-> ⊢ o0A * ∫ (a : Space), RfA k a * WoA 0 a ∂cm (loA ↑c) (hiA ↑c) - o1A * ∫ (a : Space), RfA k a * WoA 1 a ∂cm (loA ↑c) (hiA ↑c) = rwA k ↑c -/ simp only [irbA F, rwA]
  --> c : Fin 4608  ⊢ ∫ (x : Space), OmA x ∂cm (loA ↑c) (hiA ↑c) = ovA ↑c
  · simp only [OmeA F, Wo0A F, mul_one]; glin; simp only [WoA, Nat.cast_one, one_mul]; /-> ⊢ o0A - o1A * ∫ (a : Space), GG (fun t => opA t) a ∂cm (loA ↑c) (hiA ↑c) = ovA ↑c -/ rw [cGG (ltA F c c.2) (by rw [opA, lin0]; norm_num), ovA]
  --> k : ℕ  ⊢ ∫ (x : Space), orbA (YA k) x * u x = ∑ a, laA k ↑a * ∫ (x : Space), orbA (CA ↑a) x * u x
  · rw [← combi (f := fun a => orbA (CA a)) (fun a _ => orbbA F _) ok.1.1]; refine icg fun x => congrArg (· * u x) ?_
    --> x : Space  ⊢ orbA (YA k) x = comb 20 (laA k) (fun a => orbA (CA a)) x
    simp only [orbA, comb, YA, sum_range, sum_mul]; rw [sum_comm]; /-> ⊢ ∑ y, ∑ x_1, laA k ↑y * CA ↑y ↑x_1 * GG (gpA ↑x_1) x = ∑ x_1, laA k ↑x_1 * ∑ x_2, CA ↑x_1 ↑x_2 * GG (gpA ↑x_2) x -/ sring
  --> k l : ℕ
  --> ⊢ CCA k l = ((∫ (x : Space), (comb 190 (XA k) ApA x + orbA (YA k) x + orbA (YA k) x) * comb 190 (XA l) (fun i => GG (gpA i)) x) - ∫ (x : Space), OmA x * (comb 190 (XA k) ApA x + orbA (YA k) x) * (comb 190 (XA l) ApA x + orbA (YA l) x)) + ∑ c ∈ range 4608, volA c / ovA c * (rwA k c * rwA l c)
  simp only [← RfA.eq_1]; rw [CCA, add_left_inj]; refine congrArg₂ _ ?_ ?_
  --> ⊢ ∑ j ∈ range 190, XA l j * hsA k j = ∫ (x : Space), (RfA k x + orbA (YA k) x) * …
  · rw [combi' (gnA F) ((b2 k).add (orbbA F _)).1, sum_range]; refine scg fun j => congrArg _ ?_
    --> j : Fin 190  ⊢ hsA k ↑j = ∫ (x : Space), (RfA k x + orbA (YA k) x) * GG (gpA ↑j) x
    have g := (gnA F j j.2).1
    --> g : BC (GG (gpA ↑j))
    have e (i : Fin 52) := iSA F 0 (i := i) (by omega) j.2
    --> e : ∀ (i : Fin 52), ∫ (x : Space), GG (gpA ↑i) x * (WoA 0 x * GG (gpA ↑j) x) = SWA 0 ↑i ↑j
    simp only [add_mul]; rw [iadd ((b2 k).mul' g) ((orbbA F _).mul' g), orbA, combi (gbA F) g, hsA, ← ihgA F 0 k j.2, sum_range]; /-> ⊢ (∫ (x : Space), RfA k x * (WoA 0 x * GG (gpA ↑j) x)) + ∑ i, YA k ↑i * SWA 0 ↑i ↑j = (∫ (x : Space), RfA k x * GG (gpA ↑j) x) + ∑ i, YA k ↑i * ∫ (x : Space), GG (gpA ↑i) x * GG (gpA ↑j) x -/ simp only [← e, Wo0A F, one_mul]
  --> ⊢ o0A * rrA 0 k l - o1A * rrA 1 k l = ∫ (x : Space), OmA x * RfA k x * RfA l x
  · simp only [← irrA F, ← integral_const_mul]; rw [← isub (by fp) (by fp)]; /-> ⊢ ∫ (x : Space), o0A * (RfA l x * (WoA 0 x * RfA k x)) - o1A * (RfA l x * (WoA 1 x * RfA k x)) = … -/ exact icg fun x => by rw [OmeA F]; /-> x : Space  ⊢ … = (o0A * WoA 0 x - o1A * WoA 1 x) * RfA k x * RfA l x -/ ring
lemma UradA (s) (h : 0 ≤ s) : 0 < UA s ∧ (0 < s → WA s + 1/UA s ≤ 1/√s + 0.00054) := by
  have H := (F.2.2.2.2.2.2.2.2.2.2.2.2.2.2.2.1)
  --> H : (∀ i < NG, 0 < UlA i ∧ WA (sg i) + 1 / UlA i ≤ 1 / √(sg (i + 1)) + 54e-5) ∧ 0 < UtA ∧ WA (sg NG) + 1 / UtA ≤ 54e-5
  have w {a} (l : a ≤ s) : WA s ≤ WA a := sum_le_sum fun j hj => by obtain ⟨p, q⟩ := (F.2.2.2.2.2.2.2.2.2.2.2.2.2.1) j (mem_range.1 hj); /-> a : ℝ;  l : a ≤ s;  j : ℕ;  hj : j ∈ range 4;  p : 0 ≤ waA j;  q : 0 < wbA j  ⊢ waA j * Real.exp (-(wbA j * s)) ≤ waA j * Real.exp (-(wbA j * a)) -/ gcongr
  have m {a b x} (c : ℝ) (p : b ≤ x) (q : x ≤ a) : min (c*a) (c*b) ≤ c*x := by
    rcases le_total 0 c with k | k
    --> k : 0 ≤ c
    exacts [min_le_of_right_le (by nlinarith), min_le_of_left_le (by nlinarith)]
  obtain a | ⟨i, hi, a, l⟩ := sgl h
  --> a : sg NG ≤ s
  · have k : UtA ≤ UA s := add_le_add le_rfl (sum_le_sum fun j hj => by
      --> j : ℕ;  hj : j ∈ range 10
      --> ⊢ min (UAc j * Real.exp (-(UAb j * sg NG))) 0 ≤ UAc j * Real.exp (-(UAb j * s))
      have := (F.2.2.2.2.2.2.2.2.2.2.2.2.1) j (mem_range.1 hj)
      --> this : 0 ≤ UAb j
      rw [← mul_zero (UAc j)]; /-> ⊢ min (UAc j * Real.exp (-(UAb j * sg NG))) (UAc j * 0) ≤ UAc j * Real.exp (-(UAb j * s)) -/ exact m _ (Real.exp_pos _).le (by gcongr))
    exact ⟨H.2.1.trans_le k, fun _ => by linarith [H.2.2, w a, one_div_le_one_div_of_le H.2.1 k, show 0 ≤ 1/√s by positivity]⟩
  --> i : ℕ;  hi : i < NG;  a : sg i ≤ s;  l : s < sg (i + 1)
  · have k : UlA i ≤ UA s := add_le_add le_rfl (sum_le_sum fun j hj => by
      --> j : ℕ;  hj : j ∈ range 10
      --> ⊢ min (UAc j * Real.exp (-(UAb j * sg i))) (UAc j * Real.exp (-(UAb j * sg (i + 1)))) ≤ UAc j * Real.exp (-(UAb j * s))
      have := (F.2.2.2.2.2.2.2.2.2.2.2.2.1) j (mem_range.1 hj)
      --> this : 0 ≤ UAb j
      exact m _ (by gcongr) (by gcongr))
    have H := H.1 i hi
    --> H : 0 < UlA i ∧ WA (sg i) + 1 / UlA i ≤ 1 / √(sg (i + 1)) + 54e-5
    exact ⟨H.1.trans_le k, fun _ => by linarith [H.2, w a, one_div_le_one_div_of_le H.1 k, show 1/√(sg (i+1)) ≤ 1/√s by gcongr]⟩
lemma onsA (x : Cf) : 2 * ∑ p, ScA (x p) - ∑ l ∈ range 4, (11 * waA l + soA l) ≤ ∑ p, ∑ q ∈ univ.erase p, WA (‖x p - x q‖^2) := by
  have e y : ScA y = ∑ l : Fin 4, ∑ i : Fin 3, svA (l*3+i) * ga (seA (l*3+i)) (pt (scA (l*3+i))) y := (sum_range fun s => svA s * ga (seA s) (pt (scA s)) y).symm.trans (sfl 4 3 _)
  simp only [e, WA, sum_range, sum_comm (t := (univ : Finset (Fin 4)))]; rw [mul_sum, ← sum_sub_distrib]; refine sum_le_sum fun l _ => ?_
  --> l : Fin 4;  x✝ : l ∈ univ
  --> ⊢ 2 * ∑ x_1, ∑ i, svA (↑l * 3 + ↑i) * ga (seA (↑l * 3 + ↑i)) (pt (scA (↑l * 3 + ↑i))) (x x_1) - (11 * waA ↑l + soA ↑l) ≤ ∑ x_1, ∑ x_2 ∈ univ.erase x_1, waA ↑l * Real.exp (-(wbA ↑l * ‖x x_1 - x x_2‖ ^ 2))
  have h := (F.2.2.2.2.2.2.2.2.2.2.2.2.2.1) l l.2
  --> h : 0 ≤ waA ↑l ∧ 0 < wbA ↑l
  have := onsager h.1 h.2 (fun i => sqA (l*3+i)) (fun i => sbA (l*3+i)) (fun i => ((F.2.2.2.2.2.2.2.2.2.2.2.2.2.2.1) _ (by omega)).2) (fun i => pt (scA (l*3+i))) x
  have d (i : Fin 3) : (l.val*3+i)/3 = l := by omega
  rw [ssplit] at this
  simp only [svA, seA, soA, d, ga, ptd, sum_range] at this ⊢
  rw [show ∑ p : Fin 11, waA l * Real.exp (-(wbA l * ‖x p - x p‖^2)) = 11 * waA l by simp] at this; linarith
lemma lowerA (ψ) (h : Adm ψ) (n : Nm ψ = 1) : -40.5962 ≤ En 0.4 ψ := by
  have u : RU UA := RUs (F.2.2.2.2.2.2.2.2.2.2.2.2.1)
  have u0 s h := (UradA F s h).1
  --> u0 : ∀ (s : ℝ), 0 ≤ s → 0 < UA s
  refine le_trans (F.2.2.2.2.2.2.2.2.2.2.2.2.2.2.2.2.2.1) (lowsum (τ := 0.0001) h n u u0 (GuA F) (ScbA F) (by unfold WA; fp) (by norm_num) (rup (F.2.2.2.2.2.2.2.2.2.1) (by norm_num) (F.2.2.2.2.2.2.2.2.2.2.1)) (fun s h => (UradA F s h.le).2 h) (onsA F) ?_)
  --> ⊢ 0 ≤ (((Z1A 400 400 + 2 * ∑ i ∈ range 20, Z4A i i) * ∫ (x : Cf), ψ x ^ 2) + ∑ p, ∫ (x : Cf), (1 - 12 * 1e-4) / 2 * ∑ k, dd ψ p k x ^ 2 + (ScA (x p) - LamA - VG GA 0.4 (x p)) * ψ x ^ 2) + 1 / 2 * ∑ p, ∑ q ∈ univ.erase p, ∫ (x : Cf), 1 / UA (‖x p - x q‖ ^ 2) * ψ x ^ 2
  simp only [← VfeA F]; rw [sum_range]
  --> ⊢ 0 ≤ (((Z1A 400 400 + 2 * ∑ i, Z4A ↑i ↑i) * ∫ (x : Cf), ψ x ^ 2) + ∑ x, ∫ (x_1 : Cf), (1 - 12 * 1e-4) / 2 * ∑ k, dd ψ x k x_1 ^ 2 + VfA (x_1 x) * ψ x_1 ^ 2) + …
  have Z := (F.2.2.2.2.2.2.2.2.2.2.2.2.2.2.2.2.1)
  --> Z : (psd (400 + 1) fun i j => Z1A i j) ∧ (psd 400 fun i j => Z2A i j) ∧ psd 20 fun i j => Z4A i j
  refine manybody (M := 20) (φ := fun a => orbA (CA a)) (Z1 := Z1A) (Z2 := Z2A) (Z4 := Z4A) (fun _ => orbbA F _) h (fun c => ?_) ⟨Z.1, fun i j => by simp only [Z1A, max_comm, min_comm]⟩ ⟨Z.2.1, fun i j => by simp only [Z2A, max_comm, min_comm]⟩ ⟨Z.2.2, fun i j => by simp only [Z4A, max_comm, min_comm]⟩ u u0 (VfbA F).1 (fun u d ok => ?_) ?_
  --> c : Fin 20 → ℝ  ⊢ ∫ (y : Space), (∑ i, c i * orbA (CA ↑i) y) ^ 2 ≤ ∑ i, c i ^ 2
  · have := psdQ (F.2.2.2.2.2.2.2.2.2.2.2.2.2.2.2.2.2.2.1) Fin.val Fin.isLt c
    --> this : 0 ≤ Qf (fun i j => dl ↑i ↑j - ∑ i_1 ∈ range 52, ∑ j_1 ∈ range 52, CA (↑i) i_1 * CA (↑j) j_1 * SA i_1 j_1) c
    simp only [← orbSA F, dl, Fin.val_inj, Nat.cast_ite, Nat.cast_one, Nat.cast_zero, Qsub, Qd, one_mul, sub_nonneg] at this
    --> this : Qf (fun i j => ∫ (x : Space), orbA (CA ↑i) x * orbA (CA ↑j) x) c ≤ ∑ x, c x ^ 2
    refine le_of_eq_of_le ?_ this
    --> ⊢ … = Qf (fun i j => ∫ (x : Space), orbA (CA ↑i) x * orbA (CA ↑j) x) c
    have B := orbbA F
    --> B : ∀ (c : ℕ → ℝ), BI (orbA c)
    simp only [pow_two, sum_mul_sum, mul_mul_mul_comm (c _) (orbA _ _)]; ilin; unfold Qf; scg; /-> x✝¹ x✝ : Fin 20  ⊢ c x✝¹ * c x✝ * ∫ (a : Space), orbA (CA ↑x✝¹) a * orbA (CA ↑x✝) a = c x✝¹ * … x✝¹ x✝ * c x✝ -/ ring
  --> u : Space → ℝ;  d : Fin 3 → Space → ℝ;  ok : Ok ee u d
  --> ⊢ (Qf (KK Z1A Z2A Z4A) fun i => ∫ (x : Space), orbA (CA ↑i) x * u x) ≤ ∫ (x : Space), (1 - 12 * 1e-4) / 2 * ∑ k, d k x ^ 2 + VfA x * u x ^ 2
  · rw [show KK Z1A Z2A Z4A = fun a b : Fin 20 => KA a b by ext a b; simp only [KK, KA, fl, sum_range]]; /-> ⊢ (Qf (fun a b => KA ↑a ↑b) …) ≤ … -/ exact oneA F u d ok
  --> ⊢ ∀ (y : II 20 → ℝ), ∃ C, Qf (RS Z1A Z2A) y ≤ 2 * ∑ I, C I * y I - Qf (fun I J => ER UA (fun x => orbA (CA ↑I.1) x * orbA (CA ↑J.1) x) fun x => orbA (CA ↑I.2) x * orbA (CA ↑J.2) x) C
  have d1 (I : II 20) : fl I / 20 = I.1 := by unfold fl; /-> ⊢ (↑I.1 * 20 + ↑I.2) / 20 = ↑I.1 -/ omega
  have d2 (I : II 20) : fl I % 20 = I.2 := by unfold fl; /-> ⊢ (↑I.1 * 20 + ↑I.2) % 20 = ↑I.2 -/ omega
  have d3 (I J : II 20) : fl I = fl J ↔ I = J := by simp only [fl, Prod.ext_iff]; /-> ⊢ ↑I.1 * 20 + ↑I.2 = ↑J.1 * 20 + ↑J.2 ↔ I.1 = J.1 ∧ I.2 = J.2 -/ omega
  have s (f : ℕ → ℝ) : ∑ k ∈ range 400, f k = ∑ I : II 20, f (fl I) := by rw [Fintype.sum_prod_type]; /-> ⊢ ∑ k ∈ range 400, f k = ∑ x, ∑ y, f (fl (x, y)) -/ exact sfl 20 20 f
  have r (I J : II 20) : RmA (fl I) (fl J) = RS Z1A Z2A I J := by simp only [RmA, d1, d2]; /-> ⊢ BA ↑I.1 ↑I.2 ↑J.1 ↑J.2 + BA ↑I.2 ↑I.1 ↑J.2 ↑J.1 = RS Z1A Z2A I J -/ rfl
  simp only [eriA F (F.2.2.2.2.2.2.2.2.2.2.2.2.1)]; refine Dinv (fun c => ?_) fun c => ?_
  --> c : II 20 → ℝ  ⊢ 0 ≤ Qf (fun i j => e4A ↑i.1 ↑j.1 ↑i.2 ↑j.2 - if i = j then 1e-3 else 0) c
  · simpa only [UmA, d1, d2, dl, d3, Nat.cast_ite, Nat.cast_one, Nat.cast_zero, mul_ite, mul_one, mul_zero] using psdQ (F.2.2.2.2.2.2.2.2.2.2.2.2.2.2.2.2.2.2.2.2.1) fl fll c
  --> c : II 20 → ℝ
  --> ⊢ 0 ≤ Qf (fun i j => e4A ↑i.1 ↑j.1 ↑i.2 ↑j.2 - ∑ k, e4A ↑i.1 ↑k.1 ↑i.2 ↑k.2 * ∑ l, RS Z1A Z2A k l * e4A ↑j.1 ↑l.1 ↑j.2 ↑l.2) c
  · simpa only [RUA, s, r, UmA, d1, d2] using psdQ (F.2.2.2.2.2.2.2.2.2.2.2.2.2.2.2.2.2.2.2.2.2.1) fl fll c

def ScB (x : Space) := ∑ s : Fin 12, svB s * ga (seB s) (pt (scB s)) x
def VfB := VV 167 vcB vpB
def WnB (x : Space) := ∑ a : Fin 7, ZZ a * (1.02 * Vr (taB a) (roB a) (‖x - RN 0.48 a‖^2) + 0.01)
def WfB (x : Space) := LamB + WnB x - ScB x
def OmB (x : Space) := omB (‖x - RN 0.48 0‖^2)
lemma GuB : RU GB := RUs fun j h => ((F.2.2.2.2.2.2.2.2.2.2.2.2.2.2.2.2.2.2.2.2.2.2.2.2.2.2.2.2.2.2.2.2.1) j h).2
lemma ScbB : BC ScB := BC.sum _ fun s _ => (BC.const _).mul (gabc ((F.2.2.2.2.2.2.2.2.2.2.2.2.2.2.2.2.2.2.2.2.2.2.2.2.2.2.2.2.2.2.2.2.2.2.2.2.2.2.2.2.2.2.2.2.2.2.1) s s.2).2 _)
lemma trB (a : Fin 7) : 0 < taB a ∧ 0 < roB a := have h := (F.2.2.2.2.2.2.2.2.2.2.2.2.2.2.2.2.2.2.2.2.2.2.2.2.2.2.2.2.2.2.2.2.2.2.2.2.2.2.2.2.2.2.2.2.2.1).2.2 a a.2; ⟨h.1, lt_of_lt_of_le (by norm_num) h.2.1⟩
lemma WnbB : BC WnB := BC.sum _ fun a _ => (BC.const _).mul (((BC.const _).mul (bcVr (by fp) (fun _ => sq_nonneg _) (trB F a).1 (trB F a).2)).add (BC.const _))
lemma OmbB : BC OmB := (BC.const _).sub ((BC.const _).mul (gabc (by norm_num) _))
lemma VfeB (x) : VfB x = ScB x - LamB - VG GB 0.48 x := by
  rw [VfB, VV, ← sum_range fun j => vcB j * GG (vpB j) x, show 167 = 1 + (12 + 7 * 22) from rfl, sum_range_add, sum_range_add, sfl, sum_range_one, sum_range]
  --> ⊢ vcB 0 * GG (vpB 0) x + (∑ i, vcB (1 + ↑i) * GG (vpB (1 + ↑i)) x + ∑ i, ∑ j, vcB (1 + (12 + (↑i * 22 + ↑j))) * GG (vpB (1 + (12 + (↑i * 22 + ↑j)))) x) = ScB x - LamB - VG GB 0.48 x
  have a : vcB 0 * GG (vpB 0) x = -LamB - 12 * GBz := by simp [vcB, vpB, GGe]
  have b (s : Fin 12) : vcB (1+s) * GG (vpB (1+s)) x = svB s * ga (seB s) (pt (scB s)) x := by rw [← gal']; unfold vpB; /-> ⊢ vcB (1 + ↑s) * GG (fun t => if 1 + ↑s < 1 then 0 else if 1 + ↑s - 1 < 12 then lin (seB (1 + ↑s - 1)) (scB (1 + ↑s - 1) 0) (scB (1 + ↑s - 1) 1) (scB (1 + ↑s - 1) 2) t else lin (GBb ((1 + ↑s - 1 - 12) % 22)) (RB ((1 + ↑s - 1 - 12) / 22) 0) (RB ((1 + ↑s - 1 - 12) / 22) 1) (RB ((1 + ↑s - 1 - 12) / 22) 2) t) x = svB ↑s * GG (lin (seB ↑s) (scB (↑s) 0) (scB (↑s) 1) (scB (↑s) 2)) x -/ simp [vcB]
  have c (a : Fin 7) (j : Fin 22) : vcB (1+(12+(a*22+j))) * GG (vpB (1+(12+(a*22+j)))) x = -(ZZ a * (GBc j * ga (GBb j) (pt (RB a)) x)) := by
    rw [← gal']; unfold vpB; simp only [vcB, Nat.add_sub_cancel_left, add_lt_iff_neg_left, Nat.not_lt_zero, if_false, show (a.val*22+j)/22 = a by omega, show (a.val*22+j)%22 = j by omega]; /-> ⊢ -(ZZ ↑a * GBc ↑j) * GG (fun t => lin (GBb ↑j) (RB (↑a) 0) (RB (↑a) 1) (RB (↑a) 2) t) x = -(ZZ ↑a * (GBc ↑j * GG (lin (GBb ↑j) (RB (↑a) 0) (RB (↑a) 1) (RB (↑a) 2)) x)) -/ ring
  simp only [a, b, c, ScB, VG, GB, mul_add, sum_add_distrib, ← sum_mul, ZZs, sum_neg_distrib, mul_sum, sum_range, ga, show ∀ a, pt (RB a) = RN 0.48 a from fun _ => rfl]; /-> ⊢ -LamB - 12 * GBz + (∑ i, svB ↑i * Real.exp (-(seB ↑i * ‖x - pt (scB ↑i)‖ ^ 2)) + -∑ x_1, ∑ x_2, ZZ ↑x_1 * (GBc ↑x_2 * Real.exp (-(GBb ↑x_2 * ‖x - RN 0.48 ↑x_1‖ ^ 2)))) = ∑ i, svB ↑i * Real.exp (-(seB ↑i * ‖x - pt (scB ↑i)‖ ^ 2)) - LamB - (12 * GBz + ∑ x_1, ∑ i, ZZ ↑x_1 * (GBc ↑i * Real.exp (-(GBb ↑i * ‖x - RN 0.48 ↑x_1‖ ^ 2)))) -/ ring
lemma VfbB : BC VfB := by rw [funext (VfeB F)]; /-> ⊢ BC fun x => ScB x - LamB - VG GB 0.48 x -/ exact ((ScbB F).sub (BC.const _)).sub (VGb (GuB F) _)
lemma vp0B (j) (h : j < 167) : 0 ≤ vpB j 3 := by
  unfold vpB; split_ifs with a b
  --> a : j < 1  ⊢ 0 ≤ 0
  exacts [le_rfl, ((F.2.2.2.2.2.2.2.2.2.2.2.2.2.2.2.2.2.2.2.2.2.2.2.2.2.2.2.2.2.2.2.2.2.2.2.2.2.2.2.2.2.2.2.2.2.2.1) _ b).2, ((F.2.2.2.2.2.2.2.2.2.2.2.2.2.2.2.2.2.2.2.2.2.2.2.2.2.2.2.2.2.2.2.2.1) _ (Nat.mod_lt _ (by norm_num))).2]
lemma om0B {s} (h : 0 ≤ s) : 0 < omB s := by
  have a := (F.2.2.2.2.2.2.2.2.2.2.2.2.2.2.2.2.2.2.2.2.2.2.2.2.2.2.2.2.2.2.2.2.2.2.2.2.2.2.2.2.2.2.2.2.2.1)
  --> a : 0 < o1B ∧ o1B < o0B ∧ ∀ a < 7, 0 < taB a ∧ 1e-8 ≤ roB a ∧ ∀ k < 3, |RB a k| ≤ 3
  have := mul_le_of_le_one_right a.1.le (Real.exp_le_one_iff.2 (show -(0.004*s) ≤ 0 by linarith))
  --> this : o1B * Real.exp (-(4e-3 * s)) ≤ o1B
  rw [omB]; /-> ⊢ 0 < o0B - o1B * Real.exp (-(4e-3 * s)) -/ linarith [a.2.1]
lemma om1B {s t} (h : 0 ≤ s) (l : s ≤ t) : 1/omB t ≤ 1/omB s := one_div_le_one_div_of_le (om0B F h) (by have := (F.2.2.2.2.2.2.2.2.2.2.2.2.2.2.2.2.2.2.2.2.2.2.2.2.2.2.2.2.2.2.2.2.2.2.2.2.2.2.2.2.2.2.2.2.2.1).1; unfold omB; /-> this : 0 < o1B  ⊢ o0B - o1B * Real.exp (-(4e-3 * s)) ≤ o0B - o1B * Real.exp (-(4e-3 * t)) -/ gcongr)
lemma WnlB {x} (s : ℕ → ℝ) (h : ∀ a : Fin 7, 0 ≤ s a ∧ s a ≤ ‖x - RN 0.48 a‖^2) : WnB x ≤ ∑ a ∈ range 7, ZZ a * (1.02 * Vr (taB a) (roB a) (s a) + 0.01) := by
  rw [sum_range]; /-> ⊢ WnB x ≤ ∑ i, ZZ ↑i * (1.02 * Vr (taB ↑i) (roB ↑i) (s ↑i) + 1e-2) -/ exact sum_le_sum fun a _ => mul_le_mul_of_nonneg_left (by linarith [Vr_anti (trB F a).1 (trB F a).2 (h a).1 (h a).2]) (ZZ0 _)
lemma dblB {x a b c d e f} (h : In x a b c d e f) : 1/OmB x ≤ dbB a b c d e f := om1B F (by unfold dlo; positivity) (h.lo (RB 0))
lemma bblB {x w v} (w0 : 0 ≤ w) (n) : ∀ {a b c d e f}, bbB n w v a b c d e f = 0 → In x a b c d e f → WfB x + w * (1/OmB x) ≤ v := by
  induction n with
  --> ⊢ ∀ {a b c d e f : ℝ}, bbB 0 w v a b c d e f = 0 → In x a b c d e f → WfB x + w * (1 / OmB x) ≤ v
  | zero => intro a b c d e f h; rw [bbB] at h; /-> a b c d e f : ℝ;  h : (if 0 = 0 then 1 else if nbB a b c d e f + w * dbB a b c d e f < v then 0 else ∑ j ∈ range 8, bbB (0 - 1) w v (spB a b (j % 2)) (spB a b (j % 2 + 1)) (spB c d (j / 2 % 2)) (spB c d (j / 2 % 2 + 1)) (spB e f (j / 4)) (spB e f (j / 4 + 1))) = 0 -/ simp at h
  | succ n ih =>
    --> ih : ∀ {a b c d e f : ℝ}, bbB n w v a b c d e f = 0 → In x a b c d e f → WfB x + w * (1 / OmB x) ≤ v
    --> ⊢ ∀ {a b c d e f : ℝ}, bbB (n + 1) w v a b c d e f = 0 → In x a b c d e f → WfB x + w * (1 / OmB x) ≤ v
    intro a b c d e f h I; rw [bbB, if_neg (by omega)] at h; split_ifs at h with k
    --> a b c d e f : ℝ;  I : In x a b c d e f;  k : nbB a b c d e f + w * dbB a b c d e f < v;  h : 0 = 0
    · refine le_trans (add_le_add (sub_le_sub (add_le_add le_rfl (WnlB F _ fun j => ⟨by unfold dlo; positivity, I.lo (RB j)⟩)) ?_) (mul_le_mul_of_nonneg_left (dblB F I) w0)) k.le
      --> ⊢ ∑ i ∈ range 12, svB i * Real.exp (-(seB i * (dhi a b (scB i 0) + dhi c d (scB i 1) + dhi e f (scB i 2)))) ≤ ScB x
      rw [sum_range]; refine sum_le_sum fun s _ => ?_
      --> s : Fin 12;  x✝ : s ∈ univ
      --> ⊢ svB ↑s * Real.exp (-(seB ↑s * (dhi a b (scB (↑s) 0) + dhi c d (scB (↑s) 1) + dhi e f (scB (↑s) 2)))) ≤ svB ↑s * ga (seB ↑s) (pt (scB ↑s)) x
      obtain ⟨p, q⟩ := (F.2.2.2.2.2.2.2.2.2.2.2.2.2.2.2.2.2.2.2.2.2.2.2.2.2.2.2.2.2.2.2.2.2.2.2.2.2.2.2.2.2.2.2.2.2.2.1) s s.2
      --> p : 0 ≤ svB ↑s;  q : 0 ≤ seB ↑s
      unfold ga; gcongr; /-> ⊢ ‖x - pt (scB ↑s)‖ ^ 2 ≤ dhi a b (scB (↑s) 0) + dhi c d (scB (↑s) 1) + dhi e f (scB (↑s) 2) -/ exact I.hi _
    --> a b c d e f : ℝ;  I : In x a b c d e f;  k : ¬nbB a b c d e f + w * dbB a b c d e f < v
    --> h : ∑ j ∈ range 8, bbB (n + 1 - 1) w v (spB a b (j % 2)) (spB a b (j % 2 + 1)) (spB c d (j / 2 % 2)) (spB c d (j / 2 % 2 + 1)) (spB e f (j / 4)) (spB e f (j / 4 + 1)) = 0
    obtain ⟨i, i2, hi⟩ := half I.1; obtain ⟨j, j2, hj⟩ := half I.2.1; obtain ⟨k, k2, hk⟩ := half I.2.2
    --> i : ℕ;  i2 : i < 2;  hi : x.ofLp 0 ∈ Set.Icc (a + (b - a) * ↑i / 2) (a + (b - a) * ↑(i + 1) / 2)
    --> j : ℕ;  j2 : j < 2;  hj : x.ofLp 1 ∈ Set.Icc (c + (d - c) * ↑j / 2) (c + (d - c) * ↑(j + 1) / 2)
    --> k : ℕ;  k2 : k < 2;  hk : x.ofLp 2 ∈ Set.Icc (e + (f - e) * ↑k / 2) (e + (f - e) * ↑(k + 1) / 2)
    obtain ⟨m, m8, rfl, rfl, rfl⟩ : ∃ m < 8, m%2 = i ∧ m/2%2 = j ∧ m/4 = k := ⟨i+2*j+4*k, by omega⟩
    exact ih (sum_eq_zero_iff.1 h m (mem_range.2 m8)) ⟨hi, hj, hk⟩
lemma dglB {c} (h : c < 7128) (k : Fin 3) : dgB c k < nsB k := by fin_cases k <;> simp [dgB, nsB] <;> omega
lemma ltB (c) (h : c < 7128) (k : Fin 3) : loB c k < hiB c k := (F.2.2.2.2.2.2.2.2.2.2.2.2.2.2.2.2.2.2.2.2.2.2.2.2.2.2.2.2.2.2.2.2.2.2.2.2.2.2.2.2.2.2.2.2.2.2.2.1) k k.2 _ (Nat.succ_lt_succ (dglB F h k)) _ (Nat.lt_succ_self _)
lemma outB (x) (h : ∀ c < 7128, x ∉ Bx (loB c) (hiB c)) : WfB x + 1/OmB x ≤ 0 := by
  by_cases! b : ∃ k, 64 < |x k|
  --> b : ∃ k, 64 < |x.ofLp k|
  · obtain ⟨k, hk⟩ := b
    --> k : Fin 3;  hk : 64 < |x.ofLp k|
    have D (a : Fin 7) : 3721 ≤ ‖x - RN 0.48 a‖^2 := by
      have p := ((F.2.2.2.2.2.2.2.2.2.2.2.2.2.2.2.2.2.2.2.2.2.2.2.2.2.2.2.2.2.2.2.2.2.2.2.2.2.2.2.2.2.2.2.2.2.1).2.2 a a.2).2.2 k k.2
      --> p : |RB ↑a ↑k| ≤ 3
      have q : |x k - RB a k| ≤ ‖x - RN 0.48 a‖ := PiLp.norm_apply_le (x - RN 0.48 a) k
      have : 61 ≤ ‖x - RN 0.48 a‖ := by linarith [abs_sub_abs_le_abs_sub (x k) (RB a k)]
      nlinarith
    have h1 := WnlB F (fun _ => 3721) fun a => ⟨by norm_num, D a⟩
    --> h1 : WnB x ≤ ∑ a ∈ range 7, ZZ a * (1.02 * Vr (taB a) (roB a) 3721 + 1e-2)
    have h2 : 1/OmB x ≤ _ := om1B F (by norm_num) (D 0)
    --> h2 : 1 / OmB x ≤ 1 / omB 3721
    have h3 : 0 ≤ ScB x := sum_nonneg fun s _ => mul_nonneg ((F.2.2.2.2.2.2.2.2.2.2.2.2.2.2.2.2.2.2.2.2.2.2.2.2.2.2.2.2.2.2.2.2.2.2.2.2.2.2.2.2.2.2.2.2.2.2.1) s s.2).1 (Real.exp_pos _).le
    have := (F.2.2.2.2.2.2.2.2.2.2.2.2.2.2.2.2.2.2.2.2.2.2.2.2.2.2.2.2.2.2.2.2.2.2.2.2.2.2.2.2.2.2.2.2.2.2.2.2.2.2.2.2.1); rw [WfB]; /-> this : LamB + ∑ j ∈ range 7, ZZ j * (1.02 * Vr (taB j) (roB j) 3721 + 1e-2) + 1 / omB 3721 ≤ 0  ⊢ LamB + WnB x - ScB x + 1 / OmB x ≤ 0 -/ linarith
  --> b : ∀ (k : Fin 3), |x.ofLp k| ≤ 64
  by_contra n
  --> n : ¬WfB x + 1 / OmB x ≤ 0  ⊢ False
  have K s (hs : s < 2) (k : Fin 3) (H : ∀ l : Fin 3, x l ∈ Set.Icc (olB s k l) (ohB s k l)) : False :=
    n (by simpa only [one_mul] using bblB F zero_le_one _ ((F.2.2.2.2.2.2.2.2.2.2.2.2.2.2.2.2.2.2.2.2.2.2.2.2.2.2.2.2.2.2.2.2.2.2.2.2.2.2.2.2.2.2.2.2.2.2.2.2.2.2.2.1) s hs k k.2) ⟨H 0, H 1, H 2⟩)
  have L (k : Fin 3) : ∃ i < nsB k, gxB k i ≤ x k ∧ x k < gxB k (i+1) :=
    (locate (gxB k) (le_of_not_ge fun a => K 0 (by omega) k fun l => by by_cases e : l = k <;> simp [olB, ohB, Fin.val_inj, e, a, abs_le.1 (b _)]) _).resolve_left
      fun a => K 1 (by omega) k fun l => by by_cases e : l = k <;> simp [olB, ohB, Fin.val_inj, e, a, abs_le.1 (b _)]
  choose i a e using L
  --> i : Fin 3 → ℕ;  a : ∀ (k : Fin 3), i k < nsB ↑k
  --> e : ∀ (k : Fin 3), gxB (↑k) (i k) ≤ x.ofLp k ∧ x.ofLp k < gxB (↑k) (i k + 1)
  have a0 : i 0 < 18 := a 0; have a1 : i 1 < 18 := a 1; have a2 : i 2 < 22 := a 2
  refine h (i 0*396+i 1*22+i 2) (by omega) fun k => ?_
  --> k : Fin 3
  --> ⊢ x.ofLp k ∈ Set.Ico (loB (i 0 * 396 + i 1 * 22 + i 2) ↑k) (hiB (i 0 * 396 + i 1 * 22 + i 2) ↑k)
  rw [loB, hiB, show dgB (i 0*396+i 1*22+i 2) k = i k by unfold dgB; fin_cases k <;> dsimp <;> omega]; /-> ⊢ x.ofLp k ∈ Set.Ico (gxB (↑k) (i k)) (gxB (↑k) (i k + 1)) -/ exact e k
lemma latB (r u d) (ok : Ok ee u d) (br : BI r) : LatB 7128 loB hiB LaB volB OmB r u ≤ (∫ x, (kaB * ∑ k, d k x^2 + VfB x * u x^2)) + 2 * (∫ x, r x * u x) + ∫ x, OmB x * r x * r x := by
  have b1 := WnbB F; have b2 := ScbB F; have b3 := OmbB F; have b4 := VGb (GuB F) 0.48; have b5 := ok.1; have b6 := ok.2.1
  --> b1 : BC WnB;  b2 : BC ScB;  b3 : BC OmB;  b4 : BC (VG GB 0.48);  b5 : BI u
  --> b6 : ∀ (k : Fin 3), BI (d k)
  rw [show LaB = LA 7128 nxB ggB volB VcB by ext i j; /-> i j : ℕ  ⊢ LaB i j = LA 7128 nxB ggB volB VcB i j -/ simp only [LaB, LA, diB]]
  --> ⊢ LatB 7128 loB hiB (LA 7128 nxB ggB volB VcB) volB OmB r u ≤ …
  refine (lattice (nx := nxB) (W := WfB) (dc := dcB) ok (((BC.const _).add b1).sub b2) b3 br (ltB F) (fun _ => rfl) (fun _ _ => rfl) (F.2.2.2.2.2.2.2.2.2.2.2.2.2.2.2.2.2.2.2.2.2.2.2.2.2.2.2.2.2.2.2.2.2.2.2.2.2.2.2.2.2.2.2.2.2.2.2.2.1) (fun _ => om0B F (sq_nonneg _)) (fun k c => Nat.mod_lt _ (by norm_num)) (fun k c _ e _ => by unfold nxB; /-> k c : ℕ;  x✝¹ : c < 7128;  e : ℕ;  x✝ : e < 7128  ⊢ (c + if k = 0 then 396 else if k = 1 then 22 else 1) % 7128 = (e + if k = 0 then 396 else if k = 1 then 22 else 1) % 7128 → c = e -/ omega)
    (fun c hc e he x a b => ?_) (outB F) (fun c hc x a => ?_) fun c hc k => ?_).trans ?_
  --> c : ℕ;  hc : c < 7128;  e : ℕ;  he : e < 7128;  x : Space;  a : x ∈ Bx (loB c) (hiB c)
  --> b : x ∈ Bx (loB e) (hiB e)  ⊢ c = e
  · have K c e (hc : c < 7128) (a : x ∈ Bx (loB c) (hiB c)) (b : x ∈ Bx (loB e) (hiB e)) (k : Fin 3) : dgB c k ≤ dgB e k := by
      have l : gxB k (dgB c k) < gxB k (dgB e k + 1) := (a k).1.trans_lt (b k).2
      by_contra! z
      --> z : dgB e ↑k < dgB c ↑k  ⊢ False
      rcases (Nat.succ_le_of_lt z).eq_or_lt with z | z
      --> z : (dgB e ↑k).succ = dgB c ↑k
      · rw [← z] at l; /-> l : gxB (↑k) (dgB e ↑k).succ < gxB (↑k) (dgB e ↑k + 1) -/ exact l.false
      --> z : (dgB e ↑k).succ < dgB c ↑k
      · exact l.asymm ((F.2.2.2.2.2.2.2.2.2.2.2.2.2.2.2.2.2.2.2.2.2.2.2.2.2.2.2.2.2.2.2.2.2.2.2.2.2.2.2.2.2.2.2.2.2.2.2.1) k k.2 _ (Nat.lt_succ_of_lt (dglB F hc k)) _ z)
    have K k := (K c e hc a b k).antisymm (K e c he b a k)
    --> K : ∀ (k : Fin 3), dgB c ↑k = dgB e ↑k
    have := K 0; have := K 1; have := K 2; clear K; simp [dgB] at *; /-> K : ∀ (c e : ℕ), c < 7128 → x ∈ Bx (loB c) (hiB c) → x ∈ Bx (loB e) (hiB e) → ∀ (k : Fin 3), (if k = 0 then c / 396 else if ↑k = 1 then c / 22 % 18 else c % 22) ≤ if k = 0 then e / 396 else if ↑k = 1 then e / 22 % 18 else e % 22;  this✝¹ : c / 396 = e / 396;  this✝ : c / 22 % 18 = e / 22 % 18;  this : c % 22 = e % 22 -/ omega
  --> c : ℕ;  hc : c < 7128;  x : Space;  a : x ∈ Bx (loB c) (hiB c)
  --> ⊢ WfB x ≤ VcB c ∧ 0 < OmB x ∧ 1 / OmB x ≤ dcB c
  · have J k := Set.Ico_subset_Icc_self (a k)
    --> J : ∀ (k : Fin 3), x.ofLp k ∈ Set.Icc (loB c ↑k) (hiB c ↑k)
    have I : In x (loB c 0) (hiB c 0) (loB c 1) (hiB c 1) (loB c 2) (hiB c 2) := ⟨J 0, J 1, J 2⟩
    exact ⟨by simpa using bblB F le_rfl _ ((F.2.2.2.2.2.2.2.2.2.2.2.2.2.2.2.2.2.2.2.2.2.2.2.2.2.2.2.2.2.2.2.2.2.2.2.2.2.2.2.2.2.2.2.2.2.2.2.2.2.2.1) c hc) I, om0B F (sq_nonneg _), dblB F I⟩
  --> c : ℕ;  hc : c < 7128;  k : Fin 3  ⊢ (long)
  · exact ((F.2.2.2.2.2.2.2.2.2.2.2.2.2.2.2.2.2.2.2.2.2.2.2.2.2.2.2.2.2.2.2.2.2.2.2.2.2.2.2.2.2.2.2.2.2.2.2.2.2.1) c hc k k.2).imp id fun ⟨a, b, e⟩ => ⟨a, by simp [loB, hiB, b k k.2], fun i n => by simp [loB, hiB, b i i.2, Fin.val_inj, n], e⟩
  --> ⊢ ∫ (x : Space), k0B * ∑ k, d k x ^ 2 - WfB x * u x ^ 2 + 2 * (r x * u x) + OmB x * r x * r x ≤ …
  have := rough (ta := taB) (ro := roB) ok (GuB F) (rlow (F.2.2.2.2.2.2.2.2.2.2.2.2.2.2.2.2.2.2.2.2.2.2.2.2.2.2.2.2.2.2.2.2.1) (by norm_num) (F.2.2.2.2.2.2.2.2.2.2.2.2.2.2.2.2.2.2.2.2.2.2.2.2.2.2.2.2.2.2.2.2.2.2.1)) 0.48 fun a => ((F.2.2.2.2.2.2.2.2.2.2.2.2.2.2.2.2.2.2.2.2.2.2.2.2.2.2.2.2.2.2.2.2.2.2.2.2.2.2.2.2.2.2.2.2.2.1).2.2 a a.2).imp id And.left
  --> this : ∫ (x : Space), VG GB 0.48 x * u x ^ 2 ≤ ((1.02 * ∑ a, ZZ ↑a * taB ↑a) / 2 * ∑ k, ∫ (x : Space), d k x ^ 2) + ∫ (x : Space), (∑ a, ZZ ↑a * (1.02 * Vr (taB ↑a) (roB ↑a) (‖x - RN 0.48 ↑a‖ ^ 2) + 1e-2)) * u x ^ 2
  simp only [← WnB.eq_1] at this
  --> this : … ≤ … + ∫ (x : Space), WnB x * u x ^ 2
  simp only [VfeB F, WfB, sub_mul, add_mul]; ilin; rw [k0B, sum_range]; linarith
def WoB (o : ℕ) := GG fun t => o * opB t
def ApB (i : ℕ) := AG kaB VfB (gpB i)
def RfB (k : ℕ) (x : Space) := comb 270 (XB k) ApB x + orbB (YB k) x
lemma WoeB (o : ℕ) : WoB o = ga (o*0.004) (pt (RB 0)) := by ext x; rw [← gal']; simp [WoB, GGe, opB, lin]; ring
lemma WobB (o) : BC (WoB o) := by rw [WoeB F]; /-> ⊢ BC (ga (↑o * 4e-3) (pt (RB 0))) -/ exact gabc (by positivity) _
lemma Wo0B (x) : WoB 0 x = 1 := by simp [WoB, GG0]
lemma OmeB (x) : OmB x = o0B * WoB 0 x - o1B * WoB 1 x := by rw [Wo0B F, WoeB F, Nat.cast_one, one_mul, mul_one]; /-> ⊢ OmB x = o0B - o1B * ga 4e-3 (pt (RB 0)) x -/ rfl
lemma AptB (i) (h : i < 270) : Tl kaB VfB (GG (gpB i)) (dG (gpB i)) (ApB i) := AGt _ (VfbB F) (gp0B F h)
lemma ApbB (i) (h : i < 270) : BI (ApB i) := (AptB F i h).2.1
lemma gnB (i) (h : i < 270) : BI (GG (gpB i)) := (AptB F i h).1.1
lemma RfbB (k) : BI (RfB k) := (combb (ApbB F) _).add (orbbB F _)
lemma wp0B (o) {i} (h : i < 270) : 0 < wpB o i 3 := add_pos_of_nonneg_of_pos (by rw [opB, lin0]; positivity) (gp0B F h)
lemma wpeB (o i x) : GG (wpB o i) x = WoB o x * GG (gpB i) x := GGm _ _ _
lemma qp0B (o) {i j} (h : i < 270) (k : j < 270) : 0 < qpB o i j 3 := add_pos (wp0B F o h) (gp0B F k)
lemma qpeB (o i j x) : GG (qpB o i j) x = WoB o x * GG (gpB i) x * GG (gpB j) x := by rw [← wpeB F]; /-> ⊢ GG (qpB o i j) x = GG (wpB o i) x * GG (gpB j) x -/ exact GGm _ _ _
lemma iSB (o) {i j} (h : i < 270) (k : j < 270) : ∫ x, GG (gpB i) x * (WoB o x * GG (gpB j) x) = SWB o i j :=
  (icg fun x => by rw [qpeB F]; ring).trans (GGi (qp0B F o h k)).2
lemma iAgB (o) {i j} (h : i < 270) (k : j < 270) : ∫ x, ApB i x * (WoB o x * GG (gpB j) x) = AWB o i j := iAG (vp0B F) (qp0B F o h k) (qpeB F o i j)
lemma IVeB (x y z p c) : IVVB x y z p c = ∑ j ∈ range 167, ∑ k ∈ range (j+1), ccB j k * I0 (x + vvB j k 0) (y + vvB j k 1) (z + vvB j k 2) (p + vvB j k 3) (c + vvB j k 4) := by
  have e j : vpB (csB j) 3 = vpB j 3 := by
    simp only [vpB, lin0]
    --> ⊢ (if csB j < 1 then 0 else if csB j - 1 < 12 then seB (csB j - 1) else GBb ((csB j - 1 - 12) % 22)) = if j < 1 then 0 else if j - 1 < 12 then seB (j - 1) else GBb ((j - 1 - 12) % 22)
    by_cases h : j < 13
    --> h : j < 13
    · rw [csB, if_pos h]
    --> h : ¬j < 13
    rw [show csB j = 13 + (j-13) % 22 from if_neg h, if_neg (by omega), if_neg (by omega), if_neg (by omega), if_neg (by omega)]; /-> ⊢ GBb ((13 + (j - 13) % 22 - 1 - 12) % 22) = GBb ((j - 1 - 12) % 22) -/ exact congrArg _ (by omega)
  simp only [IVVB, e, mul_sum]; refine scg fun j => scg fun k => ?_
  --> j k : ℕ
  --> ⊢ Real.exp (-c) * (c2B j k * p32 (PI * (1 / (p + (vpB j 3 + vpB k 3)))) * Real.exp (((x * x + y * y + z * z) / 2 + 2 * (x * vpB j 0 + y * vpB j 1 + z * vpB j 2) + ((x * x + y * y + z * z) / 2 + 2 * (x * vpB k 0 + y * vpB k 1 + z * vpB k 2)) + n2B j k) * (1 / (p + (vpB j 3 + vpB k 3))))) = …
  have t (a b c d u v : ℝ) (h : d = a+b+c) : Real.exp a * (u * Real.exp b * v * Real.exp c) = u * (v * Real.exp d) := by rw [h, Real.exp_add, Real.exp_add]; ring
  simp only [c2B, n2B, I0, vvB, mul_one_div]; exact t _ _ _ _ _ _ (by ring)
lemma iRB (o) {i j} (h : i < 270) (k : j < 270) : ∫ x, ApB i x * (WoB o x * ApB j x) = RWB o i j := by
  have q := qp0B F o h k
  --> q : 0 < qpB o i j 3
  have s : qpB o j i = qpB o i j := by ext t; simp only [qpB, wpB]; /-> t : ℕ  ⊢ ↑o * opB t + gpB j t + gpB i t = ↑o * opB t + gpB i t + gpB j t -/ ring
  have m : qpB o (max i j) (min i j) = qpB o i j := by rcases le_total i j with h | h <;> simp [h, s]
  refine (iAA (vp0B F) q (qpeB F o i j) (gp0B F h) (gp0B F k) (WobB F o)).trans ?_
  --> ⊢ (kaB ^ 2 * ∫ (x : Space), Lp3 (gpB i) x * Lp3 (gpB j) x * GG (qpB o i j) x) + kaB * ((∫ (x : Space), Lp3 (gpB i) x * GG (qpB o i j) x * VV 167 vcB vpB x) + ∫ (x : Space), Lp3 (gpB j) x * GG (qpB o i j) x * VV 167 vcB vpB x) + ∫ (x : Space), VV 167 vcB vpB x * GG (qpB o i j) x * VV 167 vcB vpB x = RWB o i j
  rw [GGll q, (iLV (vp0B F) q _).2, (iLV (vp0B F) q _).2, (iVV (vp0B F) q).2, RWB, VVB, if_neg (by omega)]
  simp only [mlB, TVB, SWB, IVeB F, JJ, ccB, vvB, s, m]
lemma RfiB (k) {g} (b : BC g) : ∫ x, RfB k x * g x = ∑ i : Fin 270, XB k i * (∫ x, ApB i x * g x) + ∑ i : Fin 102, YB k i * ∫ x, GG (gpB i) x * g x := by
  simp only [RfB, add_mul]; /-> ⊢ ∫ (x : Space), comb 270 (XB k) ApB x * g x + orbB (YB k) x * g x = … -/ rw [iadd ((combb (ApbB F) _).mul' b) ((orbbB F _).mul' b), orbB, combi (ApbB F) b, combi (gbB F) b]
lemma ihgB (o k) {j} (h : j < 270) : ∫ x, RfB k x * (WoB o x * GG (gpB j) x) = hgB o k j := by
  rw [RfiB F k ((WobB F o).mul (gnB F j h).1), hgB, sum_range, sum_range]
  --> ⊢ (∑ i, XB k ↑i * ∫ (x : Space), ApB (↑i) x * (WoB o x * GG (gpB j) x)) + ∑ i, YB k ↑i * ∫ (x : Space), GG (gpB ↑i) x * (WoB o x * GG (gpB j) x) = ∑ i, XB k ↑i * AWB o (↑i) j + ∑ i, YB k ↑i * SWB o (↑i) j
  exact congrArg₂ _ (scg fun i => by rw [iAgB F o i.2 h]) (scg fun i => by rw [iSB F o (by omega) h])
lemma irrB (o k l) : ∫ x, RfB l x * (WoB o x * RfB k x) = rrB o k l := by
  rw [RfiB F l ((WobB F o).mul (RfbB F k).1), rrB, sum_range, sum_range]
  --> ⊢ (∑ i, XB l ↑i * ∫ (x : Space), ApB (↑i) x * (WoB o x * RfB k x)) + ∑ i, YB l ↑i * ∫ (x : Space), GG (gpB ↑i) x * (WoB o x * RfB k x) = ∑ i, XB l ↑i * haB o k ↑i + ∑ i, YB l ↑i * hgB o k ↑i
  have s (f g : Space → ℝ) : ∫ x, f x * (WoB o x * g x) = ∫ x, g x * (WoB o x * f x) := icg fun _ => by ring
  refine congrArg₂ _ (scg fun j => congrArg _ ?_) (scg fun j => by rw [s, ihgB F o k (by omega)])
  --> j : Fin 270  ⊢ ∫ (x : Space), ApB (↑j) x * (WoB o x * RfB k x) = haB o k ↑j
  rw [s, RfiB F k ((WobB F o).mul (ApbB F j j.2).1), haB, sum_range, sum_range]
  --> ⊢ (∑ i, XB k ↑i * ∫ (x : Space), ApB (↑i) x * (WoB o x * ApB (↑j) x)) + ∑ i, YB k ↑i * ∫ (x : Space), GG (gpB ↑i) x * (WoB o x * ApB (↑j) x) = ∑ i, XB k ↑i * RWB o ↑i ↑j + ∑ i, YB k ↑i * AWB o ↑j ↑i
  exact congrArg₂ _ (scg fun i => by rw [iRB F o i.2 j.2]) (scg fun i => by rw [s, iAgB F o j.2 (by omega)])
lemma icgB (o) (c : Fin 7128) {i} (h : i < 270) : ∫ x, GG (gpB i) x * WoB o x ∂cm (loB c) (hiB c) = cgB o c i :=
  (icg fun x => by rw [wpeB F]; ring).trans (cGG (ltB F c c.2) (wp0B F o h))
lemma irbB (o k) (c : Fin 7128) : ∫ x, RfB k x * WoB o x ∂cm (loB c) (hiB c) = rbB o k c := by
  have b := WobB F o
  --> b : BC (WoB o)
  simp only [RfB, add_mul]; rw [gadd ((combb (ApbB F) _).mul' b).cont ((orbbB F _).mul' b).cont, orbB, combg _ (ApbB F) b.1, combg _ (gbB F) b.1, rbB, sum_range, sum_range]
  --> ⊢ ∑ i, XB k ↑i * ∫ (x : Space), ApB (↑i) x * WoB o x ∂cm (loB ↑c) (hiB ↑c) + ∑ i, YB k ↑i * ∫ (x : Space), GG (gpB ↑i) x * WoB o x ∂cm (loB ↑c) (hiB ↑c) = ∑ i, XB k ↑i * crB o ↑c ↑i + ∑ i, YB k ↑i * cgB o ↑c ↑i
  refine congrArg₂ _ (scg fun i => congrArg _ ((cAG (vp0B F) (wp0B F o i.2) (ltB F c c.2) (wpeB F o i)).trans ?_)) (scg fun i => by rw [icgB F o c (by omega)])
  --> i : Fin 270
  --> ⊢ kaB * ∫ (x : Space), Lp3 (gpB ↑i) x * GG (wpB o ↑i) x ∂cm (loB ↑c) (hiB ↑c) + ∑ j ∈ range 167, vcB j * Real.exp (-(wpB o (↑i) 4 + vpB j 4)) * (ca (wpB o (↑i) 3 + vpB j 3) (wpB o (↑i) 0 + vpB j 0) (loB (↑c) 0) (hiB (↑c) 0) * ca (wpB o (↑i) 3 + vpB j 3) (wpB o (↑i) 1 + vpB j 1) (loB (↑c) 1) (hiB (↑c) 1) * ca (wpB o (↑i) 3 + vpB j 3) (wpB o (↑i) 2 + vpB j 2) (loB (↑c) 2) (hiB (↑c) 2)) = crB o ↑c ↑i
  rw [cGL (ltB F c c.2) (wp0B F o i.2)]; /-> ⊢ kaB * (Real.exp (-wpB o (↑i) 4) * ∑ j ∈ range 3, ∏ k ∈ range 3, if k = j then cl (wpB o (↑i) 3) (wpB o (↑i) k) (gpB (↑i) 3) (gpB (↑i) k) (loB (↑c) k) (hiB (↑c) k) else ca (wpB o (↑i) 3) (wpB o (↑i) k) (loB (↑c) k) (hiB (↑c) k)) + … = crB o ↑c ↑i -/ simp only [crB, f0B, f1B, f2B, f3B, loB, hiB]
lemma oneB (u d) (ok : Ok ee u d) : Qf (fun a b : Fin 38 => KB a b) (fun i => ∫ x, orbB (CB i) x * u x) ≤ ∫ x, (kaB * ∑ k, d k x^2 + VfB x * u x^2) := by
  have b1 := WobB F; have b2 := RfbB F
  --> b1 : ∀ (o : ℕ), BC (WoB o);  b2 : ∀ (k : ℕ), BI (RfB k)
  refine onebody (s := fun k => orbB (YB k)) (rw := rwB) (ov := ovB) ok (VfbB F) (OmbB F) (fun k => combt (VfbB F) (AptB F) (XB k)) (fun k => orbbB F _) (latB F)
    (blocks (N := 7128) (m := 171) (M := 38) (L := LaB) (rb := rbB 0) (CC := CCB) (la := laB) (K := KB) (Lz := LzB) (Ly := LyB) (ph := phB) (vol := volB) (Pn := PnB) (Q := QB) (fun _ _ => by rw [PnB]) (fun _ _ => by rw [QB]) (F.2.2.2.2.2.2.2.2.2.2.2.2.2.2.2.2.2.2.2.2.2.2.2.2.2.2.2.2.2.2.2.2.2.2.2.2.2.2.2.2.2.2.2.2.2.2.2.2.2.2.2.2.2.1)) (fun k c => ?_) (fun k c => ?_) (fun k c => ?_) (fun c => ?_) (fun k => ?_) fun k l => ?_
  --> k : ℕ;  c : Fin 7128
  --> ⊢ ∫ (x : Space), comb 270 (XB k) (fun i => GG (gpB i)) x ∂cm (loB ↑c) (hiB ↑c) = phB k ↑c
  · have := combg (cm (loB c) (hiB c)) (gnB F) (b1 0).1 (XB k)
    --> this : ∫ (x : Space), comb 270 (XB k) (fun i => GG (gpB i)) x * WoB 0 x ∂cm (loB ↑c) (hiB ↑c) = ∑ i, XB k ↑i * ∫ (x : Space), GG (gpB ↑i) x * WoB 0 x ∂cm (loB ↑c) (hiB ↑c)
    simp only [icgB F 0 c (Fin.isLt _)] at this; /-> this : … = ∑ x, XB k ↑x * cgB 0 ↑c ↑x -/ simpa only [Wo0B F, mul_one, phB, sum_range] using this
  --> k : ℕ;  c : Fin 7128
  --> ⊢ ∫ (x : Space), comb 270 (XB k) ApB x + orbB (YB k) x ∂cm (loB ↑c) (hiB ↑c) = rbB 0 k ↑c
  · simpa only [Wo0B F, mul_one, RfB] using irbB F 0 k c
  --> k : ℕ;  c : Fin 7128
  --> ⊢ ∫ (x : Space), OmB x * (comb 270 (XB k) ApB x + orbB (YB k) x) ∂cm (loB ↑c) (hiB ↑c) = rwB k ↑c
  · simp only [← RfB.eq_1, OmeB F, sub_mul, mul_assoc, mul_comm (WoB _ _)]; glin; /-> ⊢ o0B * ∫ (a : Space), RfB k a * WoB 0 a ∂cm (loB ↑c) (hiB ↑c) - o1B * ∫ (a : Space), RfB k a * WoB 1 a ∂cm (loB ↑c) (hiB ↑c) = rwB k ↑c -/ simp only [irbB F, rwB]
  --> c : Fin 7128  ⊢ ∫ (x : Space), OmB x ∂cm (loB ↑c) (hiB ↑c) = ovB ↑c
  · simp only [OmeB F, Wo0B F, mul_one]; glin; simp only [WoB, Nat.cast_one, one_mul]; /-> ⊢ o0B - o1B * ∫ (a : Space), GG (fun t => opB t) a ∂cm (loB ↑c) (hiB ↑c) = ovB ↑c -/ rw [cGG (ltB F c c.2) (by rw [opB, lin0]; norm_num), ovB]
  --> k : ℕ  ⊢ ∫ (x : Space), orbB (YB k) x * u x = ∑ a, laB k ↑a * ∫ (x : Space), orbB (CB ↑a) x * u x
  · rw [← combi (f := fun a => orbB (CB a)) (fun a _ => orbbB F _) ok.1.1]; refine icg fun x => congrArg (· * u x) ?_
    --> x : Space  ⊢ orbB (YB k) x = comb 38 (laB k) (fun a => orbB (CB a)) x
    simp only [orbB, comb, YB, sum_range, sum_mul]; rw [sum_comm]; /-> ⊢ ∑ y, ∑ x_1, laB k ↑y * CB ↑y ↑x_1 * GG (gpB ↑x_1) x = ∑ x_1, laB k ↑x_1 * ∑ x_2, CB ↑x_1 ↑x_2 * GG (gpB ↑x_2) x -/ sring
  --> k l : ℕ
  --> ⊢ CCB k l = ((∫ (x : Space), (comb 270 (XB k) ApB x + orbB (YB k) x + orbB (YB k) x) * comb 270 (XB l) (fun i => GG (gpB i)) x) - ∫ (x : Space), OmB x * (comb 270 (XB k) ApB x + orbB (YB k) x) * (comb 270 (XB l) ApB x + orbB (YB l) x)) + ∑ c ∈ range 7128, volB c / ovB c * (rwB k c * rwB l c)
  simp only [← RfB.eq_1]; rw [CCB, add_left_inj]; refine congrArg₂ _ ?_ ?_
  --> ⊢ ∑ j ∈ range 270, XB l j * hsB k j = ∫ (x : Space), (RfB k x + orbB (YB k) x) * …
  · rw [combi' (gnB F) ((b2 k).add (orbbB F _)).1, sum_range]; refine scg fun j => congrArg _ ?_
    --> j : Fin 270  ⊢ hsB k ↑j = ∫ (x : Space), (RfB k x + orbB (YB k) x) * GG (gpB ↑j) x
    have g := (gnB F j j.2).1
    --> g : BC (GG (gpB ↑j))
    have e (i : Fin 102) := iSB F 0 (i := i) (by omega) j.2
    --> e : ∀ (i : Fin 102), ∫ (x : Space), GG (gpB ↑i) x * (WoB 0 x * GG (gpB ↑j) x) = SWB 0 ↑i ↑j
    simp only [add_mul]; rw [iadd ((b2 k).mul' g) ((orbbB F _).mul' g), orbB, combi (gbB F) g, hsB, ← ihgB F 0 k j.2, sum_range]; /-> ⊢ (∫ (x : Space), RfB k x * (WoB 0 x * GG (gpB ↑j) x)) + ∑ i, YB k ↑i * SWB 0 ↑i ↑j = (∫ (x : Space), RfB k x * GG (gpB ↑j) x) + ∑ i, YB k ↑i * ∫ (x : Space), GG (gpB ↑i) x * GG (gpB ↑j) x -/ simp only [← e, Wo0B F, one_mul]
  --> ⊢ o0B * rrB 0 k l - o1B * rrB 1 k l = ∫ (x : Space), OmB x * RfB k x * RfB l x
  · simp only [← irrB F, ← integral_const_mul]; rw [← isub (by fp) (by fp)]; /-> ⊢ ∫ (x : Space), o0B * (RfB l x * (WoB 0 x * RfB k x)) - o1B * (RfB l x * (WoB 1 x * RfB k x)) = … -/ exact icg fun x => by rw [OmeB F]; /-> x : Space  ⊢ … = (o0B * WoB 0 x - o1B * WoB 1 x) * RfB k x * RfB l x -/ ring
lemma UradB (s) (h : 0 ≤ s) : 0 < UB s ∧ (0 < s → WB s + 1/UB s ≤ 1/√s + 0.00054) := by
  have H := (F.2.2.2.2.2.2.2.2.2.2.2.2.2.2.2.2.2.2.2.2.2.2.2.2.2.2.2.2.2.2.2.2.2.2.2.2.2.2.1)
  --> H : (∀ i < NG, 0 < UlB i ∧ WB (sg i) + 1 / UlB i ≤ 1 / √(sg (i + 1)) + 54e-5) ∧ 0 < UtB ∧ WB (sg NG) + 1 / UtB ≤ 54e-5
  have w {a} (l : a ≤ s) : WB s ≤ WB a := sum_le_sum fun j hj => by obtain ⟨p, q⟩ := (F.2.2.2.2.2.2.2.2.2.2.2.2.2.2.2.2.2.2.2.2.2.2.2.2.2.2.2.2.2.2.2.2.2.2.2.2.1) j (mem_range.1 hj); /-> a : ℝ;  l : a ≤ s;  j : ℕ;  hj : j ∈ range 4;  p : 0 ≤ waB j;  q : 0 < wbB j  ⊢ waB j * Real.exp (-(wbB j * s)) ≤ waB j * Real.exp (-(wbB j * a)) -/ gcongr
  have m {a b x} (c : ℝ) (p : b ≤ x) (q : x ≤ a) : min (c*a) (c*b) ≤ c*x := by
    rcases le_total 0 c with k | k
    --> k : 0 ≤ c
    exacts [min_le_of_right_le (by nlinarith), min_le_of_left_le (by nlinarith)]
  obtain a | ⟨i, hi, a, l⟩ := sgl h
  --> a : sg NG ≤ s
  · have k : UtB ≤ UB s := add_le_add le_rfl (sum_le_sum fun j hj => by
      --> j : ℕ;  hj : j ∈ range 10
      --> ⊢ min (UBc j * Real.exp (-(UBb j * sg NG))) 0 ≤ UBc j * Real.exp (-(UBb j * s))
      have := (F.2.2.2.2.2.2.2.2.2.2.2.2.2.2.2.2.2.2.2.2.2.2.2.2.2.2.2.2.2.2.2.2.2.2.2.1) j (mem_range.1 hj)
      --> this : 0 ≤ UBb j
      rw [← mul_zero (UBc j)]; /-> ⊢ min (UBc j * Real.exp (-(UBb j * sg NG))) (UBc j * 0) ≤ UBc j * Real.exp (-(UBb j * s)) -/ exact m _ (Real.exp_pos _).le (by gcongr))
    exact ⟨H.2.1.trans_le k, fun _ => by linarith [H.2.2, w a, one_div_le_one_div_of_le H.2.1 k, show 0 ≤ 1/√s by positivity]⟩
  --> i : ℕ;  hi : i < NG;  a : sg i ≤ s;  l : s < sg (i + 1)
  · have k : UlB i ≤ UB s := add_le_add le_rfl (sum_le_sum fun j hj => by
      --> j : ℕ;  hj : j ∈ range 10
      --> ⊢ min (UBc j * Real.exp (-(UBb j * sg i))) (UBc j * Real.exp (-(UBb j * sg (i + 1)))) ≤ UBc j * Real.exp (-(UBb j * s))
      have := (F.2.2.2.2.2.2.2.2.2.2.2.2.2.2.2.2.2.2.2.2.2.2.2.2.2.2.2.2.2.2.2.2.2.2.2.1) j (mem_range.1 hj)
      --> this : 0 ≤ UBb j
      exact m _ (by gcongr) (by gcongr))
    have H := H.1 i hi
    --> H : 0 < UlB i ∧ WB (sg i) + 1 / UlB i ≤ 1 / √(sg (i + 1)) + 54e-5
    exact ⟨H.1.trans_le k, fun _ => by linarith [H.2, w a, one_div_le_one_div_of_le H.1 k, show 1/√(sg (i+1)) ≤ 1/√s by gcongr]⟩
lemma onsB (x : Cf) : 2 * ∑ p, ScB (x p) - ∑ l ∈ range 4, (11 * waB l + soB l) ≤ ∑ p, ∑ q ∈ univ.erase p, WB (‖x p - x q‖^2) := by
  have e y : ScB y = ∑ l : Fin 4, ∑ i : Fin 3, svB (l*3+i) * ga (seB (l*3+i)) (pt (scB (l*3+i))) y := (sum_range fun s => svB s * ga (seB s) (pt (scB s)) y).symm.trans (sfl 4 3 _)
  simp only [e, WB, sum_range, sum_comm (t := (univ : Finset (Fin 4)))]; rw [mul_sum, ← sum_sub_distrib]; refine sum_le_sum fun l _ => ?_
  --> l : Fin 4;  x✝ : l ∈ univ
  --> ⊢ 2 * ∑ x_1, ∑ i, svB (↑l * 3 + ↑i) * ga (seB (↑l * 3 + ↑i)) (pt (scB (↑l * 3 + ↑i))) (x x_1) - (11 * waB ↑l + soB ↑l) ≤ ∑ x_1, ∑ x_2 ∈ univ.erase x_1, waB ↑l * Real.exp (-(wbB ↑l * ‖x x_1 - x x_2‖ ^ 2))
  have h := (F.2.2.2.2.2.2.2.2.2.2.2.2.2.2.2.2.2.2.2.2.2.2.2.2.2.2.2.2.2.2.2.2.2.2.2.2.1) l l.2
  --> h : 0 ≤ waB ↑l ∧ 0 < wbB ↑l
  have := onsager h.1 h.2 (fun i => sqB (l*3+i)) (fun i => sbB (l*3+i)) (fun i => ((F.2.2.2.2.2.2.2.2.2.2.2.2.2.2.2.2.2.2.2.2.2.2.2.2.2.2.2.2.2.2.2.2.2.2.2.2.2.1) _ (by omega)).2) (fun i => pt (scB (l*3+i))) x
  have d (i : Fin 3) : (l.val*3+i)/3 = l := by omega
  rw [ssplit] at this
  simp only [svB, seB, soB, d, ga, ptd, sum_range] at this ⊢
  rw [show ∑ p : Fin 11, waB l * Real.exp (-(wbB l * ‖x p - x p‖^2)) = 11 * waB l by simp] at this; linarith
lemma lowerB (ψ) (h : Adm ψ) (n : Nm ψ = 1) : -40.2642 ≤ En 0.48 ψ := by
  have u : RU UB := RUs (F.2.2.2.2.2.2.2.2.2.2.2.2.2.2.2.2.2.2.2.2.2.2.2.2.2.2.2.2.2.2.2.2.2.2.2.1)
  have u0 s h := (UradB F s h).1
  --> u0 : ∀ (s : ℝ), 0 ≤ s → 0 < UB s
  refine le_trans (F.2.2.2.2.2.2.2.2.2.2.2.2.2.2.2.2.2.2.2.2.2.2.2.2.2.2.2.2.2.2.2.2.2.2.2.2.2.2.2.2.1) (lowsum (τ := 0.0001) h n u u0 (GuB F) (ScbB F) (by unfold WB; fp) (by norm_num) (rup (F.2.2.2.2.2.2.2.2.2.2.2.2.2.2.2.2.2.2.2.2.2.2.2.2.2.2.2.2.2.2.2.2.1) (by norm_num) (F.2.2.2.2.2.2.2.2.2.2.2.2.2.2.2.2.2.2.2.2.2.2.2.2.2.2.2.2.2.2.2.2.2.1)) (fun s h => (UradB F s h.le).2 h) (onsB F) ?_)
  --> ⊢ 0 ≤ (((Z1B 1444 1444 + 2 * ∑ i ∈ range 38, Z4B i i) * ∫ (x : Cf), ψ x ^ 2) + ∑ p, ∫ (x : Cf), (1 - 12 * 1e-4) / 2 * ∑ k, dd ψ p k x ^ 2 + (ScB (x p) - LamB - VG GB 0.48 (x p)) * ψ x ^ 2) + 1 / 2 * ∑ p, ∑ q ∈ univ.erase p, ∫ (x : Cf), 1 / UB (‖x p - x q‖ ^ 2) * ψ x ^ 2
  simp only [← VfeB F]; rw [sum_range]
  --> ⊢ 0 ≤ (((Z1B 1444 1444 + 2 * ∑ i, Z4B ↑i ↑i) * ∫ (x : Cf), ψ x ^ 2) + ∑ x, ∫ (x_1 : Cf), (1 - 12 * 1e-4) / 2 * ∑ k, dd ψ x k x_1 ^ 2 + VfB (x_1 x) * ψ x_1 ^ 2) + …
  have Z := (F.2.2.2.2.2.2.2.2.2.2.2.2.2.2.2.2.2.2.2.2.2.2.2.2.2.2.2.2.2.2.2.2.2.2.2.2.2.2.2.1)
  --> Z : (psd (1444 + 1) fun i j => Z1B i j) ∧ (psd 1444 fun i j => Z2B i j) ∧ psd 38 fun i j => Z4B i j
  refine manybody (M := 38) (φ := fun a => orbB (CB a)) (Z1 := Z1B) (Z2 := Z2B) (Z4 := Z4B) (fun _ => orbbB F _) h (fun c => ?_) ⟨Z.1, fun i j => by simp only [Z1B, max_comm, min_comm]⟩ ⟨Z.2.1, fun i j => by simp only [Z2B, max_comm, min_comm]⟩ ⟨Z.2.2, fun i j => by simp only [Z4B, max_comm, min_comm]⟩ u u0 (VfbB F).1 (fun u d ok => ?_) ?_
  --> c : Fin 38 → ℝ  ⊢ ∫ (y : Space), (∑ i, c i * orbB (CB ↑i) y) ^ 2 ≤ ∑ i, c i ^ 2
  · have := psdQ (F.2.2.2.2.2.2.2.2.2.2.2.2.2.2.2.2.2.2.2.2.2.2.2.2.2.2.2.2.2.2.2.2.2.2.2.2.2.2.2.2.2.1) Fin.val Fin.isLt c
    --> this : 0 ≤ Qf (fun i j => dl ↑i ↑j - ∑ i_1 ∈ range 102, ∑ j_1 ∈ range 102, CB (↑i) i_1 * CB (↑j) j_1 * SB i_1 j_1) c
    simp only [← orbSB F, dl, Fin.val_inj, Nat.cast_ite, Nat.cast_one, Nat.cast_zero, Qsub, Qd, one_mul, sub_nonneg] at this
    --> this : Qf (fun i j => ∫ (x : Space), orbB (CB ↑i) x * orbB (CB ↑j) x) c ≤ ∑ x, c x ^ 2
    refine le_of_eq_of_le ?_ this
    --> ⊢ … = Qf (fun i j => ∫ (x : Space), orbB (CB ↑i) x * orbB (CB ↑j) x) c
    have B := orbbB F
    --> B : ∀ (c : ℕ → ℝ), BI (orbB c)
    simp only [pow_two, sum_mul_sum, mul_mul_mul_comm (c _) (orbB _ _)]; ilin; unfold Qf; scg; /-> x✝¹ x✝ : Fin 38  ⊢ c x✝¹ * c x✝ * ∫ (a : Space), orbB (CB ↑x✝¹) a * orbB (CB ↑x✝) a = c x✝¹ * … x✝¹ x✝ * c x✝ -/ ring
  --> u : Space → ℝ;  d : Fin 3 → Space → ℝ;  ok : Ok ee u d
  --> ⊢ (Qf (KK Z1B Z2B Z4B) fun i => ∫ (x : Space), orbB (CB ↑i) x * u x) ≤ ∫ (x : Space), (1 - 12 * 1e-4) / 2 * ∑ k, d k x ^ 2 + VfB x * u x ^ 2
  · rw [show KK Z1B Z2B Z4B = fun a b : Fin 38 => KB a b by ext a b; simp only [KK, KB, fl, sum_range]]; /-> ⊢ (Qf (fun a b => KB ↑a ↑b) …) ≤ … -/ exact oneB F u d ok
  --> ⊢ ∀ (y : II 38 → ℝ), ∃ C, Qf (RS Z1B Z2B) y ≤ 2 * ∑ I, C I * y I - Qf (fun I J => ER UB (fun x => orbB (CB ↑I.1) x * orbB (CB ↑J.1) x) fun x => orbB (CB ↑I.2) x * orbB (CB ↑J.2) x) C
  have d1 (I : II 38) : fl I / 38 = I.1 := by unfold fl; /-> ⊢ (↑I.1 * 38 + ↑I.2) / 38 = ↑I.1 -/ omega
  have d2 (I : II 38) : fl I % 38 = I.2 := by unfold fl; /-> ⊢ (↑I.1 * 38 + ↑I.2) % 38 = ↑I.2 -/ omega
  have d3 (I J : II 38) : fl I = fl J ↔ I = J := by simp only [fl, Prod.ext_iff]; /-> ⊢ ↑I.1 * 38 + ↑I.2 = ↑J.1 * 38 + ↑J.2 ↔ I.1 = J.1 ∧ I.2 = J.2 -/ omega
  have s (f : ℕ → ℝ) : ∑ k ∈ range 1444, f k = ∑ I : II 38, f (fl I) := by rw [Fintype.sum_prod_type]; /-> ⊢ ∑ k ∈ range 1444, f k = ∑ x, ∑ y, f (fl (x, y)) -/ exact sfl 38 38 f
  have r (I J : II 38) : RmB (fl I) (fl J) = RS Z1B Z2B I J := by simp only [RmB, d1, d2]; /-> ⊢ BB ↑I.1 ↑I.2 ↑J.1 ↑J.2 + BB ↑I.2 ↑I.1 ↑J.2 ↑J.1 = RS Z1B Z2B I J -/ rfl
  simp only [eriB F (F.2.2.2.2.2.2.2.2.2.2.2.2.2.2.2.2.2.2.2.2.2.2.2.2.2.2.2.2.2.2.2.2.2.2.2.1)]; refine Dinv (fun c => ?_) fun c => ?_
  --> c : II 38 → ℝ  ⊢ 0 ≤ Qf (fun i j => e4B ↑i.1 ↑j.1 ↑i.2 ↑j.2 - if i = j then 1e-3 else 0) c
  · simpa only [UmB, d1, d2, dl, d3, Nat.cast_ite, Nat.cast_one, Nat.cast_zero, mul_ite, mul_one, mul_zero] using psdQ (F.2.2.2.2.2.2.2.2.2.2.2.2.2.2.2.2.2.2.2.2.2.2.2.2.2.2.2.2.2.2.2.2.2.2.2.2.2.2.2.2.2.2.2.1) fl fll c
  --> c : II 38 → ℝ
  --> ⊢ 0 ≤ Qf (fun i j => e4B ↑i.1 ↑j.1 ↑i.2 ↑j.2 - ∑ k, e4B ↑i.1 ↑k.1 ↑i.2 ↑k.2 * ∑ l, RS Z1B Z2B k l * e4B ↑j.1 ↑l.1 ↑j.2 ↑l.2) c
  · simpa only [RUB, s, r, UmB, d1, d2] using psdQ (F.2.2.2.2.2.2.2.2.2.2.2.2.2.2.2.2.2.2.2.2.2.2.2.2.2.2.2.2.2.2.2.2.2.2.2.2.2.2.2.2.2.2.2.2.1) fl fll c

end
end
theorem main : Facts → Claim (0.538826) ∧ ¬Claim (2.20000000000000000001) := by
  intro F
  --> F : Facts
  have h := final (b := 0.538826) (ubound F) (by norm_num) (lowerA F) (lowerB F) (by norm_num) (fun t a c => by
    --> t : ℝ;  a : 0.4 ≤ t;  c : t < 0.538826
    --> ⊢ (-40.8782 + 1e-5) * (1 - (t / 0.4 - 1) ^ 2) + 1e-5 < -40.5962 ∧ t < 0.6 ∨ (-40.8782 + 1e-5) * (1 - (t / 0.48 - 1) ^ 2) + 1e-5 < -40.2642 ∧ 0.41 ≤ t ∧ t < 0.8
    rcases le_total t 0.43312 with k | k
    --> k : t ≤ 0.43312
    · exact .inl ⟨by norm_num at a k ⊢; nlinarith [mul_nonneg (sub_nonneg.2 a) (sub_nonneg.2 k)], by linarith⟩
    --> k : 0.43312 ≤ t
    · exact .inr ⟨by norm_num at c k ⊢; nlinarith [mul_nonneg (sub_nonneg.2 k) (sub_nonneg.2 c.le)], by linarith, by linarith⟩) (by norm_num)
  --> h : 0.538826 ≤ quantity ∧ quantity ≤ 2.2
  exact ⟨h.1, fun k => absurd (le_trans k h.2) (by norm_num)⟩
```
